# Current of an exclusion process through a slow bond: bounds proved in Lean

## Problem

In the totally asymmetric exclusion process on sites 1 to 2L, each particle hops one site to the right at rate 1 if that site is empty, except that the hop from L to L+1 has rate 1/3. Particles enter at site 1, if it is empty, and leave from site 2L, both at rate 1. The number is the limit of the stationary current as L goes to infinity.

## Result

The exact value is between 0.20284918466961360557894165 and 0.20284918466961360571374472. The gap is 6.6e-19 of its size.

## The claim in Lean 4

```lean
import Mathlib

namespace Problem

noncomputable section

def states (L : ℕ) : Finset (Finset ℕ) := (Finset.Icc 1 (2 * L)).powerset

/-- The occupied sites after a hop from `b` to `b + 1` is tried. Bond 0 is the entrance, and bond
`2 * L` the exit. -/
def hop (L b : ℕ) (S : Finset ℕ) : Finset ℕ :=
  if (b = 0 ∨ b ∈ S) ∧ b + 1 ∉ S then (insert (b + 1) (S.erase b)).erase (2 * L + 1) else S

def rate (L b : ℕ) : ℝ := if b = L then 1 / 3 else 1

def Stationary (L : ℕ) (p : Finset ℕ → ℝ) : Prop :=
  (∀ S, 0 ≤ p S) ∧ ∑ S ∈ states L, p S = 1 ∧ ∀ f : Finset ℕ → ℝ,
    ∑ S ∈ states L, ∑ b ∈ Finset.range (2 * L + 1), p S * rate L b * (f (hop L b S) - f S) = 0

/-- The rate at which particles enter. The stationary law is unique, so this set has one element. -/
def current (L : ℕ) : ℝ :=
  sSup {j : ℝ | ∃ p, Stationary L p ∧ j = ∑ S ∈ states L, if 1 ∈ S then 0 else p S}

end

end Problem

noncomputable def value : ℝ :=
  Filter.limsup Problem.current Filter.atTop

def Lower (b : ℝ) : Prop := b ≤ value

def Upper (b : ℝ) : Prop := value ≤ b
```

## Numerical facts for the lower bound

The proof assumes some finite numerical facts, as the proposition `Facts`, with their definitions in the namespace `Numerics`. They were checked in ball arithmetic by a generated program, which isn't shown.

## Proof for the lower bound

Comments that start with `-->` or `/->` are Lean's own output: what is new in the first goal and its hypotheses before the next tactic, apart from very long entries. In them, … is a subterm that hasn't changed since that goal or hypothesis was last shown.

```lean
section -- Final.Par


def Final.Par.Facts : Prop :=
  True

theorem Final.Par.facts (h : _root_.Facts) : Final.Par.Facts :=
  trivial

end

section -- Final.LegNum


def Final.LegNum.Facts : Prop :=
  (∀ «leg» : ℕ, «leg» < (2 : ℕ) → (((Numerics.«lgWin» «leg») < (Numerics.«nmSize» «leg»)) ∧ (∀ «j» : ℕ, «j» < ((Numerics.«nmSize» «leg») + (1 : ℕ)) → (((0 : ℝ) < (Numerics.«nmA» «leg» «j»)) ∧ (((0 : ℝ) < ((Numerics.«nmNu» «leg» «j») + ((1 : ℝ) / (2 : ℝ)))) ∧ ((«j» < (Numerics.«lgWin» «leg»)) ∨ (((Numerics.«nmNu» «leg» «j») = (Numerics.«nmA» «leg» «j»)) ∧ (((1 : ℝ) < (Numerics.«lgRatio» «leg» «j»)) ∧ (∀ «kind» : ℕ, «kind» < (3 : ℕ) → (Numerics.psd («kind» + (2 : ℕ)) fun «i» «k» : ℕ => (((Numerics.«lgPair» «leg» «kind» «j» «i» «k») - (Numerics.«lgPair» «leg» «kind» «j» «i» (4 : ℕ))) - (Numerics.«lgPair» «leg» «kind» «j» «k» (4 : ℕ))))))))))))) ∧
  (∀ «leg» : ℕ, «leg» < (2 : ℕ) → (((Numerics.«lgPar» «leg» (0 : ℕ) (3 : ℕ)) = (1 : ℝ)) ∧ ((Numerics.«lgPar» «leg» (2 : ℕ) (1 : ℕ)) = (0 : ℝ)))) ∧
  True

theorem Final.LegNum.facts (h : _root_.Facts) : Final.LegNum.Facts :=
  And.intro h.1 <| And.intro h.2.1 <| trivial

-- Left out here: 173 repetitive declarations (gen, CanHop, flux, …, sideInj).
namespace SB
open Matrix Kronecker
noncomputable section
variable (m n : ℕ)

/-- The total mass. -/
def sideMass : Side (m + 1) (n + 1) → ℝ := Pi.single 0 1 + Pi.single (.i 0, .i 0) 1

-- Left out here: 109 repetitive declarations (hopW, injW, flat, …, gTake_rel).
end
end SB
namespace SB.Leg
open Matrix Finset
noncomputable section
variable {σ : ℕ → Site} {N i m n : ℕ} {E ι κ : Type*} [AddCommGroup E] [Module ℝ E] [Fintype ι]

abbrev Form (E : Type*) [AddCommGroup E] [Module ℝ E] := LinearMap.BilinForm ℝ E

/-- `Aᵀ x`, for a vector with entries in `E`. -/
def pull (A : Matrix ι κ ℝ) (x : ι → E) (k : κ) : E := ∑ j, A j k • x j

section
variable (A B : Matrix ι κ ℝ) (x y : ι → E) (k : κ) (c : ℝ)

@[simp] theorem zero_pull : pull (0 : Matrix ι κ ℝ) x k = 0 := by simp [pull]
@[simp] theorem one_pull [DecidableEq ι] (k) : pull 1 x k = x k := by simp [pull, one_apply]
@[simp] theorem neg_pull : pull (-A) x k = -pull A x k := by simp [pull]
@[simp] theorem add_pull : pull (A + B) x k = pull A x k + pull B x k := by simp [pull, add_smul, sum_add_distrib]
@[simp] theorem sub_pull : pull (A - B) x k = pull A x k - pull B x k := by simp [sub_eq_add_neg]
@[simp] theorem smul_pull : pull (c • A) x k = c • pull A x k := by simp [pull, mul_smul, smul_sum]
@[simp] theorem pull_zero : pull A (fun _ => (0 : E)) k = 0 := by simp [pull]
@[simp] theorem pull_add : pull A (fun j => x j + y j) k = pull A x k + pull A y k := by simp [pull, sum_add_distrib]
@[simp] theorem pull_smul : pull A (c • x ·) k = c • pull A x k := by simp [pull, smul_sum, smul_comm c]
@[simp] theorem pull_neg : pull A (-x ·) k = -pull A x k := by simp [pull]

@[simp] theorem pull_map {F : Type*} [AddCommGroup F] [Module ℝ F] (R : E →ₗ[ℝ] F) :
    pull A (fun j => R (x j)) k = R (pull A x k) := by simp [pull]

@[simp] theorem rows_pull (A B : Matrix (Fk n) κ ℝ) (x : _ → E) :
    pull (rows A B) x k = pull A (x ·.o) k + pull B (x ·.i) k := Fk.sum_succ _

@[simp] theorem cols_pull (A B : Matrix ι (Fk n) ℝ) (p : Fk n) :
    pull (cols A B) x p.o = pull A x p ∧ pull (cols A B) x p.i = pull B x p := ⟨rfl, rfl⟩

end

@[simp] def rho (σ : ℕ → Site) (i : ℕ) : ∀ {n}, Fk n → ℝ
  | _, .nil => 1
  | _, .o p => rho σ (i + 1) p
  | _, .i p => 2 * (σ i).a * rho σ (i + 1) p

@[simp] def mark (w : ℕ → ℝ) (i : ℕ) : ∀ {n}, Fk n → ℝ
  | _, .nil => 0
  | _, .o p => mark w (i + 1) p
  | _, .i p => mark w (i + 1) p + w i

@[simp] theorem rho_zero : rho σ i (0 : Fk n) = 1 := by induction n generalizing i; rfl; /-> a✝ : ∀ {i : ℕ}, rho σ i 0 = 1 -/ simp [Fk.zero_succ, *]

@[simp] theorem mark_zero (w) : mark w i (0 : Fk n) = 0 := by induction n generalizing i; rfl; /-> a✝ : ∀ {i : ℕ}, mark w i 0 = 0 -/ simp [Fk.zero_succ, *]

theorem rho_pos (h : IsLeg σ N) (i) (p : Fk n) : 0 < rho σ i p := by
  induction p generalizing i <;> simp [(h.pos i).1, *]

/-- The leg after a mode has been pushed in at the front. `y t` is the part where that mode is `t`. -/
def push (σ : ℕ → Site) (i : ℕ) (y : Bool → Fk n → E) (p : Fk (n + 1)) : E := ∑ t, pull (gTake σ i n t) (y t) p

/-- What is left for the other sites, if the first one ends up as `f`. -/
def pass (s : Site) (y : Bool → Fk (n + 1) → E) (f t : Bool) (p : Fk n) : E :=
  bif f then bif t then s.det • y true p.i else s.tf • y true p.o + s.ff • y false p.i
  else bif t then s.tt • y true p.o + s.ft • y false p.i else y false p.o

theorem push_succ (y : _ → _ → E) (p : Fk (n + 1)) : push σ i y p.o = push σ (i + 1) (pass (σ i) y false) p ∧
    push σ i y p.i = push σ (i + 1) (pass (σ i) y true) p := by
  unfold pass
  simp [push, gTake]
  and_intros <;> abel

/-- The sites from `i` on are orthogonal. -/
structure IsFar (σ : ℕ → Site) (N i : ℕ) : Prop extends IsLeg σ N where
  eq (j) : i ≤ j → (σ j).ν = (σ j).a

theorem IsFar.succ (h : IsFar σ N i) : IsFar σ N (i + 1) := ⟨h.1, fun j _ => h.eq j (by omega)⟩

theorem IsFar.site (h : IsFar σ N i) : ∃ c ≠ 0, σ i = ⟨c - 2⁻¹, c - 2⁻¹⟩ :=
  ⟨_, (h.pos i).2.ne', by ext <;> simp [h.eq]⟩

theorem eq_sum {f g : ι → ℝ} (h : ∑ j, f j = 0) (e : ∀ j, g j = f j) : ∑ j, g j = 0 := by simp only [e, h]

variable {Z : ℕ → Form E} {k w l μ : ℕ → ℝ} {ω : ℕ → Store}

theorem flow_lossless (h : IsFar σ N i) (hZ : ∀ k, (Z k).IsSymm) (y : Fk n → E) :
    ∑ p : Fk n, rho σ i p * (2 * Z p.pop (y p) (pull (gCas σ i n) y p) +
      Z (p.pop + 1) (pull (gPsi σ i n) y p) (pull (gPsi σ i n) y p)) = 0 := by
  induction n generalizing i Z with
  --> y : Fk 0 → E
  --> ⊢ ∑ p, rho σ i p * (2 * ((Z p.pop) (y p)) (pull (gCas σ i 0) y p) + ((Z (p.pop + 1)) (pull (gPsi σ i 0) y p)) (pull (gPsi σ i 0) y p)) = 0
  | zero => simp [gCas, gPsi]
  | succ n ih =>
    --> ih : ∀ {i : ℕ} {Z : ℕ → Form E}, IsFar σ N i → (∀ (k : ℕ), LinearMap.BilinForm.IsSymm (Z k)) → ∀ (y : Fk n → E), ∑ p, rho σ i p * (2 * ((Z p.pop) (y p)) (pull (gCas σ i n) y p) + ((Z (p.pop + 1)) (pull (gPsi σ i n) y p)) (pull (gPsi σ i n) y p)) = 0
    --> y : Fk (n + 1) → E
    --> ⊢ ∑ p, rho σ i p * (2 * ((Z p.pop) (y p)) (pull (gCas σ i (n + 1)) y p) + ((Z (p.pop + 1)) (pull (gPsi σ i (n + 1)) y p)) (pull (gPsi σ i (n + 1)) y p)) = 0
    have := congr($(ih h.succ hZ (y ·.o)) + 2 * (σ i).a * $(ih h.succ (hZ <| · + 1) (y ·.i)))
    simp only [Fk.sum_succ, mul_sum, ← sum_add_distrib, mul_zero, add_zero] at this ⊢
    --> ⊢ ∑ x, (rho σ i x.o * (2 * ((Z x.o.pop) (y x.o)) (pull (gCas σ i (n + 1)) y x.o) + ((Z (x.o.pop + 1)) (pull (gPsi σ i (n + 1)) y x.o)) (pull (gPsi σ i (n + 1)) y x.o)) + rho σ i x.i * (2 * ((Z x.i.pop) (y x.i)) (pull (gCas σ i (n + 1)) y x.i) + ((Z (x.i.pop + 1)) (pull (gPsi σ i (n + 1)) y x.i)) (pull (gPsi σ i (n + 1)) y x.i))) = 0
    refine eq_sum this fun p => ?_
    --> p : Fk n  ⊢ (long)
    simp [gCas, gPsi, h.eq, (hZ _).eq _ (y p.i)]
    ring

theorem push_lossless (h : IsFar σ N i) (e : N ≤ i + n) (Z : ℕ → Form E) (y : Bool → Fk n → E) :
    ∑ p, rho σ i p * Z p.pop (push σ i y p) (push σ i y p) =
      ∑ p : Fk n, rho σ i p * ∑ t : Bool, Z (p.pop + t.toNat) (y t p) (y t p) := by
  induction n generalizing i Z with
  --> e : N ≤ i + 0;  y : Bool → Fk 0 → E
  | zero => simp [Fk.sum_succ, push, gTake, take0, take1, h.lag i e, add_comm]
  | succ n ih =>
    --> ih : ∀ {i : ℕ}, IsFar σ N i → N ≤ i + n → ∀ (Z : ℕ → Form E) (y : Bool → Fk n → E), ∑ p, rho σ i p * ((Z p.pop) (push σ i y p)) (push σ i y p) = ∑ p, rho σ i p * ∑ t, ((Z (p.pop + t.toNat)) (y t p)) (y t p)
    --> e : N ≤ i + (n + 1);  y : Bool → Fk (n + 1) → E
    rw [Fk.sum_succ]
    --> ⊢ ∑ p, rho σ i p.o * ((Z p.o.pop) (push σ i y p.o)) (push σ i y p.o) + ∑ p, rho σ i p.i * ((Z p.i.pop) (push σ i y p.i)) (push σ i y p.i) = …
    simp only [push_succ, rho, Fk.pop, mul_assoc, ← mul_sum, ih h.succ (by omega) Z,
      ih h.succ (by omega) (Z <| · + 1)]
    --> ⊢ ∑ p, rho σ (i + 1) p * ∑ t, ((Z (p.pop + t.toNat)) (pass (σ i) y false t p)) (pass (σ i) y false t p) + 2 * ((σ i).a * ∑ p, rho σ (i + 1) p * ∑ t, ((Z (p.pop + t.toNat + 1)) (pass (σ i) y true t p)) (pass (σ i) y true t p)) = …
    simp only [Fk.sum_succ, mul_sum (ι := Fk n), ← sum_add_distrib]
    --> ⊢ ∑ x, (rho σ (i + 1) x * ∑ t, ((Z (x.pop + t.toNat)) (pass (σ i) y false t x)) (pass (σ i) y false t x) + 2 * ((σ i).a * (rho σ (i + 1) x * ∑ t, ((Z (x.pop + t.toNat + 1)) (pass (σ i) y true t x)) (pass (σ i) y true t x)))) = ∑ x, (rho σ i x.o * ∑ t, ((Z (x.o.pop + t.toNat)) (y t x.o)) (y t x.o) + rho σ i x.i * ∑ t, ((Z (x.i.pop + t.toNat)) (y t x.i)) (y t x.i))
    congr! 1 with p
    --> p : Fk n;  a✝ : p ∈ univ
    --> ⊢ rho σ (i + 1) p * ∑ t, ((Z (p.pop + t.toNat)) (pass (σ i) y false t p)) (pass (σ i) y false t p) + 2 * ((σ i).a * (rho σ (i + 1) p * ∑ t, ((Z (p.pop + t.toNat + 1)) (pass (σ i) y true t p)) (pass (σ i) y true t p))) = rho σ i p.o * ∑ t, ((Z (p.o.pop + t.toNat)) (y t p.o)) (y t p.o) + rho σ i p.i * ∑ t, ((Z (p.i.pop + t.toNat)) (y t p.i)) (y t p.i)
    obtain ⟨c, hc, e⟩ := h.site
    --> c : ℝ;  hc : c ≠ 0;  e : σ i = { a := c - 2⁻¹, ν := c - 2⁻¹ }
    simp [pass, Site.tt, Site.tf, Site.ft, Site.ff, Site.det, e]
    field

/-- A quadratic form in the amplitudes pushed into a leg, `t`, and flowing out of it, `u`. -/
structure Store where (tt tu uu : ℝ)

def Store.at (ω : Store) (Z : Form E) (t u : E) : ℝ := ω.tt * Z t t + 2 * ω.tu * Z t u + ω.uu * Z u u

/-- The inequality for one fermion at one site. `k`, `l` and `μ` weigh the push, the flow and the state. -/
def Step (s : Site) (k l μ : ℝ) (ω ω' : Store) (Z : Form E) : Prop := ∀ t u f,
  ω'.at Z (s.tt • t + s.ft • f) u + 2 * s.a * (k * Z (s.tf • t + s.ff • f) (s.tf • t + s.ff • f) -
    2 * l * Z f (u + s.a • f) + μ * Z f f) ≤ ω.at Z t (u + (2 * s.a) • f)

theorem exists_gram {Z : Form E} (h : Z.IsPosSemidef) (x : ι → E) :
    ∃ (m : ℕ) (v : Fin m → ι → ℝ), ∀ i j, Z (x i) (x j) = ∑ k, v k i * v k j := by
  have : (of fun i j => Z (x j) (x i)).PosSemidef := .of_dotProduct_mulVec_nonneg (ext fun _ _ => h.eq _ _)
    fun c => by simpa [dotProduct, mulVec, mul_comm] using h.nonneg (∑ i, c i • x i)
  obtain ⟨m, v, e⟩ := posSemidef_iff_eq_sum_vecMulVec.1 this
  --> m : ℕ;  v : Fin m → ι → ℝ;  e : (of fun i j => (Z (x j)) (x i)) = ∑ i, vecMulVec (v i) (star (v i))
  exact ⟨m, v, fun i j => by simpa [Matrix.sum_apply, vecMulVec, mul_comm] using congrFun₂ e j i⟩

theorem Step.form {s k l μ ω ω'} (h : Step s k l μ ω ω' (LinearMap.mul ℝ ℝ)) {Z : Form E} (hZ : Z.IsPosSemidef) :
    Step s k l μ ω ω' Z := fun t u f => by
  --> ⊢ ω'.at Z (s.tt • t + s.ft • f) u + 2 * s.a * (k * (Z (s.tf • t + s.ff • f)) (s.tf • t + s.ff • f) - 2 * l * (Z f) (u + s.a • f) + μ * (Z f) f) ≤ ω.at Z t (u + (2 * s.a) • f)
  obtain ⟨x, rfl, rfl, rfl⟩ : ∃ x : Fin 3 → E, x 0 = t ∧ x 1 = u ∧ x 2 = f := ⟨![t, u, f], rfl, rfl, rfl⟩
  --> ⊢ ω'.at Z (s.tt • x 0 + s.ft • x 2) (x 1) + 2 * s.a * (k * (Z (s.tf • x 0 + s.ff • x 2)) (s.tf • x 0 + s.ff • x 2) - 2 * l * (Z (x 2)) (x 1 + s.a • x 2) + μ * (Z (x 2)) (x 2)) ≤ ω.at Z (x 0) (x 1 + (2 * s.a) • x 2)
  obtain ⟨m, v, e⟩ := exists_gram hZ x
  --> m : ℕ;  v : Fin m → Fin 3 → ℝ;  e : ∀ (i j : Fin 3), (Z (x i)) (x j) = ∑ k, v k i * v k j
  refine Eq.trans_le ?_ ((sum_le_sum fun j (_ : j ∈ univ) => h (v j 0) (v j 1) (v j 2)).trans_eq ?_) <;>
    simp only [Store.at, map_add, map_smul, LinearMap.add_apply, LinearMap.smul_apply, smul_eq_mul, e, mul_sum,
      ← sum_add_distrib, ← sum_sub_distrib, LinearMap.mul_apply'] <;> congr! 1 <;> ring

/-- Removes the fermion from the mode in front. -/
def front (y : Bool → E) (t : Bool) : E := bif t then 0 else y true

/-- The leg lemma, for one side. -/
theorem one_side (h : IsFar σ N i) (e : N ≤ i + n)
    (c : ∀ j, i ≤ j → Step (σ j) (k j) (l j) (μ j) (ω j) (ω (j + 1)) (LinearMap.mul ℝ ℝ))
    (hZ : ∀ k, (Z k).IsPosSemidef) (y : Bool → Fk n → E) :
    ∑ p, rho σ i p * (mark k i p * Z p.pop (push σ i y p) (push σ i y p)) ≤
      ∑ p : Fk n, rho σ i p * ∑ t : Bool, let u := pull (gPsi σ i n) (y t) p
        (ω i).at (Z (p.pop + t.toNat + 1)) (front (y · p) t) u - mark μ i p * Z (p.pop + t.toNat) (y t p) (y t p) -
        mark l i p * (2 * Z (p.pop + t.toNat) (y t p) (pull (gCas σ i n) (y t) p) + Z (p.pop + t.toNat + 1) u u) := by
  induction n generalizing i Z with have s (k) := (c i le_rfl).form (hZ k)
  | zero =>
    --> e : N ≤ i + 0;  y : Bool → Fk 0 → E
    --> s : ∀ (k_1 : ℕ), Step (σ i) (k i) (l i) (μ i) (ω i) (ω (i + 1)) (Z k_1)
    --> ⊢ … ≤ ∑ p, rho σ i p * ∑ t, let u := pull (gPsi σ i 0) (y t) p; … - mark l i p * (2 * ((Z (p.pop + t.toNat)) (y t p)) (pull (gCas σ i 0) (y t) p) + ((Z (p.pop + t.toNat + 1)) u) u)
    simpa [Fk.sum_succ, push, gTake, take0, take1, h.lag i e, gPsi, Store.at, front] using s 1 (y true 0) 0 0
  | succ n ih =>
    --> e : N ≤ i + (n + 1);  y : Bool → Fk (n + 1) → E
    --> s : ∀ (k_1 : ℕ), Step (σ i) (k i) (l i) (μ i) (ω i) (ω (i + 1)) (Z k_1)
    --> ⊢ … ≤ ∑ p, rho σ i p * ∑ t, let u := pull (gPsi σ i (n + 1)) (y t) p; … - mark l i p * (2 * ((Z (p.pop + t.toNat)) (y t p)) (pull (gCas σ i (n + 1)) (y t) p) + ((Z (p.pop + t.toNat + 1)) u) u)
    have a : 0 ≤ 2 * (σ i).a := by linarith [h.pos i]
    have ih {Z} := @ih _ Z h.succ (by omega) fun j _ => c j (by omega)
    refine Eq.trans_le ?_ ((add_le_add (ih hZ (pass (σ i) y false)) (mul_le_mul_of_nonneg_left
      (add_le_add (ih (hZ <| · + 1) (pass (σ i) y true))
      congr(k i * $(push_lossless h.succ (by omega) (Z <| · + 1) (pass (σ i) y true))).le) a)).trans ?_)
    · rw [Fk.sum_succ]
      simp only [push_succ, rho, mark, Fk.pop, mul_sum, ← sum_add_distrib]
      congr! 1
      --> x✝ : Fk (n + 1);  a✝ : x✝ ∈ univ  ⊢ (long)
      ring
    have f (t : Bool) := flow_lossless h.succ (fun k => (hZ (k + 1 + t.toNat)).1) (y t ·.i)
    --> f : ∀ (t : Bool), ∑ p, rho σ (i + 1) p * (2 * ((Z (p.pop + 1 + t.toNat)) (y t p.i)) (pull (gCas σ (i + 1) n) (fun x => y t x.i) p) + ((Z (p.pop + 1 + 1 + t.toNat)) (pull (gPsi σ (i + 1) n) (fun x => y t x.i) p)) (pull (gPsi σ (i + 1) n) (fun x => y t x.i) p)) = 0
    --> ⊢ (long)
    refine le_trans ?_ (add_le_of_nonpos_right
      (mul_eq_zero_of_right (2 * (σ i).a * l i) (congr($(f true) + $(f false)).trans (add_zero 0))).le)
    simp only [Fk.sum_succ, mul_sum (ι := Fk n), ← sum_add_distrib (ι := Fk n)]
    refine sum_le_sum fun p _ => ?_
    --> p : Fk n;  x✝ : p ∈ univ  ⊢ (long)
    have := mul_le_mul_of_nonneg_left (add_le_add
      (s (p.pop + 1) (y true p.o) (pull (gPsi σ (i + 1) n) (y false ·.o) p) (y false p.i)) <| add_le_add
      (s (p.pop + 1 + 1) 0 (pull (gPsi σ (i + 1) n) (y true ·.o) p) (y true p.i)) <|
      mul_le_mul_of_nonneg_left (add_le_add
      (s (p.pop + 1 + 1) (y true p.i) (-pull (gPsi σ (i + 1) n) (y false ·.i) p) 0)
      (s (p.pop + 1 + 1 + 1) 0 (pull (gPsi σ (i + 1) n) (y true ·.i) p) 0)) a) (rho_pos h.1 (i + 1) p).le
    obtain ⟨c, hc, e⟩ := h.site
    --> c : ℝ;  hc : c ≠ 0;  e : σ i = { a := c - 2⁻¹, ν := c - 2⁻¹ }  ⊢ (long)
    linear_combination (norm := apply le_of_eq) this
    unfold pass
    simp [Store.at, front, gCas, gPsi, Site.tt, Site.tf, Site.ft, Site.ff, Site.det, e,
      (hZ _).eq (pull _ _ _) (y _ _), (hZ _).eq (pull (gPsi σ _ n) (y false ·.i) _) (pull (gPsi σ _ n) (y true ·.o) _)]
    field

/-- Like `Step`, but `f` is before the push, where it is weighed by `w`, and `g`, `u` are after it. -/
def StepB (s : Site) (k w l μ : ℝ) (ω ω' : Store) (Z : Form E) : Prop := ∀ t u f g,
  ω'.at Z (s.tt • t + s.ft • f) u + 2 * s.a * (2 * k * Z g (s.tf • t + s.ff • f) - w * Z f f -
    2 * l * Z g (u + s.a • g) + μ * Z g g) ≤ ω.at Z t (u + (2 * s.a) • g)

theorem StepB.form {s k w l μ ω ω'} (h : StepB s k w l μ ω ω' (LinearMap.mul ℝ ℝ)) {Z : Form E}
    (hZ : Z.IsPosSemidef) : StepB s k w l μ ω ω' Z := fun t u f g => by
  --> ⊢ ω'.at Z (s.tt • t + s.ft • f) u + 2 * s.a * (2 * k * (Z g) (s.tf • t + s.ff • f) - w * (Z f) f - 2 * l * (Z g) (u + s.a • g) + μ * (Z g) g) ≤ ω.at Z t (u + (2 * s.a) • g)
  obtain ⟨x, rfl, rfl, rfl, rfl⟩ : ∃ x : Fin 4 → E, x 0 = t ∧ x 1 = u ∧ x 2 = f ∧ x 3 = g :=
    ⟨![t, u, f, g], rfl, rfl, rfl, rfl⟩
  --> ⊢ ω'.at Z (s.tt • x 0 + s.ft • x 2) (x 1) + 2 * s.a * (2 * k * (Z (x 3)) (s.tf • x 0 + s.ff • x 2) - w * (Z (x 2)) (x 2) - 2 * l * (Z (x 3)) (x 1 + s.a • x 3) + μ * (Z (x 3)) (x 3)) ≤ ω.at Z (x 0) (x 1 + (2 * s.a) • x 3)
  obtain ⟨m, v, e⟩ := exists_gram hZ x
  --> m : ℕ;  v : Fin m → Fin 4 → ℝ;  e : ∀ (i j : Fin 4), (Z (x i)) (x j) = ∑ k, v k i * v k j
  refine Eq.trans_le ?_ ((sum_le_sum fun j (_ : j ∈ univ) => h (v j 0) (v j 1) (v j 2) (v j 3)).trans_eq ?_) <;>
    simp only [Store.at, map_add, map_smul, LinearMap.add_apply, LinearMap.smul_apply, smul_eq_mul, e, mul_sum,
      ← sum_add_distrib, ← sum_sub_distrib, LinearMap.mul_apply'] <;> congr! 1 <;> ring

theorem one_sideB (h : IsFar σ N i) (e : N ≤ i + n)
    (c : ∀ j, i ≤ j → StepB (σ j) (k j) (w j) (l j) (μ j) (ω j) (ω (j + 1)) (LinearMap.mul ℝ ℝ))
    (hZ : ∀ k, (Z k).IsPosSemidef) (y : Bool → Fk n → E) (z : Fk (n + 1) → E) :
    ∑ p, rho σ i p * (let u := pull (gPsi σ i _) z p
      2 * mark k i p * Z p.pop (z p) (push σ i y p) + mark μ i p * Z p.pop (z p) (z p) +
        mark l i p * (2 * Z p.pop (z p) (pull (gCas σ i _) z p) + Z (p.pop + 1) u u) -
        (ω i).at (Z (p.pop + 1)) (pull (gTake σ i n false) (y true) p) u) ≤
      ∑ p, rho σ i p * (mark w i p * ∑ t : Bool, Z (p.pop + t.toNat) (y t p) (y t p)) := by
  induction n generalizing i Z with have s (k) := (c i le_rfl).form (hZ k)
  | zero =>
    --> e : N ≤ i + 0;  y : Bool → Fk 0 → E;  z : Fk (0 + 1) → E
    --> s : ∀ (k_1 : ℕ), StepB (σ i) (k i) (w i) (l i) (μ i) (ω i) (ω (i + 1)) (Z k_1)
    --> ⊢ (∑ p, rho σ i p * let u := pull (gPsi σ i (0 + 1)) z p; … + mark l i p * (2 * ((Z p.pop) (z p)) (pull (gCas σ i (0 + 1)) z p) + ((Z (p.pop + 1)) u) u) - (ω i).at (Z (p.pop + 1)) (pull (gTake σ i 0 false) (y true) p) u) ≤ …
    have := s 1 (y true 0) 0 0 (z (.i 0))
    --> this : (ω (i + 1)).at (Z 1) ((σ i).tt • y true 0 + (σ i).ft • 0) 0 + 2 * (σ i).a * (2 * k i * ((Z 1) (z (Fk.i 0))) ((σ i).tf • y true 0 + (σ i).ff • 0) - w i * ((Z 1) 0) 0 - 2 * l i * ((Z 1) (z (Fk.i 0))) (0 + (σ i).a • z (Fk.i 0)) + μ i * ((Z 1) (z (Fk.i 0))) (z (Fk.i 0))) ≤ (ω i).at (Z 1) (y true 0) (0 + (2 * (σ i).a) • z (Fk.i 0))
    norm_num [Fk.sum_succ, push, gTake, take0, take1, h.lag i e, gPsi, gCas, Store.at, Site.tt, Site.tf] at this ⊢
    --> this : 2 * k i * ((Z 1) (z (Fk.i 0))) (y true 0) - 2 * l i * (1 / 2 * ((Z 1) (z (Fk.i 0))) (z (Fk.i 0))) + … ≤ (ω i).tt * ((Z 1) (y true 0)) (y true 0) + 2 * (ω i).tu * ((Z 1) (y true 0)) (z (Fk.i 0)) + (ω i).uu * ((Z 1) (z (Fk.i 0))) (z (Fk.i 0))
    --> ⊢ -((ω i).uu * ((Z 1) (z (Fk.i 0))) (z (Fk.i 0))) + (-(2 * (ω i).tu * ((Z 1) (y true 0)) (z (Fk.i 0))) + -((ω i).tt * ((Z 1) (y true 0)) (y true 0))) + (2 * k i * ((Z 1) (z (Fk.i 0))) (y true 0) + μ i * ((Z 1) (z (Fk.i 0))) (z (Fk.i 0)) + -(l i * (2 * (1 / 2 * ((Z 1) (z (Fk.i 0))) (z (Fk.i 0)))))) ≤ 0
    linarith
  | succ n ih =>
    --> e : N ≤ i + (n + 1);  y : Bool → Fk (n + 1) → E;  z : Fk (n + 1 + 1) → E
    --> s : ∀ (k_1 : ℕ), StepB (σ i) (k i) (w i) (l i) (μ i) (ω i) (ω (i + 1)) (Z k_1)
    --> ⊢ (∑ p, rho σ i p * let u := pull (gPsi σ i (n + 1 + 1)) z p; … + mark l i p * (2 * ((Z p.pop) (z p)) (pull (gCas σ i (n + 1 + 1)) z p) + ((Z (p.pop + 1)) u) u) - (ω i).at (Z (p.pop + 1)) (pull (gTake σ i (n + 1) false) (y true) p) u) ≤ …
    have a : 0 ≤ 2 * (σ i).a := by linarith [h.pos i]
    have ih {Z} := @ih _ Z h.succ (by omega) fun j _ => c j (by omega)
    have f := @push_lossless σ N _ n E _ _ h.succ (by omega)
    --> f : ∀ (Z : ℕ → Form E) (y : Bool → Fk n → E), ∑ p, rho σ (i + 1) p * ((Z p.pop) (push σ (i + 1) y p)) (push σ (i + 1) y p) = ∑ p, rho σ (i + 1) p * ∑ t, ((Z (p.pop + t.toNat)) (y t p)) (y t p)
    let F (t : Bool) (p : Fk n) := bif t then -(σ i).tt • y true p.i else y false p.i
    let G (t : Bool) (p : Fk n) := bif t then 0 else (σ i).tf • y true p.i
    refine le_trans ?_ ((add_le_add (ih hZ (pass (σ i) y false) (z ·.o)) (mul_le_mul_of_nonneg_left
      (add_le_add (ih (hZ <| · + 1) (pass (σ i) y true) (z ·.i)) (add_le_of_le_of_nonpos
      congr(w i * ($(f (Z <| · + 1) F) + 2 * (σ i).a * $(f (Z <| · + 1 + 1) G))).le
      (mul_eq_zero_of_right (l i) (flow_lossless h.succ (fun k => (hZ (k + 1)).1) (z ·.i))).le)) a)).trans_eq ?_)
    all_goals obtain ⟨c, hc, e⟩ := h.site
    --> c : ℝ;  hc : c ≠ 0;  e : σ i = { a := c - 2⁻¹, ν := c - 2⁻¹ }  ⊢ (long)
    · rw [Fk.sum_succ, gTake, gPsi, gCas]
      simp only [push_succ, mul_sum, ← sum_add_distrib]
      refine sum_le_sum fun p _ => ?_
      --> p : Fk (n + 1);  x✝ : p ∈ univ  ⊢ (long)
      linear_combination (norm := apply le_of_eq) mul_le_mul_of_nonneg_left (add_le_add
        (s (p.pop + 1) (pull ((σ i).gate (gTake σ (i + 1) n) false) (y true) p.o)
          (pull (gPsi σ (i + 1) _) (z ·.o) p) (push σ (i + 1) F p) (z p.i)) <| mul_le_mul_of_nonneg_left
        (s (p.pop + 1 + 1) (-(σ i).ff • pull (gTake σ (i + 1) n false) (y true ·.i) p)
          (pull (gPsi σ (i + 1) _) (z ·.i) p) (push σ (i + 1) G p) 0) a) (rho_pos h.1 (i + 1) p).le
      unfold pass
      simp [push, F, G, Store.at, Site.tt, Site.tf, Site.ft, Site.ff, Site.det, e, (hZ _).eq (pull _ _ _) (z _)]
      field
    --> c : ℝ;  hc : c ≠ 0;  e : σ i = { a := c - 2⁻¹, ν := c - 2⁻¹ }  ⊢ (long)
    · simp only [Fk.sum_succ, mul_sum (ι := Fk n), ← sum_add_distrib]
      congr! 1
      --> x✝ : Fk n;  a✝ : x✝ ∈ univ  ⊢ (long)
      simp [pass, F, G, Site.tt, Site.tf, Site.ft, Site.ff, Site.det, e]
      field

end

end SB.Leg

end

section -- Final.Legs




/-! The chains of `Step` and `StepB`, which repeat themselves along the Laguerre tail. -/

namespace SB.Dom
open Finset Numerics Leg

noncomputable section
variable {leg kind j : ℕ}

def sites (leg j : ℕ) : Site := ⟨nmA leg j, nmNu leg j⟩

def store (leg kind j : ℕ) : Store :=
  ⟨lgMark leg j * lgStore leg kind j 0, lgMark leg j * lgStore leg kind j 1, lgMark leg j * lgStore leg kind j 2⟩

theorem site_min : nmA leg (min j (nmSize leg)) = nmA leg j ∧ nmNu leg (min j (nmSize leg)) = nmNu leg j := by
  grind [nmA, nmNu]

theorem mark_first : lgMark leg (lgWin leg) = 1 := prod_eq_one fun _ h => if_pos (mem_range.1 h)

theorem mark_succ (h : lgWin leg ≤ j) : lgMark leg (j + 1) = lgMark leg j * lgRatio leg (min j (nmSize leg)) := by
  rw [lgMark, prod_range_succ, if_neg h.not_gt, lgMark]

theorem store_first : store leg 0 (lgWin leg) = ⟨0, 0, lgPar leg 0 2⟩ ∧
    store leg (kind + 1) (lgWin leg) = ⟨lgPar leg (kind + 1) 0, lgPar leg (kind + 1) 1, lgPar leg (kind + 1) 2⟩ := by
  simp [store, mark_first, lgStore]

variable (H : Final.LegNum.Facts) (hl : leg < 2)
include H hl

theorem isFar : IsFar (sites leg) (nmSize leg) (lgWin leg) := by
  have h (j) := (H.1 leg hl).2 (min j (nmSize leg)) (by omega)
  --> h : ∀ (j : ℕ), 0 < nmA leg (min j (nmSize leg)) ∧ 0 < nmNu leg (min j (nmSize leg)) + 1 / 2 ∧ (min j (nmSize leg) < lgWin leg ∨ nmNu leg (min j (nmSize leg)) = nmA leg (min j (nmSize leg)) ∧ 1 < lgRatio leg (min j (nmSize leg)) ∧ ∀ kind < 3, psd (kind + 2) fun i k => lgPair leg kind (min j (nmSize leg)) i k - lgPair leg kind (min j (nmSize leg)) i 4 - lgPair leg kind (min j (nmSize leg)) k 4)
  simp only [site_min, one_div] at h
  --> h : ∀ (j : ℕ), 0 < nmA leg j ∧ 0 < nmNu leg j + 2⁻¹ ∧ (min j (nmSize leg) < lgWin leg ∨ nmNu leg j = nmA leg j ∧ …)
  exact ⟨⟨fun j => ⟨(h j).1, (h j).2.1⟩, fun j e => by simp [sites, nmA, nmNu, e.not_gt, Site.lag]⟩,
    fun j e => ((h j).2.2.resolve_left (le_min e (H.1 leg hl).1.le).not_gt).1⟩

theorem gap (hj : lgWin leg ≤ j) :
    1 < lgRatio leg (min j (nmSize leg)) ∧ ∀ kind < 3, ∀ u g t f, 0 ≤ lgGap leg kind j u g t f := by
  obtain ⟨w, h⟩ := H.1 leg hl
  --> w : lgWin leg < nmSize leg
  --> h : ∀ j < nmSize leg + 1, 0 < nmA leg j ∧ 0 < nmNu leg j + 1 / 2 ∧ (j < lgWin leg ∨ nmNu leg j = nmA leg j ∧ 1 < lgRatio leg j ∧ ∀ kind < 3, psd (kind + 2) fun i k => lgPair leg kind j i k - lgPair leg kind j i 4 - lgPair leg kind j k 4)
  refine ((h (min j (nmSize leg)) (by omega)).2.2.resolve_left (by omega)).2.imp_right fun h kind hk u g t f => ?_
  --> h : ∀ kind < 3, psd (kind + 2) fun i k => lgPair leg kind (min j (nmSize leg)) i k - lgPair leg kind (min j (nmSize leg)) i 4 - lgPair leg kind (min j (nmSize leg)) k 4
  --> kind : ℕ;  hk : kind < 3;  u g t f : ℝ
  have e (e) : lgStore leg kind (min j (nmSize leg)) e = lgStore leg kind j e ∧
      lgStore leg kind (min j (nmSize leg) + 1) e = lgStore leg kind (j + 1) e := by grind [lgStore]
  replace h := h kind hk ([u, g, t, f].getD · 0)
  --> h : 0 ≤ ∑ i ∈ range (kind + 2), ∑ j_1 ∈ range (kind + 2), [u, g, t, f].getD i 0 * (fun i k => …) i j_1 * [u, g, t, f].getD j_1 0
  have z (j) : lgStore leg 0 j 0 = 0 ∧ lgStore leg 0 j 1 = 0 := ⟨rfl, rfl⟩
  simp only [lgPair, lgGap, lgAt, e, site_min, min_assoc, min_self] at h ⊢
  interval_cases kind <;> simp only [sum_range_succ, sum_range_zero] at h <;>
    simp [lgUnit, z, -sub_nonneg] at h ⊢ <;> linear_combination h / 2

theorem one_le_mark (j) : 1 ≤ lgMark leg j :=
  one_le_prod fun i _ => by split_ifs; /-> h✝ : i < lgWin leg  ⊢ 1 ≤ 1 -/ exacts [le_rfl, (gap H hl (by omega)).1.le]

theorem steps (hj : lgWin leg ≤ j) :
    Step (sites leg j) 0 (lgPar leg 0 3 * lgMark leg j) (lgPar leg 0 4 * lgMark leg j)
      (store leg 0 j) (store leg 0 (j + 1)) (LinearMap.mul ℝ ℝ) ∧
    Step (sites leg j) (lgMark leg j) (lgPar leg 1 3 * lgMark leg j) (lgPar leg 1 4 * lgMark leg j)
      (store leg 1 j) (store leg 1 (j + 1)) (LinearMap.mul ℝ ℝ) ∧
    StepB (sites leg j) (lgMark leg j) (lgMark leg j) (lgPar leg 2 3 * lgMark leg j) (lgPar leg 2 4 * lgMark leg j)
      (store leg 2 j) (store leg 2 (j + 1)) (LinearMap.mul ℝ ℝ) := by
  have h (k hk u g t f) := mul_nonneg (zero_le_one.trans (one_le_mark H hl j)) ((gap H hl hj).2 k hk u g t f)
  --> h : ∀ k < 3, ∀ (u g t f : ℝ), 0 ≤ lgMark leg j * lgGap leg k j u g t f
  have e : nmNu leg j = nmA leg j := (isFar H hl).eq j hj
  simp only [Nat.forall_lt_succ_right, lgGap, lgAt, ↓reduceIte, Nat.reduceEqDiff] at h
  simp only [Step, StepB, Store.at, store, sites, Site.tt, Site.tf, Site.ft, Site.ff, e, mark_succ hj,
    LinearMap.mul_apply']
  exact ⟨fun t u f => by linear_combination h.1.1.2 u f t 0, fun t u f => by linear_combination h.1.2 u f t 0,
    fun t u f g => by linear_combination h.2 u g t f⟩

end

end SB.Dom

end

section -- Final.DomNum


def Final.DomNum.Facts : Prop :=
  (∀ «d» : ℕ, «d» < (2 : ℕ) → (∀ «leg» : ℕ, «leg» < (2 : ℕ) → (∀ «j» : ℕ, «j» < ((Numerics.«nmSize» «leg») + (2 : ℕ)) → (∀ «z» : ℕ, «z» < Numerics.«nmZ» → (∀ «y» : ℕ, «y» < Numerics.«nmZ» → (∀ «l» : ℕ, «l» < ((Numerics.«nmSize» (3 : ℕ)) + (1 : ℕ)) → (∀ «t» : ℕ, «t» … (the rest restates the numerics in Lean)

theorem Final.DomNum.facts (h : _root_.Facts) : Final.DomNum.Facts :=
  And.intro h.2.2.2.2.2.2.2.2.2.2.2.2.2.2.2.2.2.2.2.2.2.2.2.2.2.2.2.2.2.2.1 <| And.intro h.2.2.2.2.2.2.2.2.2.2.2.2.2.2.2.2.2.2.2.2.2.2.2.2.2.2.2.2.2.2.2.1 <| And.intro h.2.2.2.2.2.2.2.2.2.2.2.2.2.2.2.2.2.2.2.2.2.2.2.2.2.2.2.2.2.2.2.2.1 <| And.intro h.2.2.2.2.2.2.2.2.2.2.2.2.2.2.2.2.2.2.2.2.2.2.2.2.2.2.2.2.2.2.2.2.2.1 <| And.intro h.2.2.2.2.2.2.2.2.2.2.2.2.2.2.2.2.2.2.2.2.2.2.2.2.2.2.2.2.2.2.2.2.2.2.1 <| And.intro h.2.2.2.2.2.2.2.2.2.2.2.2.2.2.2.2.2.2.2.2.2.2.2.2.2.2.2.2.2.2.2.2.2.2.2.1 <| trivial

-- Left out here: 116 repetitive declarations (both, both_def, both_both, …, bounds_of_cert).
namespace SB.Dom
open Matrix Kronecker Finset Gen
noncomputable section
variable {a b c e k m n r t : ℕ} {f g : ℕ → ℝ} {κ : ℝ}

@[simp] def hd : Fk (n + 1) → ℕ | .o _ => 0 | .i _ => 1

/-- The occupation numbers of a leg, both sides together, as digits in base 3. -/
def code : ∀ {n}, Fk n → Fk n → ℕ
  | 0, _, _ => 0
  | _ + 1, p, q => 3 * code p.tail q.tail + (hd p + hd q)

def cnt (c : ℕ) : ℕ := (Nat.digits 3 c).sum

@[simp] theorem cnt_zero : cnt 0 = 0 := by simp [cnt]

theorem cnt_eq (c) : cnt c = cnt (c / 3) + c % 3 := by cases c <;> simp [cnt, add_comm]

theorem cnt_cons (h : t < 3) : cnt (3 * e + t) = cnt e + t := by rw [cnt_eq]; /-> ⊢ cnt ((3 * e + t) / 3) + (3 * e + t) % 3 = cnt e + t -/ congr <;> omega

theorem cnt_cat (h : c < 3 ^ n) : cnt (3 ^ n * e + c) = cnt e + cnt c := by
  induction n generalizing c with
  --> h : c < 3 ^ 0  ⊢ cnt (3 ^ 0 * e + c) = cnt e + cnt c
  | zero => simp_all
  | succ n ih =>
    --> ih : ∀ {c : ℕ}, c < 3 ^ n → cnt (3 ^ n * e + c) = cnt e + cnt c;  h : c < 3 ^ (n + 1)
    --> ⊢ cnt (3 ^ (n + 1) * e + c) = cnt e + cnt c
    rw [cnt_eq c, ← add_assoc, ← ih (by omega), ← cnt_cons (by omega), pow_succ', mul_assoc]
    --> ⊢ cnt (3 * (3 ^ n * e) + c) = cnt (3 * (3 ^ n * e + c / 3) + c % 3)
    congr 1; /-> ⊢ 3 * (3 ^ n * e) + c = 3 * (3 ^ n * e + c / 3) + c % 3 -/ omega

theorem cnt_lt (h : c < 3 ^ n) : cnt c < 2 * n + 1 := by
  induction n generalizing c with
  --> h : c < 3 ^ 0  ⊢ cnt c < 2 * 0 + 1
  | zero => simp_all
  --> ih : ∀ {c : ℕ}, c < 3 ^ n → cnt c < 2 * n + 1;  h : c < 3 ^ (n + 1)  ⊢ cnt c < 2 * (n + 1) + 1
  | succ n ih => have := @ih (c / 3); rw [cnt_eq]; /-> this : c / 3 < 3 ^ n → cnt (c / 3) < 2 * n + 1  ⊢ cnt (c / 3) + c % 3 < 2 * (n + 1) + 1 -/ omega

theorem hd_lt (p q : Fk (n + 1)) : hd p + hd q < 3 := by cases p <;> cases q <;> simp

theorem code_lt (p q : Fk n) : code p q < 3 ^ n := by
  induction n with
  --> p q : Fk 0  ⊢ code p q < 3 ^ 0
  | zero => simp [code]
  --> ih : ∀ (p q : Fk n), code p q < 3 ^ n;  p q : Fk (n + 1)  ⊢ code p q < 3 ^ (n + 1)
  | succ n ih => have := ih p.tail q.tail; have := hd_lt p q; rw [code]; /-> this✝ : code p.tail q.tail < 3 ^ n;  this : hd p + hd q < 3  ⊢ 3 * code p.tail q.tail + (hd p + hd q) < 3 ^ (n + 1) -/ omega

theorem cnt_code (p q : Fk n) : cnt (code p q) = p.pop + q.pop := by
  induction p <;> cases q <;> simp only [code, cnt_cons (hd_lt ..)] <;> simp [*] <;> omega

@[simp] theorem code_zero : code (0 : Fk n) 0 = 0 := by induction n; rfl; /-> a✝ : code 0 0 = 0 -/ simp [code, Fk.zero_succ, *]

/-- The sum of `f` over the ways to move the fermions of the mode `m` to `r` modes from there on. -/
def ext : ℕ → ℕ → (ℕ → ℝ) → ℕ → ℝ
  | r, m + 1, f, c => ext r m (fun e => f (3 * e + c % 3)) (c / 3)
  | r + 1, 0, f, c => ∑ t : Fin 3, c.choose t * ext r 0 (fun e => f (3 * e + t)) (c - t)
  | 0, 0, f, c => if c = 0 then f 0 else 0

theorem ext_le (hc : c < 3 ^ (m + 1)) (h : ∀ e, cnt e = cnt c → f e ≤ κ * g e) :
    ext r m f c ≤ κ * ext r m g c := by
  fun_induction ext r m f c generalizing g with rw [ext]
  --> ih : ∀ {g : ℕ → ℝ}, c / 3 < 3 ^ (m + 1) → (∀ (e : ℕ), cnt e = cnt (c / 3) → (fun e => f (3 * e + c % 3)) e ≤ κ * g e) → ext r m (fun e => f (3 * e + c % 3)) (c / 3) ≤ κ * ext r m g (c / 3)
  --> hc : c < 3 ^ (m.succ + 1)
  --> ⊢ ext r m (fun e => f (3 * e + c % 3)) (c / 3) ≤ κ * ext r m (fun e => g (3 * e + c % 3)) (c / 3)
  | case1 r m f c ih => exact ih (by grind) fun e k => h _ (by rw [cnt_cons (by omega), k, ← cnt_eq])
  | case2 r f c ih =>
    --> ih : ∀ (t : Fin 3) {g : ℕ → ℝ}, c - ↑t < 3 ^ (0 + 1) → (∀ (e : ℕ), cnt e = cnt (c - ↑t) → (fun e => f (3 * e + ↑t)) e ≤ κ * g e) → ext r 0 (fun e => f (3 * e + ↑t)) (c - ↑t) ≤ κ * ext r 0 g (c - ↑t)
    --> hc : c < 3 ^ (0 + 1)
    --> ⊢ ∑ t, ↑(c.choose ↑t) * ext r 0 (fun e => f (3 * e + ↑t)) (c - ↑t) ≤ κ * ∑ t, ↑(c.choose ↑t) * ext r 0 (fun e => g (3 * e + ↑t)) (c - ↑t)
    rw [mul_sum]
    --> ⊢ … ≤ ∑ i, κ * (↑(c.choose ↑i) * ext r 0 (fun e => g (3 * e + ↑i)) (c - ↑i))
    refine sum_le_sum fun t _ => ?_
    --> t : Fin 3;  x✝ : t ∈ univ  ⊢ … ≤ κ * (↑(c.choose ↑t) * ext r 0 (fun e => g (3 * e + ↑t)) (c - ↑t))
    obtain l | l := lt_or_ge c t; /-> l : c < ↑t -/ simp [Nat.choose_eq_zero_of_lt l]
    --> l : ↑t ≤ c
    have s {t} (h : t < 3) : cnt t = t := by simpa using @cnt_cons 0 t h
    rw [mul_left_comm]
    --> ⊢ … ≤ ↑(c.choose ↑t) * (κ * …)
    gcongr
    --> ⊢ ext r 0 (fun e => f (3 * e + ↑t)) (c - ↑t) ≤ κ * ext r 0 (fun e => g (3 * e + ↑t)) (c - ↑t)
    exact ih t (by omega) fun e k => h _ (by rw [cnt_cons, k, s, s] <;> omega)
  | case3 | case4 => simp [*]

theorem ext_nonneg (hc : c < 3 ^ (m + 1)) (h : ∀ e, cnt e = cnt c → 0 ≤ f e) : 0 ≤ ext r m f c := by
  linarith [@ext_le c m r f f 2 hc fun e k => by linarith [h e k]]

theorem ext_add : ext r (m + n) f c = ext r m (fun e => f (3 ^ n * e + c % 3 ^ n)) (c / 3 ^ n) := by
  induction n generalizing f c with
  --> ⊢ ext r (m + 0) f c = ext r m (fun e => f (3 ^ 0 * e + c % 3 ^ 0)) (c / 3 ^ 0)
  | zero => simp [Nat.mod_one]
  | succ n ih =>
    --> ih : ∀ {c : ℕ} {f : ℕ → ℝ}, ext r (m + n) f c = ext r m (fun e => f (3 ^ n * e + c % 3 ^ n)) (c / 3 ^ n)
    --> ⊢ ext r (m + (n + 1)) f c = ext r m (fun e => f (3 ^ (n + 1) * e + c % 3 ^ (n + 1))) (c / 3 ^ (n + 1))
    rw [← add_assoc, ext, ih, pow_succ', Nat.div_div_eq_div_mul, Nat.mod_mul]
    --> ⊢ ext r m (fun e => f (3 * (3 ^ n * e + c / 3 % 3 ^ n) + c % 3)) (c / (3 * 3 ^ n)) = ext r m (fun e => f (3 * 3 ^ n * e + (c % 3 + 3 * (c / 3 % 3 ^ n)))) (c / (3 * 3 ^ n))
    congr! 3
    --> ⊢ 3 * (3 ^ n * x✝ + c / 3 % 3 ^ n) + c % 3 = 3 * 3 ^ n * x✝ + (c % 3 + 3 * (c / 3 % 3 ^ n))
    ring

def pullWt (A : Mat a m) (f : ℕ → ℝ) (p q : Fk m) : ℝ := ∑ u, ∑ v, A u p ^ 2 * A v q ^ 2 * f (code u v)

theorem pullWt_blk (A : Mat a m) (p q) :
    pullWt (blk A 0 0 A) f p q = pullWt A (fun e => f (3 * e + (hd p + hd q))) p.tail q.tail := by
  cases p <;> cases q <;> simp [pullWt, Fk.sum_succ, code]

theorem pullWt_cut (l : m ≤ a) (p q) : pullWt (cut a m) f p q = f (code p q) := by
  induction m generalizing a f with
  --> l : 0 ≤ a;  p q : Fk 0  ⊢ pullWt (cut a 0) f p q = f (code p q)
  | zero => cases p; cases q; /-> ⊢ pullWt (cut a 0) f Fk.nil Fk.nil = f (code Fk.nil Fk.nil) -/ simp [pullWt, cut, vacOp, single_apply]
  | succ m ih =>
    --> ih : ∀ {a : ℕ} {f : ℕ → ℝ}, m ≤ a → ∀ (p q : Fk m), pullWt (cut a m) f p q = f (code p q)
    --> l : m + 1 ≤ a;  p q : Fk (m + 1)  ⊢ pullWt (cut a (m + 1)) f p q = f (code p q)
    obtain _ | a := a; /-> l : m + 1 ≤ 0  ⊢ pullWt (cut 0 (m + 1)) f p q = f (code p q) -/ omega
    --> l : m + 1 ≤ a + 1  ⊢ pullWt (cut (a + 1) (m + 1)) f p q = f (code p q)
    rw [cut, pullWt_blk, ih (by omega), code]

theorem pullWt_spread (l : m ≤ a) (p q) : pullWt (spread a m) f p q = ext (a - m) m f (code p q) := by
  fun_induction spread a m generalizing f with
  | case1 a =>
    --> l : 0 ≤ a;  p q : Fk (0 + 1)
    --> ⊢ pullWt (cols (vacOp a 0) (psi a * vacOp a 0)) f p q = ext (a - 0) 0 f (code p q)
    have all {P : Fk 1 → Prop} : (∀ p, P p) ↔ P (.o 0) ∧ P (.i 0) :=
      ⟨fun h => ⟨h _, h _⟩, fun h => fun | .o .nil => h.1 | .i .nil => h.2⟩
    clear l
    revert p q f
    --> ⊢ ∀ {f : ℕ → ℝ} (p q : Fk (0 + 1)), …
    simp [all, pullWt, @code.eq_2 0, code.eq_1, forall_and]
    --> ⊢ ((∀ (x : ℕ → ℝ), ∑ u, ∑ v, vacOp a 0 u 0 ^ 2 * vacOp a 0 v 0 ^ 2 * x (code u v) = ext a 0 x 0) ∧ ∀ (x : ℕ → ℝ), ∑ u, ∑ v, (psi a * vacOp a 0) u 0 ^ 2 * vacOp a 0 v 0 ^ 2 * x (code u v) = ext a 0 x 1) ∧ (∀ (x : ℕ → ℝ), ∑ u, ∑ v, vacOp a 0 u 0 ^ 2 * (psi a * vacOp a 0) v 0 ^ 2 * x (code u v) = ext a 0 x 1) ∧ ∀ (x : ℕ → ℝ), ∑ u, ∑ v, (psi a * vacOp a 0) u 0 ^ 2 * (psi a * vacOp a 0) v 0 ^ 2 * x (code u v) = ext a 0 x 2
    induction a with
    --> ⊢ ((∀ (x : ℕ → ℝ), ∑ u, ∑ v, vacOp 0 0 u 0 ^ 2 * vacOp 0 0 v 0 ^ 2 * x (code u v) = ext 0 0 x 0) ∧ ∀ (x : ℕ → ℝ), ∑ u, ∑ v, (psi 0 * vacOp 0 0) u 0 ^ 2 * vacOp 0 0 v 0 ^ 2 * x (code u v) = ext 0 0 x 1) ∧ (∀ (x : ℕ → ℝ), ∑ u, ∑ v, vacOp 0 0 u 0 ^ 2 * (psi 0 * vacOp 0 0) v 0 ^ 2 * x (code u v) = ext 0 0 x 1) ∧ ∀ (x : ℕ → ℝ), ∑ u, ∑ v, (psi 0 * vacOp 0 0) u 0 ^ 2 * (psi 0 * vacOp 0 0) v 0 ^ 2 * x (code u v) = ext 0 0 x 2
    | zero => simp [psi, ext]
    | succ a ih =>
      --> ih : ((∀ (x : ℕ → ℝ), ∑ u, ∑ v, vacOp a 0 u 0 ^ 2 * vacOp a 0 v 0 ^ 2 * x (code u v) = ext a 0 x 0) ∧ ∀ (x : ℕ → ℝ), ∑ u, ∑ v, (psi a * vacOp a 0) u 0 ^ 2 * vacOp a 0 v 0 ^ 2 * x (code u v) = ext a 0 x 1) ∧ (∀ (x : ℕ → ℝ), ∑ u, ∑ v, vacOp a 0 u 0 ^ 2 * (psi a * vacOp a 0) v 0 ^ 2 * x (code u v) = ext a 0 x 1) ∧ ∀ (x : ℕ → ℝ), ∑ u, ∑ v, (psi a * vacOp a 0) u 0 ^ 2 * (psi a * vacOp a 0) v 0 ^ 2 * x (code u v) = ext a 0 x 2
      --> ⊢ (long)
      rw [vacOp_rows]
      simp [psi, ext, Fk.sum_succ, Fin.sum_univ_three, code, ← ih.1.1, ← ih.2.2, two_mul]
      refine ⟨by simp [← ih.1.2], by simp [← ih.2.1, sum_add_distrib], fun f => ?_⟩
      nth_rw 1 [← ih.1.2, ← ih.2.1]
      simp only [sum_add_distrib, add_assoc]
  | case2 a m ih =>
    --> ih : ∀ {f : ℕ → ℝ}, m ≤ a → ∀ (p q : Fk (m + 1)), pullWt (spread a m) f p q = ext (a - m) m f (code p q)
    --> l : m.succ ≤ a.succ;  p q : Fk (m.succ + 1)
    --> ⊢ pullWt (blk (spread a m) 0 0 (spread a m)) f p q = ext (a.succ - m.succ) m.succ f (code p q)
    have := hd_lt p q
    --> this : hd p + hd q < 3
    rw [pullWt_blk, ih (by omega), ext, code.eq_2 _ p]
    --> ⊢ ext (a - m) m (fun e => f (3 * e + (hd p + hd q))) (code p.tail q.tail) = ext (a.succ - m.succ) m (fun e => f (3 * e + (3 * code p.tail q.tail + (hd p + hd q)) % 3)) ((3 * code p.tail q.tail + (hd p + hd q)) / 3)
    simp [-hd, Nat.mul_add_div, Nat.div_eq_of_lt this, Nat.mod_eq_of_lt this]
  --> l : n✝.succ ≤ 0;  p q : Fk (n✝.succ + 1)
  --> ⊢ pullWt (vacOp 0 (n✝ + 1 + 1)) f p q = ext (0 - n✝.succ) n✝.succ f (code p q)
  | case3 => omega

def Thin {α β : Type*} (A : Matrix α β ℝ) : Prop := ∀ x p q, A x p ≠ 0 → A x q ≠ 0 → p = q

theorem Thin.blk {A : Mat a m} (h : Thin A) : Thin (blk A 0 0 A) := by
  rintro (_ | _) (_ | _) (_ | _) <;> simp <;> apply h

theorem thin_cut : Thin (cut a m) := by
  fun_induction cut a m; exact .blk ‹_›; /-> x✝ : ∀ (m n : ℕ), m✝ = m.succ → n✝ = n.succ → False  ⊢ Thin (vacOp m✝ n✝) -/ simp +contextual [Thin, vacOp, single_apply]

theorem thin_spread : Thin (spread a m) := by
  fun_induction spread a m with
  | case1 a =>
    --> ⊢ Thin (cols (vacOp a 0) (psi a * vacOp a 0))
    have := congrFun₂ (vacOp_psi 0 a) 0 0
    --> this : (vacOp 0 a * psi a) 0 0 = 0 0 0
    rintro x (_ | ⟨⟨⟩⟩ | ⟨⟨⟩⟩) (_ | ⟨⟨⟩⟩ | ⟨⟨⟩⟩) <;> simp [vacOp, single_apply] at * <;> grind
  --> ih : Thin (spread a✝ m✝)  ⊢ Thin (blk (spread a✝ m✝) 0 0 (spread a✝ m✝))
  | case2 _ _ ih => exact ih.blk
  --> n : ℕ  ⊢ Thin (vacOp 0 (n + 1 + 1))
  | case3 n => exact @thin_cut 0 (n + 2)

theorem Thin.sq {α β : Type*} [Fintype β] {A : Matrix α β ℝ} (h : Thin A) (x) (v : β → ℝ) :
    (∑ p, A x p * v p) ^ 2 = ∑ p, A x p ^ 2 * v p ^ 2 := by
  rw [pow_two, sum_mul_sum]
  --> ⊢ ∑ i, ∑ j, A x i * v i * (A x j * v j) = ∑ p, A x p ^ 2 * v p ^ 2
  congr! 1 with p
  --> p : β;  a✝ : p ∈ univ  ⊢ ∑ j, A x p * v p * (A x j * v j) = A x p ^ 2 * v p ^ 2
  rw [Fintype.sum_eq_single p fun q _ => by have := h x p q; /-> q : β;  x✝ : q ≠ p;  this : A x p ≠ 0 → A x q ≠ 0 → p = q  ⊢ A x p * v p * (A x q * v q) = 0 -/ grind]
  --> ⊢ A x p * v p * (A x p * v p) = A x p ^ 2 * v p ^ 2
  ring

def codeNorm (W : ℕ → ℕ → ℝ) : BoxNorm := fun _ _ M => ∑ x, ∑ y, W (code x.1 y.1) (code x.2 y.2) * M x y ^ 2

theorem codeNorm_both {A : Mat a m} {B : Mat b n} (hA : Thin A) (hB : Thin B) (W R) :
    codeNorm W (both (A ⊗ₖ B) (A ⊗ₖ B) R) =
      ∑ x, ∑ y, pullWt A (fun c => pullWt B (W c) x.2 y.2) x.1 y.1 * R x y ^ 2 := by
  have h : Thin (A ⊗ₖ B) := fun x p q u v => by
    --> x : Fk a × Fk b;  p q : Fk m × Fk n;  u : kroneckerMap (fun x1 x2 => x1 * x2) A B x p ≠ 0
    --> v : kroneckerMap (fun x1 x2 => x1 * x2) A B x q ≠ 0  ⊢ p = q
    simp at u v
    --> u : ¬A x.1 p.1 = 0 ∧ ¬B x.2 p.2 = 0;  v : ¬A x.1 q.1 = 0 ∧ ¬B x.2 q.2 = 0
    exact Prod.ext (hA _ _ _ u.1 v.1) (hB _ _ _ u.2 v.2)
  rw [both_def, Matrix.mul_assoc]
  --> ⊢ codeNorm W (kroneckerMap (fun x1 x2 => x1 * x2) A B * (R * …ᵀ)) = …
  simp only [codeNorm, mul_apply, transpose_apply, mul_comm (R _ _), h.sq]
  --> ⊢ ∑ x, ∑ x_1, W (code x.1 x_1.1) (code x.2 x_1.2) * ∑ x_2, kroneckerMap (fun x1 x2 => x1 * x2) A B x x_2 ^ 2 * ∑ p, kroneckerMap (fun x1 x2 => x1 * x2) A B x_1 p ^ 2 * R x_2 p ^ 2 = …
  simp only [mul_sum]
  --> ⊢ ∑ x, ∑ x_1, ∑ x_2, ∑ i, W (code x.1 x_1.1) (code x.2 x_1.2) * (… * (kroneckerMap (fun x1 x2 => x1 * x2) A B x_1 i ^ 2 * R x_2 i ^ 2)) = …
  rw [sum_comm_cycle]
  --> ⊢ ∑ z, ∑ x, ∑ y, ∑ i, W (code x.1 y.1) (code x.2 y.2) * (kroneckerMap (fun x1 x2 => x1 * x2) A B x z ^ 2 * (kroneckerMap (fun x1 x2 => x1 * x2) A B y i ^ 2 * R z i ^ 2)) = …
  congr! 1 with x
  --> x : Fk m × Fk n;  a✝ : x ∈ univ
  --> ⊢ ∑ x_1, ∑ y, ∑ i, W (code x_1.1 y.1) (code x_1.2 y.2) * (kroneckerMap (fun x1 x2 => x1 * x2) A B x_1 x ^ 2 * (… * R x i ^ 2)) = …
  rw [sum_comm_cycle]
  --> ⊢ ∑ z, ∑ x_1, ∑ y, W (code x_1.1 y.1) (code x_1.2 y.2) * (… * (kroneckerMap (fun x1 x2 => x1 * x2) A B y z ^ 2 * R x z ^ 2)) = …
  congr! 1 with y
  --> y : Fk m × Fk n;  a✝ : y ∈ univ
  --> ⊢ ∑ x_1, ∑ y_1, W (code x_1.1 y_1.1) (code x_1.2 y_1.2) * (… * (kroneckerMap (fun x1 x2 => x1 * x2) A B y_1 y ^ 2 * R x y ^ 2)) = …
  simp only [pullWt, Fintype.sum_prod_type, mul_sum, sum_mul, kroneckerMap_apply]
  --> ⊢ ∑ x_1, ∑ x_2, ∑ x_3, ∑ x_4, W (code x_1 x_3) (code x_2 x_4) * ((A x_1 x.1 * B x_2 x.2) ^ 2 * ((A x_3 y.1 * B x_4 y.2) ^ 2 * R x y ^ 2)) = ∑ x_1, ∑ x_2, ∑ x_3, ∑ i, A x_1 x.1 ^ 2 * A x_2 y.1 ^ 2 * (B x_3 x.2 ^ 2 * B i y.2 ^ 2 * W (code x_1 x_2) (code x_3 i)) * R x y ^ 2
  congr! 1
  --> x✝ : Fk a;  a✝ : x✝ ∈ univ
  --> ⊢ ∑ x_1, ∑ x_2, ∑ x_3, W (code x✝ x_2) (code x_1 x_3) * ((A x✝ x.1 * B x_1 x.2) ^ 2 * ((A x_2 y.1 * B x_3 y.2) ^ 2 * R x y ^ 2)) = ∑ x_1, ∑ x_2, ∑ i, A x✝ x.1 ^ 2 * A x_1 y.1 ^ 2 * (B x_2 x.2 ^ 2 * B i y.2 ^ 2 * W (code x✝ x_1) (code x_2 i)) * R x y ^ 2
  rw [sum_comm]
  --> ⊢ ∑ y_1, ∑ x_1, ∑ x_2, W (code x✝ y_1) (code x_1 x_2) * ((A x✝ x.1 * B x_1 x.2) ^ 2 * ((A y_1 y.1 * B x_2 y.2) ^ 2 * R x y ^ 2)) = …
  congr! 3
  --> a✝³ : x✝³ ∈ univ;  a✝² : x✝² ∈ univ;  x✝¹ : Fk b;  a✝¹ : x✝¹ ∈ univ;  x✝ : Fk b
  --> ⊢ W (code x✝³ x✝²) (code x✝¹ x✝) * ((A x✝³ x.1 * B x✝¹ x.2) ^ 2 * ((A x✝² y.1 * B x✝ y.2) ^ 2 * R x y ^ 2)) = A x✝³ x.1 ^ 2 * A x✝² y.1 ^ 2 * (B x✝¹ x.2 ^ 2 * B x✝ y.2 ^ 2 * W (code x✝³ x✝²) (code x✝¹ x✝)) * R x y ^ 2
  ring

theorem codeNorm_padP (ha : m ≤ a) (hb : n ≤ b) (W) (R : Two (m + 2) n) : codeNorm W (padP a b R) =
    codeNorm (fun p h => ext (a - m) (m + 1) (W · h) p) R :=
  (codeNorm_both (@thin_spread (a + 1) (m + 1)) (by simpa using thin_cut) W R).trans <| by
    --> ⊢ ∑ x, ∑ y, pullWt (spread (a + 1) (m + 1)) (fun c => pullWt (cut n b)ᵀ (W c) x.2 y.2) x.1 y.1 * R x y ^ 2 = codeNorm (fun p h => ext (a - m) (m + 1) (fun x => W x h) p) R
    simp [pullWt_spread, pullWt_cut, codeNorm, *]

theorem codeNorm_padD (ha : m ≤ a) (hb : n ≤ b) (W) (R : Two (m + 1) (n + 1)) : codeNorm W (padD a b R) =
    codeNorm (fun p => ext (b - n) n (W p)) R :=
  (codeNorm_both (@thin_cut (a + 1) (m + 1)) thin_spread W R).trans <| by
    --> ⊢ ∑ x, ∑ y, pullWt (cut (a + 1) (m + 1)) (fun c => pullWt (spread b n) (W c) x.2 y.2) x.1 y.1 * R x y ^ 2 = codeNorm (fun p => ext (b - n) n (W p)) R
    simp [pullWt_spread, pullWt_cut, codeNorm, *]

/-- `ρ * (N + x)` for the modes from `j` on, where a fermion multiplies `ρ` by `r` and adds `w` to `N`. -/
def far (r w : ℕ → ℝ) (j c : ℕ) (x : ℝ) : ℝ :=
  if c = 0 then x else r j ^ (c % 3) * far r w (j + 1) (c / 3) (x + (c % 3 : ℕ) * w j)

variable {r w : ℕ → ℝ} {j : ℕ} {x : ℝ}

@[simp] theorem far_zero : far r w j 0 x = x := by simp [far]

theorem far_cons (h : t < 3) : far r w j (3 * e + t) x = r j ^ t * far r w (j + 1) e (x + t * w j) := by
  rw [far]
  --> ⊢ (if 3 * e + t = 0 then x else r j ^ ((3 * e + t) % 3) * far r w (j + 1) ((3 * e + t) / 3) (x + ↑((3 * e + t) % 3) * w j)) = …
  split_ifs; simp_all; /-> h✝ : ¬3 * e + t = 0  ⊢ r j ^ ((3 * e + t) % 3) * far r w (j + 1) ((3 * e + t) / 3) (x + ↑((3 * e + t) % 3) * w j) = r j ^ t * far r w (j + 1) e (x + ↑t * w j) -/ congr <;> omega

variable (pos : ∀ j, 0 < r j ∧ 1 ≤ w j)
include pos

theorem far_pos (hx : (if c = 0 then 0 else -1) < x) : 0 < far r w j c x := by
  fun_induction far r w j c x with
  --> hx : (if 0 = 0 then 0 else -1) < x✝  ⊢ 0 < x✝
  | case1 => exact hx
  | case2 j c x _ ih =>
    --> h✝ : ¬c = 0
    --> ih : (if c / 3 = 0 then 0 else -1) < x + ↑(c % 3) * w j → 0 < far r w (j + 1) (c / 3) (x + ↑(c % 3) * w j)
    --> ⊢ 0 < r j ^ (c % 3) * far r w (j + 1) (c / 3) (x + ↑(c % 3) * w j)
    have := pos j
    --> this : 0 < r j ∧ 1 ≤ w j
    refine mul_pos (pow_pos this.1 _) (ih ?_)
    --> ⊢ (if c / 3 = 0 then 0 else -1) < x + ↑(c % 3) * w j
    obtain e | e | e : c % 3 = 0 ∨ c % 3 = 1 ∨ c % 3 = 2 := by omega
    all_goals rw [e]; grind

theorem far_nonneg (hx : if cnt c = 0 then 0 ≤ x else -1 < x) : 0 ≤ far r w j c x := by
  obtain rfl | e := eq_or_ne c 0
  --> hx : if cnt 0 = 0 then 0 ≤ x else -1 < x  ⊢ 0 ≤ far r w j 0 x
  exacts [by simpa using hx, (far_pos pos (by grind)).le]

omit pos in
@[simp] theorem ext_zero : ext a 0 f 0 = f 0 := by induction a generalizing f <;> simp [ext, Fin.sum_univ_three, *]

omit pos in
theorem tail_le (h1 : 1 ≤ κ) (h : ∀ i, j ≤ i → r i = 1 ∧ 0 < w i - 1 ∧ κ * w i ≤ (κ - 1) * w (i + 1)) (hx : -1 ≤ x) :
    ext a 0 (fun e => (far r w j e x)⁻¹) 1 ≤ κ / (w j - 1) ∧
      ext a 0 (fun e => (far r w j e x)⁻¹) 2 ≤ 2 * κ ^ 2 / (w j - 1) := by
  induction a generalizing j x with obtain ⟨-, p, q⟩ := h j le_rfl
  --> p : 0 < w j - 1;  q : κ * w j ≤ (κ - 1) * w (j + 1)
  --> ⊢ ext 0 0 (fun e => (far r w j e x)⁻¹) 1 ≤ κ / (w j - 1) ∧ ext 0 0 (fun e => (far r w j e x)⁻¹) 2 ≤ 2 * κ ^ 2 / (w j - 1)
  | zero => simp [ext]; /-> ⊢ 0 ≤ κ / (w j - 1) ∧ 0 ≤ 2 * κ ^ 2 / (w j - 1) -/ constructor <;> positivity
  | succ a ih =>
    --> ih : ∀ {j : ℕ} {x : ℝ}, (∀ (i : ℕ), j ≤ i → r i = 1 ∧ 0 < w i - 1 ∧ κ * w i ≤ (κ - 1) * w (i + 1)) → -1 ≤ x → ext a 0 (fun e => (far r w j e x)⁻¹) 1 ≤ κ / (w j - 1) ∧ ext a 0 (fun e => (far r w j e x)⁻¹) 2 ≤ 2 * κ ^ 2 / (w j - 1)
    --> p : 0 < w j - 1;  q : κ * w j ≤ (κ - 1) * w (j + 1)
    --> ⊢ ext (a + 1) 0 (fun e => (far r w j e x)⁻¹) 1 ≤ κ / (w j - 1) ∧ ext (a + 1) 0 (fun e => (far r w j e x)⁻¹) 2 ≤ 2 * κ ^ 2 / (w j - 1)
    have ih {x} := @ih (j + 1) x fun i _ => h i (by omega)
    --> ih : ∀ {x : ℝ}, -1 ≤ x → ext a 0 (fun e => (far r w (j + 1) e x)⁻¹) 1 ≤ κ / (w (j + 1) - 1) ∧ ext a 0 (fun e => (far r w (j + 1) e x)⁻¹) 2 ≤ 2 * κ ^ 2 / (w (j + 1) - 1)
    have h2 : κ / _ ≤ (κ - 1) / _ := (div_le_div_iff₀ (h (j + 1) j.le_succ).2.1 p).2 (by linarith)
    --> h2 : κ / (w (j + 1) - 1) ≤ (κ - 1) / (w j - 1)
    have h3 {y} := inv_anti₀ (a := y) p
    --> h3 : ∀ {y : ℝ}, w j - 1 ≤ y → y⁻¹ ≤ (w j - 1)⁻¹
    simp [ext, Fin.sum_univ_three, ↓far_cons, (h j le_rfl).1]
    --> ⊢ ext a 0 (fun e => (far r w (j + 1) e x)⁻¹) 1 + (x + w j)⁻¹ ≤ κ / (w j - 1) ∧ ext a 0 (fun e => (far r w (j + 1) e x)⁻¹) 2 + 2 * ext a 0 (fun e => (far r w (j + 1) e (x + w j))⁻¹) 1 + (x + 2 * w j)⁻¹ ≤ 2 * κ ^ 2 / (w j - 1)
    constructor
    --> ⊢ ext a 0 (fun e => (far r w (j + 1) e x)⁻¹) 1 + (x + w j)⁻¹ ≤ κ / (w j - 1)
    · linear_combination (ih hx).1 + h2 + @h3 (x + w j) (by linarith)
    --> ⊢ ext a 0 (fun e => (far r w (j + 1) e x)⁻¹) 2 + 2 * ext a 0 (fun e => (far r w (j + 1) e (x + w j))⁻¹) 1 + (x + 2 * w j)⁻¹ ≤ 2 * κ ^ 2 / (w j - 1)
    · linear_combination (ih hx).2 + 2 * (@ih (x + w j) (by linarith)).1 + 2 * (κ + 1) * h2 +
        @h3 (x + 2 * w j) (by linarith) + inv_pos.2 p

end

end SB.Dom

end

section -- SB.AutNorm


/-! The norms that the verifier can compute, and what it proves. -/

namespace SB
open Matrix

noncomputable section
variable {m n : ℕ}

/-- `w j k l z y` is the factor of mode `j`, if the two sides have `k` fermions at or beyond it and `l`
beyond it, and an automaton is in the state `z` on its near side and `y` on its far side. -/
abbrev LegW := ℕ → ℕ → ℕ → ℕ → ℕ → ℝ

/-- The sum over the runs from the state `z` to the state `0` at the far end. -/
def legAut (Z : ℕ) (w : LegW) (i : ℕ) : ∀ {n}, Fk n → Fk n → ℕ → ℝ
  | 0, _, _, z => if z = 0 then 1 else 0
  | _ + 1, p, q, z =>
    ∑ y ∈ .range Z, w i (p.pop + q.pop) (p.tail.pop + q.tail.pop) z y * legAut Z w (i + 1) p.tail q.tail y

/-- `w 0` is for `d` (mode 0) and `P`, and `w 1` for `H`. -/
def autWt (Z : ℕ) (w : ℕ → LegW) (x y : Side m n) : ℝ :=
  ∑ z ∈ .range Z, legAut Z (w 0) 0 x.1 y.1 z * legAut Z (w 1) 0 x.2 y.2 z

def autNorm (Z : ℕ) (w : ℕ → LegW) (M : Two m n) : ℝ := ∑ x, ∑ y, autWt Z w x y * M x y ^ 2

def Certified (σP σH : ℕ → Site) (m n Z : ℕ) (wp wd : ℕ → LegW) (κp κd s τ : ℝ) : Prop :=
  ∃ (M F : Two (m + 1) n) (τ₀ : ℝ), Spare M ∧ Spare F ∧ IsLevel M ∧
    s * (gCross σP σH M F - τ) + κp * autNorm Z wp (primalRes σP σH M) +
      κd * autNorm Z wd (dualRes σP σH F - single 0 0 τ₀) < 0

end

end SB

end

section -- Final.Dom





/-! The verifier's norms dominate the weights `target`. So stability in those weights, and `Certified`, bound `value`. -/

namespace SB.Dom
open Matrix Finset Gen Numerics

noncomputable section
variable {a b c d leg j k l m n p h y z : ℕ}

abbrev farWt (leg : ℕ) := far (dmR leg) (dmMark leg)

def port (d leg c : ℕ) : ℝ := farWt leg (dmWin leg) c (dmConst d leg (cnt c))

/-- The weight for the residual `d`, if the leg `d` has the code `p` and the other has `h`. -/
def target (d p h : ℕ) : ℝ := if cnt p = cnt h then
  |dmG d (p % 3 ^ dmWin d) (h % 3 ^ dmWin (1 - d)) (cnt (p / 3 ^ dmWin d)) (cnt (h / 3 ^ dmWin (1 - d)))| *
    port d (1 - d) (h / 3 ^ dmWin (1 - d)) * (port d d (p / 3 ^ dmWin d))⁻¹ else 0

def aut (d leg j : ℕ) : ℕ → ℕ → ℕ → ℝ
  | 0, _, z => if z = 0 then 1 else 0
  | n + 1, c, z => ∑ y ∈ range nmZ, nmW d leg j (cnt c) (cnt (c / 3)) z y * aut d leg (j + 1) n (c / 3) y

theorem legAut_eq (p q : Fk n) : legAut nmZ (nmW d leg) j p q z = aut d leg j n (code p q) z := by
  induction n generalizing j z with
  --> p q : Fk 0  ⊢ legAut nmZ (nmW d leg) j p q z = aut d leg j 0 (code p q) z
  | zero => rfl
  | succ n ih =>
    --> ih : ∀ {j z : ℕ} (p q : Fk n), legAut nmZ (nmW d leg) j p q z = aut d leg j n (code p q) z
    --> p q : Fk (n + 1)  ⊢ legAut nmZ (nmW d leg) j p q z = aut d leg j (n + 1) (code p q) z
    have : code p q / 3 = code p.tail q.tail := by have := hd_lt p q; rw [code]; /-> this : hd p + hd q < 3  ⊢ (3 * code p.tail q.tail + (hd p + hd q)) / 3 = code p.tail q.tail -/ omega
    simp only [legAut, aut, ih, this, cnt_code]

theorem dmCnt_eq (c) : dmCnt c = cnt c := by fun_induction dmCnt c; simp; rw [cnt_eq]; /-> h✝ : ¬x✝ = 0;  ih1✝ : dmCnt (x✝ / 3) = cnt (x✝ / 3)  ⊢ dmCnt (x✝ / 3) + x✝ % 3 = cnt (x✝ / 3) + x✝ % 3 -/ omega

theorem pot_nonneg {x : ℝ} (hx : 0 ≤ x) : 0 ≤ dmPot d leg j k z 1 + x * dmPot d leg j k z 0 := by
  unfold dmPot; /-> ⊢ 0 ≤ |dmGuess d leg ((nmSize leg + 2 - j) * nmZ) k z 1| + x * |dmGuess d leg ((nmSize leg + 2 - j) * nmZ) k z 0| -/ positivity

theorem farWt_cons (e x) : farWt leg j (3 * e + c % 3) (x + dmShift d leg (cnt c)) =
    dmR leg j ^ (c % 3) * farWt leg (j + 1) e (x + dmAdd d leg j (cnt (c / 3)) (c % 3) + dmShift d leg (cnt (c / 3))) :=
  (far_cons (by omega)).trans (by rw [dmAdd, ← cnt_eq]; congr 2; /-> ⊢ x + dmShift d leg (cnt c) + ↑(c % 3) * dmMark leg j = x + (↑(c % 3) * dmMark leg j + dmShift d leg (cnt c) - dmShift d leg (cnt (c / 3))) + dmShift d leg (cnt (c / 3)) -/ ring)

theorem dmC_nonneg (d) : 0 ≤ dmC d := abs_nonneg _

structure Hyp : Prop where
  facts : Final.DomNum.Facts
  far : Final.LegNum.Facts

variable (H : Hyp)
include H

theorem Hyp.legs (hl : leg < 2) : IsLeg (sites leg) (nmSize leg) := (isFar H.far hl).1

theorem Hyp.tail (hl : leg < 2) (j) (hj : nmSize leg < j) :
    dmR leg j = 1 ∧ 0 < dmMark leg j - 1 ∧ dmTail leg * dmMark leg j ≤ (dmTail leg - 1) * dmMark leg (j + 1) := by
  have w := (H.far.1 leg hl).1
  --> w : lgWin leg < nmSize leg
  refine ⟨by rw [dmR, nmA, if_neg (by omega)]; simp, sub_pos.2 ?_, ?_⟩
  --> ⊢ 1 < dmMark leg j
  · rw [dmMark, show j + leg - 1 = j + leg - 2 + 1 by omega, mark_succ (by omega)]
    --> ⊢ 1 < lgMark leg (j + leg - 2) * lgRatio leg (min (j + leg - 2) (nmSize leg))
    exact one_lt_mul (one_le_mark H.far hl _) (gap H.far hl (by omega)).1
  --> ⊢ dmTail leg * dmMark leg j ≤ (dmTail leg - 1) * dmMark leg (j + 1)
  have := sub_pos.2 (gap H.far hl w.le).1
  --> this : 0 < lgRatio leg (min (nmSize leg) (nmSize leg)) - 1
  rw [min_self] at this
  --> this : 0 < lgRatio leg (nmSize leg) - 1
  rw [dmMark, dmMark, dmTail, show j + 1 + leg - 1 = j + leg - 1 + 1 by omega, mark_succ (by omega),
    min_eq_right (by omega)]
  --> ⊢ lgRatio leg (nmSize leg) / (lgRatio leg (nmSize leg) - 1) * lgMark leg (j + leg - 1) ≤ (lgRatio leg (nmSize leg) / (lgRatio leg (nmSize leg) - 1) - 1) * (lgMark leg (j + leg - 1) * lgRatio leg (nmSize leg))
  exact le_of_eq (by field)

theorem Hyp.pos (hl : leg < 2) (j) : 0 < dmR leg j ∧ 1 ≤ dmMark leg j :=
  ⟨mul_pos two_pos ((H.legs hl).pos _).1, one_le_mark H.far hl _⟩

section
variable (hd : d < 2) (hl : leg < 2)
include hd hl

theorem nmW_nonneg (hj : j < nmSize leg + 2) (hz : z < nmZ) (hy : y ∈ range nmZ) : 0 ≤ nmW d leg j k l z y :=
  iteInduction (motive := (0 ≤ ·))
    (fun _ => H.facts.1 d hd leg hl j hj z hz y (mem_range.1 hy) _ (by omega) _ (by omega)) fun _ => le_rfl

theorem dmAdd_nonneg (j l t) : 0 ≤ dmAdd d leg j l t := by
  have := (H.facts.2.2.2.2.2.1 d hd leg hl).1
  --> this : -1 < dmLeast d leg
  have w := (H.pos hl j).2
  --> w : 1 ≤ dmMark leg j
  obtain _ | t := t <;> simp [dmAdd, dmShift]
  --> ⊢ (if l = 0 then 0 else dmLeast d leg) ≤ (↑t + 1) * dmMark leg j + dmLeast d leg
  split_ifs <;> linarith [mul_nonneg t.cast_nonneg (zero_le_one.trans w)]

theorem ext_far (hc : c < 3 ^ (n + 1)) {x : ℝ} (hx : dmShift d leg (cnt c) ≤ x) (a j) :
    0 ≤ ext a n (fun e => (farWt leg j e x)⁻¹) c :=
  have := (H.facts.2.2.2.2.2.1 d hd leg hl).1
  ext_nonneg hc fun _ _ => inv_nonneg.2 (far_nonneg (H.pos hl) (by grind [dmShift]))

theorem aut_nonneg (hj : j + n ≤ nmSize leg + 2) (hz : z < nmZ) : 0 ≤ aut d leg j n c z := by
  induction n generalizing j c z with rw [aut]
  --> hj : j + 0 ≤ nmSize leg + 2  ⊢ 0 ≤ if z = 0 then 1 else 0
  | zero => positivity
  | succ n ih =>
    --> ih : ∀ {c j z : ℕ}, j + n ≤ nmSize leg + 2 → z < nmZ → 0 ≤ aut d leg j n c z
    --> hj : j + (n + 1) ≤ nmSize leg + 2
    --> ⊢ 0 ≤ ∑ y ∈ range nmZ, nmW d leg j (cnt c) (cnt (c / 3)) z y * aut d leg (j + 1) n (c / 3) y
    exact sum_nonneg fun y hy => mul_nonneg (nmW_nonneg H hd hl (by omega) hz hy) (ih (by omega) (mem_range.1 hy))

theorem run_le (hj : j + n + m ≤ nmSize leg + 2) (hz : z < nmZ) : 0 ≤ dmRun d leg j n (c % 3 ^ n) (cnt c) z y ∧
    dmRun d leg j n (c % 3 ^ n) (cnt c) z y * aut d leg (j + n) m (c / 3 ^ n) y ≤ aut d leg j (m + n) c z := by
  induction n generalizing j c z with rw [dmRun]
  --> hj : j + 0 + m ≤ nmSize leg + 2  ⊢ (long)
  | zero => obtain rfl | e := eq_or_ne z y <;> simp [aut_nonneg H hd hl (j := j) hj hz, *]
  | succ n ih =>
    --> ih : ∀ {c j z : ℕ}, j + n + m ≤ nmSize leg + 2 → z < nmZ → 0 ≤ dmRun d leg j n (c % 3 ^ n) (cnt c) z y ∧ dmRun d leg j n (c % 3 ^ n) (cnt c) z y * aut d leg (j + n) m (c / 3 ^ n) y ≤ aut d leg j (m + n) c z
    --> hj : j + (n + 1) + m ≤ nmSize leg + 2  ⊢ (long)
    have e : cnt c - c % 3 = cnt (c / 3) := Nat.sub_eq_of_eq_add (cnt_eq c)
    have f (x y : ℝ) : (if x = 0 then 0 else x * y) = x * y := by simp +contextual
    have ih {x} (hx : x ∈ range nmZ) := @ih (c / 3) (j + 1) x (by omega) (mem_range.1 hx)
    --> ih : ∀ {x : ℕ}, x ∈ range nmZ → 0 ≤ dmRun d leg (j + 1) n (c / 3 % 3 ^ n) (cnt (c / 3)) x y ∧ dmRun d leg (j + 1) n (c / 3 % 3 ^ n) (cnt (c / 3)) x y * aut d leg (j + 1 + n) m (c / 3 / 3 ^ n) y ≤ aut d leg (j + 1) (m + n) (c / 3) x
    --> ⊢ (long)
    have w {x} (hx : x ∈ range nmZ) := nmW_nonneg (j := j) (k := cnt c) (l := cnt (c / 3)) H hd hl (by omega) hz hx
    --> w : ∀ {x : ℕ}, x ∈ range nmZ → 0 ≤ nmW d leg j (cnt c) (cnt (c / 3)) z x  ⊢ (long)
    simp only [n.succ_ne_zero, if_false, f, pow_succ', Nat.mod_mul_right_mod, Nat.mod_mul_right_div_self, e,
      ← add_assoc, aut, sum_mul, mul_assoc, ← Nat.div_div_eq_div_mul, add_right_comm j n]
    --> ⊢ 0 ≤ ∑ x ∈ range nmZ, nmW d leg j (cnt c) (cnt (c / 3)) z x * dmRun d leg (j + 1) (n + 1 - 1) (c / 3 % 3 ^ n) (cnt (c / 3)) x y ∧ ∑ x ∈ range nmZ, nmW d leg j (cnt c) (cnt (c / 3)) z x * (dmRun d leg (j + 1) (n + 1 - 1) (c / 3 % 3 ^ n) (cnt (c / 3)) x y * aut d leg (j + 1 + n) m (c / 3 / 3 ^ n) y) ≤ ∑ y ∈ range nmZ, nmW d leg j (cnt c) (cnt (c / 3)) z y * aut d leg (j + 1) (m.add n) (c / 3) y
    exact ⟨sum_nonneg fun x hx => mul_nonneg (w hx) (ih hx).1,
      sum_le_sum fun x hx => mul_le_mul_of_nonneg_left (ih hx).2 (w hx)⟩

theorem next (hj : j + (n + 1) = nmSize leg + 2) (hw : dmWin leg ≤ j) (hc : c < 3 ^ (n + 1)) (hy : y < nmZ)
    (live : dmLive d leg (j + 1) (cnt (c / 3)) y ≠ 0) :
    let z := dmNext d leg j (cnt (c / 3)) (c % 3) y
    let f := nmW d leg j (cnt c) (cnt (c / 3)) z y
    z < nmZ ∧ dmLive d leg j (cnt c) z ≠ 0 ∧ f * aut d leg (j + 1) n (c / 3) y ≤ aut d leg j (n + 1) c z ∧ 0 < f ∧
      0 ≤ dmSlack d leg j (cnt (c / 3)) (c % 3) y 0 ∧ 0 ≤ dmSlack d leg j (cnt (c / 3)) (c % 3) y 1 := by
  have := @cnt_lt (c / 3) n (by omega)
  --> this : cnt (c / 3) < 2 * n + 1
  have := ((H.facts.2.2.1 d hd leg hl j (by omega) _ (by omega) y hy (c % 3) (by omega)).resolve_left
    hw.not_gt).resolve_left live
  --> this : dmNext d leg j (cnt (c / 3)) (c % 3) y < nmZ ∧ dmLive d leg j (cnt (c / 3) + c % 3) (dmNext d leg j (cnt (c / 3)) (c % 3) y) ≠ 0 ∧ 0 < nmW d leg j (cnt (c / 3) + c % 3) (cnt (c / 3)) (dmNext d leg j (cnt (c / 3)) (c % 3) y) y ∧ 0 ≤ dmSlack d leg j (cnt (c / 3)) (c % 3) y 0 ∧ 0 ≤ dmSlack d leg j (cnt (c / 3)) (c % 3) y 1
  rw [← cnt_eq] at this
  --> this : … ∧ dmLive d leg j (cnt c) … ≠ 0 ∧ 0 < nmW d leg j (cnt c) (cnt (c / 3)) … y ∧ …
  exact ⟨this.1, this.2.1, single_le_sum (f := fun y => nmW _ _ _ _ _ _ y * _) (fun x hx => mul_nonneg
    (nmW_nonneg H hd hl (by omega) this.1 hx) (aut_nonneg H hd hl (by omega) (mem_range.1 hx))) (mem_range.2 hy), this.2.2⟩

theorem grow (ne : leg ≠ d) (hj : j + n = nmSize leg + 2) (hw : dmWin leg ≤ j) (hc : c < 3 ^ n) :
    ∃ z < nmZ, dmLive d leg j (cnt c) z ≠ 0 ∧ ∀ x ≥ 0,
      farWt leg j c (x + dmShift d leg (cnt c)) ≤ (dmPot d leg j (cnt c) z 1 + x * dmPot d leg j (cnt c) z 0) * aut d leg j n c z := by
  induction n generalizing j c with
  --> hj : j + 0 = nmSize leg + 2;  hc : c < 3 ^ 0
  --> ⊢ ∃ z < nmZ, dmLive d leg j (cnt c) z ≠ 0 ∧ ∀ x ≥ 0, … ≤ … * aut d leg j 0 c z
  | zero => exact ⟨0, by simp at hj hc; /-> hj : j = nmSize leg + 2;  hc : c = 0  ⊢ 0 < nmZ ∧ dmLive d leg j (cnt c) 0 ≠ 0 ∧ ∀ x ≥ 0, … ≤ (dmPot d leg j (cnt c) 0 1 + x * dmPot d leg j (cnt c) 0 0) * aut d leg j 0 c 0 -/ simp [hj, hc, aut, dmShift, H.facts.2.1 d hd leg hl]⟩
  | succ n ih =>
    --> ih : ∀ {c j : ℕ}, j + n = nmSize leg + 2 → dmWin leg ≤ j → c < 3 ^ n → ∃ z < nmZ, dmLive d leg j (cnt c) z ≠ 0 ∧ ∀ x ≥ 0, farWt leg j c (x + dmShift d leg (cnt c)) ≤ (dmPot d leg j (cnt c) z 1 + x * dmPot d leg j (cnt c) z 0) * aut d leg j n c z
    --> hj : j + (n + 1) = nmSize leg + 2;  hc : c < 3 ^ (n + 1)
    --> ⊢ ∃ z < nmZ, dmLive d leg j (cnt c) z ≠ 0 ∧ ∀ x ≥ 0, … ≤ … * aut d leg j (n + 1) c z
    obtain ⟨y, hy, live, ih⟩ := @ih (c / 3) (j + 1) (by omega) (by omega) (by omega)
    --> y : ℕ;  hy : y < nmZ;  live : dmLive d leg (j + 1) (cnt (c / 3)) y ≠ 0
    --> ih : ∀ x ≥ 0, farWt leg (j + 1) (c / 3) (x + dmShift d leg (cnt (c / 3))) ≤ (dmPot d leg (j + 1) (cnt (c / 3)) y 1 + x * dmPot d leg (j + 1) (cnt (c / 3)) y 0) * aut d leg (j + 1) n (c / 3) y
    obtain ⟨hz, live, le, f, s0, s1⟩ := next H hd hl hj hw hc hy live
    --> hz : dmNext d leg j (cnt (c / 3)) (c % 3) y < nmZ
    --> live : dmLive d leg j (cnt c) (dmNext d leg j (cnt (c / 3)) (c % 3) y) ≠ 0
    --> le : nmW d leg j (cnt c) (cnt (c / 3)) (dmNext d leg j (cnt (c / 3)) (c % 3) y) y * aut d leg (j + 1) n (c / 3) y ≤ aut d leg j (n + 1) c (dmNext d leg j (cnt (c / 3)) (c % 3) y)
    --> f : 0 < nmW d leg j (cnt c) (cnt (c / 3)) (dmNext d leg j (cnt (c / 3)) (c % 3) y) y
    --> s0 : 0 ≤ dmSlack d leg j (cnt (c / 3)) (c % 3) y 0
    --> s1 : 0 ≤ dmSlack d leg j (cnt (c / 3)) (c % 3) y 1
    refine ⟨_, hz, live, fun x hx => ?_⟩
    --> x : ℝ;  hx : x ≥ 0
    --> ⊢ … ≤ (dmPot d leg j (cnt c) (dmNext d leg j (cnt (c / 3)) (c % 3) y) 1 + x * dmPot d leg j (cnt c) (dmNext d leg j (cnt (c / 3)) (c % 3) y) 0) * aut d leg j (n + 1) c (dmNext d leg j (cnt (c / 3)) (c % 3) y)
    obtain ⟨_, _⟩ := H.pos hl j
    --> left✝ : 0 < dmR leg j;  right✝ : 1 ≤ dmMark leg j
    have := aut_nonneg (j := j + 1) (n := n) (c := c / 3) H hd hl (by omega) hy
    --> this : 0 ≤ aut d leg (j + 1) n (c / 3) y
    simp only [dmSlack, dmStep, ne, ne_eq, not_false_iff, ↓reduceIte, one_ne_zero, one_mul, sub_nonneg,
      ← cnt_eq, div_le_iff₀ f] at s0 s1
    --> s0 : dmR leg j ^ (c % 3) * dmPot d leg (j + 1) (cnt (c / 3)) y 0 ≤ dmPot d leg j (cnt c) (dmNext d leg j (cnt (c / 3)) (c % 3) y) 0 * nmW d leg j (cnt c) (cnt (c / 3)) (dmNext d leg j (cnt (c / 3)) (c % 3) y) y
    --> s1 : dmR leg j ^ (c % 3) * (dmPot d leg (j + 1) (cnt (c / 3)) y 1 + dmAdd d leg j (cnt (c / 3)) (c % 3) * dmPot d leg (j + 1) (cnt (c / 3)) y 0) ≤ dmPot d leg j (cnt c) (dmNext d leg j (cnt (c / 3)) (c % 3) y) 1 * nmW d leg j (cnt c) (cnt (c / 3)) (dmNext d leg j (cnt (c / 3)) (c % 3) y) y
    nth_rw 1 [← c.div_add_mod 3]
    --> ⊢ farWt leg j (3 * (c / 3) + c % 3) (x + dmShift d leg (cnt c)) ≤ …
    refine (farWt_cons ..).trans_le <| (mul_le_mul_of_nonneg_left (ih _ (add_nonneg hx (dmAdd_nonneg H hd hl ..)))
      (by positivity)).trans <| le_trans ?_ (mul_le_mul_of_nonneg_left le (pot_nonneg hx))
    --> ⊢ dmR leg j ^ (c % 3) * ((dmPot d leg (j + 1) (cnt (c / 3)) y 1 + (x + dmAdd d leg j (cnt (c / 3)) (c % 3)) * dmPot d leg (j + 1) (cnt (c / 3)) y 0) * aut d leg (j + 1) n (c / 3) y) ≤ … * (nmW d leg j (cnt c) (cnt (c / 3)) … y * aut d leg (j + 1) n (c / 3) y)
    linear_combination aut d leg (j + 1) n (c / 3) y * (s1 + x * s0)

theorem decay (eq : leg = d) (hj : j + n = nmSize leg + 1) (hw : dmWin leg ≤ j) (hc : c < 3 ^ (n + 1)) (a) :
    ∃ z < nmZ, dmLive d leg j (cnt c) z ≠ 0 ∧ ∀ x ≥ 0, (dmPot d leg j (cnt c) z 1 + x * dmPot d leg j (cnt c) z 0) *
      ext a n (fun e => (farWt leg j e (x + dmShift d leg (cnt c)))⁻¹) c ≤ aut d leg j (n + 1) c z := by
  induction n generalizing j c with obtain ⟨_, _⟩ := H.pos hl j
  | zero =>
    --> hj : j + 0 = nmSize leg + 1;  hc : c < 3 ^ (0 + 1);  left✝ : 0 < dmR leg j;  right✝ : 1 ≤ dmMark leg j
    --> ⊢ ∃ z < nmZ, dmLive d leg j (cnt c) z ≠ 0 ∧ ∀ x ≥ 0, … * ext a 0 … c ≤ aut d leg j (0 + 1) c z
    obtain rfl : j = _ := hj
    --> hw : dmWin leg ≤ nmSize leg + 1;  left✝ : 0 < dmR leg (nmSize leg + 1)
    --> right✝ : 1 ≤ dmMark leg (nmSize leg + 1)
    --> ⊢ ∃ z < nmZ, dmLive d leg (nmSize leg + 1) (cnt c) z ≠ 0 ∧ ∀ x ≥ 0, (dmPot d leg (nmSize leg + 1) (cnt c) z 1 + x * dmPot d leg (nmSize leg + 1) (cnt c) z 0) * ext a 0 (fun e => (farWt leg (nmSize leg + 1) e (x + dmShift d leg (cnt c)))⁻¹) c ≤ aut d leg (nmSize leg + 1) (0 + 1) c z
    obtain ⟨hy, -, h1, live, e0, e1⟩ := H.facts.2.1 d hd leg hl
    --> hy : 0 < nmZ;  h1 : 1 ≤ dmTail leg;  live : dmLive d leg (nmSize leg + 2) 0 0 ≠ 0
    --> e0 : dmPot d leg (nmSize leg + 2) 0 0 0 = 1;  e1 : dmPot d leg (nmSize leg + 2) 0 0 1 = 0
    obtain ⟨hz, live, le, f, s0, s1⟩ := next (j := nmSize leg + 1) H hd hl (by omega) hw hc hy
      (by rwa [Nat.div_eq_of_lt (by omega), cnt_zero])
    --> hz : dmNext d leg (nmSize leg + 1) (cnt (c / 3)) (c % 3) 0 < nmZ
    --> live : dmLive d leg (nmSize leg + 1) (cnt c) (dmNext d leg (nmSize leg + 1) (cnt (c / 3)) (c % 3) 0) ≠ 0
    --> le : nmW d leg (nmSize leg + 1) (cnt c) (cnt (c / 3)) (dmNext d leg (nmSize leg + 1) (cnt (c / 3)) (c % 3) 0) 0 * aut d leg (nmSize leg + 1 + 1) 0 (c / 3) 0 ≤ aut d leg (nmSize leg + 1) (0 + 1) c (dmNext d leg (nmSize leg + 1) (cnt (c / 3)) (c % 3) 0)
    --> f : 0 < nmW d leg (nmSize leg + 1) (cnt c) (cnt (c / 3)) (dmNext d leg (nmSize leg + 1) (cnt (c / 3)) (c % 3) 0) 0
    --> s0 : 0 ≤ dmSlack d leg (nmSize leg + 1) (cnt (c / 3)) (c % 3) 0 0
    --> s1 : 0 ≤ dmSlack d leg (nmSize leg + 1) (cnt (c / 3)) (c % 3) 0 1
    refine ⟨_, hz, live, fun x hx => le_trans ?_ le⟩
    --> x : ℝ;  hx : x ≥ 0
    --> ⊢ (dmPot d leg (nmSize leg + 1) (cnt c) (dmNext d leg (nmSize leg + 1) (cnt (c / 3)) (c % 3) 0) 1 + x * dmPot d leg (nmSize leg + 1) (cnt c) (dmNext d leg (nmSize leg + 1) (cnt (c / 3)) (c % 3) 0) 0) * … ≤ nmW d leg (nmSize leg + 1) (cnt c) (cnt (c / 3)) (dmNext d leg (nmSize leg + 1) (cnt (c / 3)) (c % 3) 0) 0 * aut d leg (nmSize leg + 1 + 1) 0 (c / 3) 0
    have := (H.facts.2.2.2.2.2.1 d hd leg hl).1
    --> this : -1 < dmLeast d leg
    have t := tail_le (a := a) (j := _ + 1) (x := x + dmLeast d leg) h1 (H.tail hl) (by linarith)
    --> t : ext a 0 (fun e => (far (dmR leg) (dmMark leg) (nmSize leg + 1) e (x + dmLeast d leg))⁻¹) 1 ≤ dmTail leg / (dmMark leg (nmSize leg + 1) - 1) ∧ ext a 0 (fun e => (far (dmR leg) (dmMark leg) (nmSize leg + 1) e (x + dmLeast d leg))⁻¹) 2 ≤ 2 * dmTail leg ^ 2 / (dmMark leg (nmSize leg + 1) - 1)
    have := (H.tail hl _ (lt_add_one _)).2.1
    --> this : 0 < dmMark leg (nmSize leg + 1) - 1
    have P := @pot_nonneg d leg (nmSize leg + 1) c (dmNext d leg (nmSize leg + 1) 0 c 0) _ hx
    --> P : 0 ≤ dmPot d leg (nmSize leg + 1) c (dmNext d leg (nmSize leg + 1) 0 c 0) 1 + x * dmPot d leg (nmSize leg + 1) c (dmNext d leg (nmSize leg + 1) 0 c 0) 0
    subst eq
    --> hd : leg < 2;  live✝ : dmLive leg leg (nmSize leg + 2) 0 0 ≠ 0
    --> e0 : dmPot leg leg (nmSize leg + 2) 0 0 0 = 1;  e1 : dmPot leg leg (nmSize leg + 2) 0 0 1 = 0
    --> hz : dmNext leg leg (nmSize leg + 1) (cnt (c / 3)) (c % 3) 0 < nmZ
    --> live : dmLive leg leg (nmSize leg + 1) (cnt c) (dmNext leg leg (nmSize leg + 1) (cnt (c / 3)) (c % 3) 0) ≠ 0
    --> le : nmW leg leg (nmSize leg + 1) (cnt c) (cnt (c / 3)) (dmNext leg leg (nmSize leg + 1) (cnt (c / 3)) (c % 3) 0) 0 * aut leg leg (nmSize leg + 1 + 1) 0 (c / 3) 0 ≤ aut leg leg (nmSize leg + 1) (0 + 1) c (dmNext leg leg (nmSize leg + 1) (cnt (c / 3)) (c % 3) 0)
    --> f : 0 < nmW leg leg (nmSize leg + 1) (cnt c) (cnt (c / 3)) (dmNext leg leg (nmSize leg + 1) (cnt (c / 3)) (c % 3) 0) 0
    --> s0 : 0 ≤ dmSlack leg leg (nmSize leg + 1) (cnt (c / 3)) (c % 3) 0 0
    --> s1 : 0 ≤ dmSlack leg leg (nmSize leg + 1) (cnt (c / 3)) (c % 3) 0 1;  this : -1 < dmLeast leg leg
    --> t : ext a 0 (fun e => (far (dmR leg) (dmMark leg) (nmSize leg + 1) e (x + dmLeast leg leg))⁻¹) 1 ≤ … ∧ ext a 0 (fun e => (far (dmR leg) (dmMark leg) (nmSize leg + 1) e (x + dmLeast leg leg))⁻¹) 2 ≤ …
    --> P : 0 ≤ dmPot leg leg (nmSize leg + 1) c (dmNext leg leg (nmSize leg + 1) 0 c 0) 1 + x * dmPot leg leg (nmSize leg + 1) c (dmNext leg leg (nmSize leg + 1) 0 c 0) 0
    --> ⊢ (long)
    obtain rfl | rfl | rfl : c = 0 ∨ c = 1 ∨ c = 2 := by omega
    all_goals simp [dmSlack, dmStep, dmAdd, dmShift, aut, cnt, add_assoc, e0, e1] at s0 s1 ⊢
    --> s0 : dmPot leg leg (nmSize leg + 1) 0 (dmNext leg leg (nmSize leg + 1) 0 0 0) 0 ≤ nmW leg leg (nmSize leg + 1) 0 0 (dmNext leg leg (nmSize leg + 1) 0 0 0) 0
    --> s1 : dmPot leg leg (nmSize leg + 1) 0 (dmNext leg leg (nmSize leg + 1) 0 0 0) 1 ≤ 0
    --> ⊢ (dmPot leg leg (nmSize leg + 1) 0 (dmNext leg leg (nmSize leg + 1) 0 0 0) 1 + x * dmPot leg leg (nmSize leg + 1) 0 (dmNext leg leg (nmSize leg + 1) 0 0 0) 0) * x⁻¹ ≤ nmW leg leg (nmSize leg + 1) 0 0 (dmNext leg leg (nmSize leg + 1) 0 0 0) 0
    · exact mul_inv_le_of_le_mul₀ hx (by simpa using f.le) (by linear_combination s1 + x * s0)
    --> hc : 1 < 3 ^ (0 + 1);  hz : dmNext leg leg (nmSize leg + 1) (cnt (1 / 3)) (1 % 3) 0 < nmZ
    --> live : dmLive leg leg (nmSize leg + 1) (cnt 1) (dmNext leg leg (nmSize leg + 1) (cnt (1 / 3)) (1 % 3) 0) ≠ 0
    --> le : nmW leg leg (nmSize leg + 1) (cnt 1) (cnt (1 / 3)) (dmNext leg leg (nmSize leg + 1) (cnt (1 / 3)) (1 % 3) 0) 0 * aut leg leg (nmSize leg + 1 + 1) 0 (1 / 3) 0 ≤ aut leg leg (nmSize leg + 1) (0 + 1) 1 (dmNext leg leg (nmSize leg + 1) (cnt (1 / 3)) (1 % 3) 0)
    --> f : 0 < nmW leg leg (nmSize leg + 1) (cnt 1) (cnt (1 / 3)) (dmNext leg leg (nmSize leg + 1) (cnt (1 / 3)) (1 % 3) 0) 0
    --> P : 0 ≤ dmPot leg leg (nmSize leg + 1) 1 (dmNext leg leg (nmSize leg + 1) 0 1 0) 1 + x * dmPot leg leg (nmSize leg + 1) 1 (dmNext leg leg (nmSize leg + 1) 0 1 0) 0
    --> s0 : dmPot leg leg (nmSize leg + 1) 1 (dmNext leg leg (nmSize leg + 1) 0 1 0) 0 ≤ 0
    --> s1 : dmPot leg leg (nmSize leg + 1) 1 (dmNext leg leg (nmSize leg + 1) 0 1 0) 1 ≤ nmW leg leg (nmSize leg + 1) 1 0 (dmNext leg leg (nmSize leg + 1) 0 1 0) 0 * (dmMark leg (nmSize leg + 1) - 1) / dmTail leg
    --> ⊢ (dmPot leg leg (nmSize leg + 1) 1 (dmNext leg leg (nmSize leg + 1) 0 1 0) 1 + x * dmPot leg leg (nmSize leg + 1) 1 (dmNext leg leg (nmSize leg + 1) 0 1 0) 0) * ext a 0 (fun e => (farWt leg (nmSize leg + 1) e (x + dmLeast leg leg))⁻¹) 1 ≤ nmW leg leg (nmSize leg + 1) 1 0 (dmNext leg leg (nmSize leg + 1) 0 1 0) 0
    all_goals
      first | grw [t.1] | grw [t.2]
      grw [s1, s0]
      exact le_of_eq (by field)
  | succ n ih =>
    --> ih : ∀ {c j : ℕ}, j + n = nmSize leg + 1 → dmWin leg ≤ j → c < 3 ^ (n + 1) → ∃ z < nmZ, dmLive d leg j (cnt c) z ≠ 0 ∧ ∀ x ≥ 0, (dmPot d leg j (cnt c) z 1 + x * dmPot d leg j (cnt c) z 0) * ext a n (fun e => (farWt leg j e (x + dmShift d leg (cnt c)))⁻¹) c ≤ aut d leg j (n + 1) c z
    --> hj : j + (n + 1) = nmSize leg + 1;  hc : c < 3 ^ (n + 1 + 1);  left✝ : 0 < dmR leg j
    --> right✝ : 1 ≤ dmMark leg j
    --> ⊢ ∃ z < nmZ, dmLive d leg j (cnt c) z ≠ 0 ∧ ∀ x ≥ 0, … * ext a (n + 1) … c ≤ aut d leg j (n + 1 + 1) c z
    obtain ⟨y, hy, live, ih⟩ := @ih (c / 3) (j + 1) (by omega) (by omega) (by omega)
    --> y : ℕ;  hy : y < nmZ;  live : dmLive d leg (j + 1) (cnt (c / 3)) y ≠ 0
    --> ih : ∀ x ≥ 0, (dmPot d leg (j + 1) (cnt (c / 3)) y 1 + x * dmPot d leg (j + 1) (cnt (c / 3)) y 0) * ext a n (fun e => (farWt leg (j + 1) e (x + dmShift d leg (cnt (c / 3))))⁻¹) (c / 3) ≤ aut d leg (j + 1) (n + 1) (c / 3) y
    obtain ⟨hz, live, le, f, s0, s1⟩ := next H hd hl (by omega) hw hc hy live
    --> hz : dmNext d leg j (cnt (c / 3)) (c % 3) y < nmZ
    --> live : dmLive d leg j (cnt c) (dmNext d leg j (cnt (c / 3)) (c % 3) y) ≠ 0
    --> le : nmW d leg j (cnt c) (cnt (c / 3)) (dmNext d leg j (cnt (c / 3)) (c % 3) y) y * aut d leg (j + 1) (n + 1) (c / 3) y ≤ aut d leg j (n + 1 + 1) c (dmNext d leg j (cnt (c / 3)) (c % 3) y)
    --> f : 0 < nmW d leg j (cnt c) (cnt (c / 3)) (dmNext d leg j (cnt (c / 3)) (c % 3) y) y
    --> s0 : 0 ≤ dmSlack d leg j (cnt (c / 3)) (c % 3) y 0
    --> s1 : 0 ≤ dmSlack d leg j (cnt (c / 3)) (c % 3) y 1
    refine ⟨_, hz, live, fun x hx => ?_⟩
    --> x : ℝ;  hx : x ≥ 0
    --> ⊢ (dmPot d leg j (cnt c) (dmNext d leg j (cnt (c / 3)) (c % 3) y) 1 + x * dmPot d leg j (cnt c) (dmNext d leg j (cnt (c / 3)) (c % 3) y) 0) * … ≤ aut d leg j (n + 1 + 1) c (dmNext d leg j (cnt (c / 3)) (c % 3) y)
    have hx' := add_nonneg hx (dmAdd_nonneg H hd hl j (cnt (c / 3)) (c % 3))
    --> hx' : 0 ≤ x + dmAdd d leg j (cnt (c / 3)) (c % 3)
    rw [ext]
    --> ⊢ … * ext a n (fun e => (farWt leg j (3 * e + c % 3) (x + dmShift d leg (cnt c)))⁻¹) (c / 3) ≤ …
    refine (mul_le_mul_of_nonneg_left (ext_le (m := n) (c := c / 3) (by omega) fun e _ =>
      ((congrArg Inv.inv (farWt_cons e x)).trans (mul_inv ..)).le) (pot_nonneg hx)).trans <|
      le_trans ?_ ((mul_le_mul_of_nonneg_left (ih _ hx') f.le).trans le)
    rw [← mul_assoc, ← mul_assoc]
    refine mul_le_mul_of_nonneg_right ((mul_inv_le_iff₀ (by positivity)).2 ?_)
      (ext_far H hd hl (by omega) (le_add_of_nonneg_left hx') ..)
    --> ⊢ … + … ≤ nmW d leg j (cnt c) (cnt (c / 3)) … y * (dmPot d leg (j + 1) (cnt (c / 3)) y 1 + (x + dmAdd d leg j (cnt (c / 3)) (c % 3)) * dmPot d leg (j + 1) (cnt (c / 3)) y 0) * dmR leg j ^ (c % 3)
    subst eq
    --> hd : leg < 2
    --> ih✝ : ∀ {c j : ℕ}, j + n = nmSize leg + 1 → dmWin leg ≤ j → c < 3 ^ (n + 1) → ∃ z < nmZ, dmLive leg leg j (cnt c) z ≠ 0 ∧ ∀ x ≥ 0, (dmPot leg leg j (cnt c) z 1 + x * dmPot leg leg j (cnt c) z 0) * ext a n (fun e => (farWt leg j e (x + dmShift leg leg (cnt c)))⁻¹) c ≤ aut leg leg j (n + 1) c z
    --> live✝ : dmLive leg leg (j + 1) (cnt (c / 3)) y ≠ 0
    --> ih : ∀ x ≥ 0, (dmPot leg leg (j + 1) (cnt (c / 3)) y 1 + x * dmPot leg leg (j + 1) (cnt (c / 3)) y 0) * ext a n (fun e => (farWt leg (j + 1) e (x + dmShift leg leg (cnt (c / 3))))⁻¹) (c / 3) ≤ aut leg leg (j + 1) (n + 1) (c / 3) y
    --> hz : dmNext leg leg j (cnt (c / 3)) (c % 3) y < nmZ
    --> live : dmLive leg leg j (cnt c) (dmNext leg leg j (cnt (c / 3)) (c % 3) y) ≠ 0
    --> le : nmW leg leg j (cnt c) (cnt (c / 3)) (dmNext leg leg j (cnt (c / 3)) (c % 3) y) y * aut leg leg (j + 1) (n + 1) (c / 3) y ≤ aut leg leg j (n + 1 + 1) c (dmNext leg leg j (cnt (c / 3)) (c % 3) y)
    --> f : 0 < nmW leg leg j (cnt c) (cnt (c / 3)) (dmNext leg leg j (cnt (c / 3)) (c % 3) y) y
    --> s0 : 0 ≤ dmSlack leg leg j (cnt (c / 3)) (c % 3) y 0
    --> s1 : 0 ≤ dmSlack leg leg j (cnt (c / 3)) (c % 3) y 1
    --> hx' : 0 ≤ x + dmAdd leg leg j (cnt (c / 3)) (c % 3)
    --> ⊢ dmPot leg leg j (cnt c) (dmNext leg leg j (cnt (c / 3)) (c % 3) y) 1 + x * dmPot leg leg j (cnt c) (dmNext leg leg j (cnt (c / 3)) (c % 3) y) 0 ≤ nmW leg leg j (cnt c) (cnt (c / 3)) (dmNext leg leg j (cnt (c / 3)) (c % 3) y) y * (dmPot leg leg (j + 1) (cnt (c / 3)) y 1 + (x + dmAdd leg leg j (cnt (c / 3)) (c % 3)) * dmPot leg leg (j + 1) (cnt (c / 3)) y 0) * dmR leg j ^ (c % 3)
    simp [dmSlack, dmStep, ← cnt_eq, show j ≤ nmSize leg by omega] at s0 s1
    --> s0 : dmPot leg leg j (cnt c) (dmNext leg leg j (cnt (c / 3)) (c % 3) y) 0 ≤ dmR leg j ^ (c % 3) * dmPot leg leg (j + 1) (cnt (c / 3)) y 0 * nmW leg leg j (cnt c) (cnt (c / 3)) (dmNext leg leg j (cnt (c / 3)) (c % 3) y) y
    --> s1 : dmPot leg leg j (cnt c) (dmNext leg leg j (cnt (c / 3)) (c % 3) y) 1 ≤ dmR leg j ^ (c % 3) * (dmPot leg leg (j + 1) (cnt (c / 3)) y 1 + dmAdd leg leg j (cnt (c / 3)) (c % 3) * dmPot leg leg (j + 1) (cnt (c / 3)) y 0) * nmW leg leg j (cnt c) (cnt (c / 3)) (dmNext leg leg j (cnt (c / 3)) (c % 3) y) y
    linear_combination s1 + x * s0

end

theorem target_le (hd : d < 2) (hp : p < 3 ^ (nmSize d + 2)) (hh : h < 3 ^ (nmSize (1 - d) + 2)) (a) :
    ext a (nmSize d + 1) (target d · h) p ≤
      dmC d * ∑ z ∈ range nmZ, aut d d 0 (nmSize d + 2) p z * aut d (1 - d) 0 (nmSize (1 - d) + 2) h z := by
  have hl : 1 - d < 2 := by omega
  obtain ⟨m, hm⟩ := Nat.le.dest (H.facts.2.1 d hd d hd).2.1.step
  --> m : ℕ;  hm : dmWin d + m = (nmSize d).succ
  obtain ⟨n, hn⟩ := Nat.le.dest (H.facts.2.1 d hd _ hl).2.1.step.step
  --> n : ℕ;  hn : dmWin (1 - d) + n = (nmSize (1 - d)).succ.succ
  have lp : p / 3 ^ dmWin d < 3 ^ (m + 1) := Nat.div_lt_of_lt_mul (by rwa [← pow_add, ← add_assoc, hm])
  obtain ⟨x, hx, lx, D⟩ := decay H hd hd rfl hm le_rfl lp a
  --> x : ℕ;  hx : x < nmZ;  lx : dmLive d d (dmWin d) (cnt (p / 3 ^ dmWin d)) x ≠ 0
  --> D : ∀ x_1 ≥ 0, (dmPot d d (dmWin d) (cnt (p / 3 ^ dmWin d)) x 1 + x_1 * dmPot d d (dmWin d) (cnt (p / 3 ^ dmWin d)) x 0) * ext a m (fun e => (farWt d (dmWin d) e (x_1 + dmShift d d (cnt (p / 3 ^ dmWin d))))⁻¹) (p / 3 ^ dmWin d) ≤ aut d d (dmWin d) (m + 1) (p / 3 ^ dmWin d) x
  obtain ⟨y, hy, ly, G⟩ := grow (c := h / 3 ^ dmWin (1 - d)) H hd hl (by omega) hn le_rfl
    (Nat.div_lt_of_lt_mul (by rwa [← pow_add, hn]))
  --> y : ℕ;  hy : y < nmZ;  ly : dmLive d (1 - d) (dmWin (1 - d)) (cnt (h / 3 ^ dmWin (1 - d))) y ≠ 0
  --> G : ∀ x ≥ 0, farWt (1 - d) (dmWin (1 - d)) (h / 3 ^ dmWin (1 - d)) (x + dmShift d (1 - d) (cnt (h / 3 ^ dmWin (1 - d)))) ≤ (dmPot d (1 - d) (dmWin (1 - d)) (cnt (h / 3 ^ dmWin (1 - d))) y 1 + x * dmPot d (1 - d) (dmWin (1 - d)) (cnt (h / 3 ^ dmWin (1 - d))) y 0) * aut d (1 - d) (dmWin (1 - d)) n (h / 3 ^ dmWin (1 - d)) y
  have V := aut_nonneg (c := h / 3 ^ dmWin (1 - d)) H hd hl hn.le hy
  --> V : 0 ≤ aut d (1 - d) (dmWin (1 - d)) n (h / 3 ^ dmWin (1 - d)) y
  have rp {z} (hz : z ∈ range nmZ) := @run_le p d d 0 (m + 1) (dmWin d) x z H hd hd (by omega) (mem_range.1 hz)
  --> rp : ∀ {z : ℕ}, z ∈ range nmZ → 0 ≤ dmRun d d 0 (dmWin d) (p % 3 ^ dmWin d) (cnt p) z x ∧ dmRun d d 0 (dmWin d) (p % 3 ^ dmWin d) (cnt p) z x * aut d d (0 + dmWin d) (m + 1) (p / 3 ^ dmWin d) x ≤ aut d d 0 (m + 1 + dmWin d) p z
  have rh {z} (hz : z ∈ range nmZ) := @run_le h d _ 0 n (dmWin (1 - d)) y z H hd hl (by omega) (mem_range.1 hz)
  --> rh : ∀ {z : ℕ}, z ∈ range nmZ → 0 ≤ dmRun d (1 - d) 0 (dmWin (1 - d)) (h % 3 ^ dmWin (1 - d)) (cnt h) z y ∧ dmRun d (1 - d) 0 (dmWin (1 - d)) (h % 3 ^ dmWin (1 - d)) (cnt h) z y * aut d (1 - d) (0 + dmWin (1 - d)) n (h / 3 ^ dmWin (1 - d)) y ≤ aut d (1 - d) 0 (n + dmWin (1 - d)) h z
  rw [show nmSize d + 2 = m + 1 + dmWin d by omega, show nmSize (1 - d) + 2 = n + dmWin (1 - d) by omega]
  --> ⊢ … ≤ dmC d * ∑ z ∈ range nmZ, aut d d 0 (m + 1 + dmWin d) p z * aut d (1 - d) 0 (n + dmWin (1 - d)) h z
  refine le_trans ?_ (mul_le_mul_of_nonneg_left (sum_le_sum fun z hz => mul_le_mul (rp hz).2 (rh hz).2
    (mul_nonneg (rh hz).1 (by rwa [zero_add])) (aut_nonneg H hd hd (by omega) (mem_range.1 hz))) (dmC_nonneg d))
  --> ⊢ … ≤ dmC d * ∑ i ∈ range nmZ, dmRun d d 0 (dmWin d) (p % 3 ^ dmWin d) (cnt p) i x * aut d d (0 + dmWin d) (m + 1) (p / 3 ^ dmWin d) x * (dmRun d (1 - d) 0 (dmWin (1 - d)) (h % 3 ^ dmWin (1 - d)) (cnt h) i y * aut d (1 - d) (0 + dmWin (1 - d)) n (h / 3 ^ dmWin (1 - d)) y)
  simp only [mul_mul_mul_comm _ (aut ..), ← sum_mul, zero_add]
  --> ⊢ … ≤ dmC d * ((∑ i ∈ range nmZ, … * …) * (aut d d (dmWin d) (m + 1) (p / 3 ^ dmWin d) x * aut d (1 - d) (dmWin (1 - d)) n (h / 3 ^ dmWin (1 - d)) y))
  have R := mul_nonneg (mul_nonneg (dmC_nonneg d) V) (sum_nonneg fun z hz => mul_nonneg (rp hz).1 (rh hz).1)
  --> R : 0 ≤ dmC d * aut d (1 - d) (dmWin (1 - d)) n (h / 3 ^ dmWin (1 - d)) y * ∑ i ∈ range nmZ, dmRun d d 0 (dmWin d) (p % 3 ^ dmWin d) (cnt p) i x * dmRun d (1 - d) 0 (dmWin (1 - d)) (h % 3 ^ dmWin (1 - d)) (cnt h) i y
  obtain e | e := ne_or_eq (cnt p) (cnt h)
  --> e : cnt p ≠ cnt h
  · refine (ext_le (κ := 0) (g := 0) hp fun c k => by simp [target, k, e]).trans ?_
    --> ⊢ 0 * ext a (nmSize d + 1) 0 p ≤ …
    linear_combination mul_nonneg R (aut_nonneg (c := p / 3 ^ dmWin d) (j := dmWin d) (n := m + 1) H hd hd (by omega) hx)
  --> e : cnt p = cnt h
  have s (c n) : cnt c = cnt (c / 3 ^ n) + cnt (c % 3 ^ n) := by
    rw [← cnt_cat (c.mod_lt (by positivity)), Nat.div_add_mod]
  have sp := s p (dmWin d)
  --> sp : cnt p = cnt (p / 3 ^ dmWin d) + cnt (p % 3 ^ dmWin d)
  have sh := e.trans (s h (dmWin (1 - d)))
  --> sh : cnt p = cnt (h / 3 ^ dmWin (1 - d)) + cnt (h % 3 ^ dmWin (1 - d))
  have W := H.facts.2.2.2.1 d hd _ (p.mod_lt (by positivity)) _ (h.mod_lt (by positivity)) _ (cnt_lt hp) x hx y hy
  --> W : dmOccurs d (p % 3 ^ dmWin d) (h % 3 ^ dmWin (1 - d)) (cnt p) x y = 0 ∨ dmNeed d (p % 3 ^ dmWin d) (h % 3 ^ dmWin (1 - d)) (cnt p) y ≤ dmC d * dmHave d (p % 3 ^ dmWin d) (h % 3 ^ dmWin (1 - d)) (cnt p) x y
  simp only [dmOccurs, dmNeed, dmHave, dmVia, dmPort, dmCnt_eq, Nat.sub_eq_of_eq_add sp, Nat.sub_eq_of_eq_add sh] at W
  rw [if_neg (by omega), or_iff_right (mul_ne_zero lx ly)] at W
  rw [show nmSize d + 1 = m + dmWin d by omega, ext_add]
  --> ⊢ ext a m (fun e => target d (3 ^ dmWin d * e + p % 3 ^ dmWin d) h) (p / 3 ^ dmWin d) ≤ …
  have lt := cnt_lt hp
  --> lt : cnt p < 2 * (nmSize d + 2) + 1
  have cp := (H.facts.2.2.2.2.2.1 d hd d hd).2 (cnt (p / 3 ^ dmWin d)) (by omega)
  --> cp : dmShift d d (cnt (p / 3 ^ dmWin d)) ≤ dmConst d d (cnt (p / 3 ^ dmWin d))
  have E := ext_far H hd hd lp cp a (dmWin d)
  --> E : 0 ≤ ext a m (fun e => (farWt d (dmWin d) e (dmConst d d (cnt (p / 3 ^ dmWin d))))⁻¹) (p / 3 ^ dmWin d)
  specialize D _ (sub_nonneg.2 cp)
  --> D : (… + (dmConst d d (cnt (p / 3 ^ dmWin d)) - dmShift d d (cnt (p / 3 ^ dmWin d))) * …) * ext a m (fun e => (farWt d (dmWin d) e (dmConst d d (cnt (p / 3 ^ dmWin d)) - dmShift d d (cnt (p / 3 ^ dmWin d)) + dmShift d d (cnt (p / 3 ^ dmWin d))))⁻¹) (p / 3 ^ dmWin d) ≤ …
  specialize G _ (sub_nonneg.2 ((H.facts.2.2.2.2.2.1 d hd _ hl).2 (cnt (h / 3 ^ dmWin (1 - d))) (by omega)))
  --> G : farWt (1 - d) (dmWin (1 - d)) (h / 3 ^ dmWin (1 - d)) (dmConst d (1 - d) (cnt (h / 3 ^ dmWin (1 - d))) - … + dmShift d (1 - d) (cnt (h / 3 ^ dmWin (1 - d)))) ≤ (… + (dmConst d (1 - d) (cnt (h / 3 ^ dmWin (1 - d))) - dmShift d (1 - d) (cnt (h / 3 ^ dmWin (1 - d)))) * …) * …
  rw [sub_add_cancel] at D G
  --> D : … * ext a m (fun e => (farWt d (dmWin d) e (dmConst d d (cnt (p / 3 ^ dmWin d))))⁻¹) (p / 3 ^ dmWin d) ≤ …
  --> G : farWt (1 - d) (dmWin (1 - d)) (h / 3 ^ dmWin (1 - d)) (dmConst d (1 - d) (cnt (h / 3 ^ dmWin (1 - d)))) ≤ …
  set g := |dmG d _ _ _ _|
  refine (ext_le (κ := g * port d (1 - d) (h / 3 ^ dmWin (1 - d)))
    (g := fun e => (farWt d (dmWin d) e (dmConst d d (cnt (p / 3 ^ dmWin d))))⁻¹) lp fun c k => ?_).trans ?_
  --> c : ℕ;  k : cnt c = cnt (p / 3 ^ dmWin d)
  --> ⊢ target d (3 ^ dmWin d * c + p % 3 ^ dmWin d) h ≤ g * port d (1 - d) (h / 3 ^ dmWin (1 - d)) * (farWt d (dmWin d) c (dmConst d d (cnt (p / 3 ^ dmWin d))))⁻¹
  · simp [target, cnt_cat (p.mod_lt (Nat.pow_pos three_pos)), k, ← sp, e, Nat.mul_add_div, port, g]
  --> ⊢ g * port d (1 - d) (h / 3 ^ dmWin (1 - d)) * ext a m (fun e => (farWt d (dmWin d) e (dmConst d d (cnt (p / 3 ^ dmWin d))))⁻¹) (p / 3 ^ dmWin d) ≤ …
  rw [← e] at R ⊢
  --> R : 0 ≤ … * ∑ i ∈ range nmZ, … * dmRun d (1 - d) 0 (dmWin (1 - d)) (h % 3 ^ dmWin (1 - d)) (cnt p) i y
  --> ⊢ … ≤ dmC d * ((∑ i ∈ range nmZ, … * dmRun d (1 - d) 0 (dmWin (1 - d)) (h % 3 ^ dmWin (1 - d)) (cnt p) i y) * …)
  rw [port]
  --> ⊢ g * farWt (1 - d) (dmWin (1 - d)) (h / 3 ^ dmWin (1 - d)) (dmConst d (1 - d) (cnt (h / 3 ^ dmWin (1 - d)))) * … ≤ …
  linear_combination mul_le_mul_of_nonneg_left W (mul_nonneg E V) + mul_le_mul_of_nonneg_left D R +
    g * mul_le_mul_of_nonneg_left G E

/-- The norms of the primal and the dual residual. -/
def normP : BoxNorm := codeNorm (target 0)
def normD : BoxNorm := codeNorm fun p h => target 1 h p

theorem norms_le (R : Two (nmSize 0 + 2) (nmSize 1 + 2)) (ha : nmSize 0 < a) (hb : nmSize 1 + 1 < b) :
    normP (padP a b R) ≤ dmC 0 * autNorm nmZ (nmW 0) R ∧ normD (padD a b R) ≤ dmC 1 * autNorm nmZ (nmW 1) R := by
  rw [normP, normD, codeNorm_padP ha.le hb, codeNorm_padD ha hb.le]
  --> ⊢ codeNorm (fun p h => ext (a - nmSize 0) (nmSize 0 + 1) (fun x => target 0 x h) p) R ≤ dmC 0 * autNorm nmZ (nmW 0) R ∧ codeNorm (fun p => ext (b - (nmSize 1 + 1)) (nmSize 1 + 1) fun h => target 1 h p) R ≤ dmC 1 * autNorm nmZ (nmW 1) R
  simp only [codeNorm, autNorm, mul_sum, ← mul_assoc]
  --> ⊢ ∑ x, ∑ x_1, ext (a - nmSize 0) (nmSize 0 + 1) (fun x_2 => target 0 x_2 (code x.2 x_1.2)) (code x.1 x_1.1) * R x x_1 ^ 2 ≤ ∑ x, ∑ x_1, dmC 0 * autWt nmZ (nmW 0) x x_1 * R x x_1 ^ 2 ∧ ∑ x, ∑ x_1, ext (b - (nmSize 1 + 1)) (nmSize 1 + 1) (fun h => target 1 h (code x.1 x_1.1)) (code x.2 x_1.2) * R x x_1 ^ 2 ≤ ∑ x, ∑ x_1, dmC 1 * autWt nmZ (nmW 1) x x_1 * R x x_1 ^ 2
  constructor <;> gcongr with x _ y <;> simp only [autWt, legAut_eq]
  --> x : Side (nmSize 0 + 2) (nmSize 1 + 1).succ;  a✝¹ : x ∈ univ
  --> y : Side (nmSize 0 + 2) (nmSize 1 + 1).succ;  a✝ : y ∈ univ
  --> ⊢ ext (a - nmSize 0) (nmSize 0 + 1) (fun x_1 => target 0 x_1 (code x.2 y.2)) (code x.1 y.1) ≤ dmC 0 * ∑ x_1 ∈ range nmZ, aut 0 0 0 (nmSize 0 + 2) (code x.1 y.1) x_1 * aut 0 1 0 (nmSize 1 + 2) (code x.2 y.2) x_1
  · exact target_le H two_pos (code_lt ..) (code_lt ..) _
  --> x : Side ((nmSize 0).succ + 1) (nmSize 1 + 1 + 1);  a✝¹ : x ∈ univ
  --> y : Side ((nmSize 0).succ + 1) (nmSize 1 + 1 + 1);  a✝ : y ∈ univ
  --> ⊢ ext (b - (nmSize 1 + 1)) (nmSize 1 + 1) (fun h => target 1 h (code x.1 y.1)) (code x.2 y.2) ≤ dmC 1 * ∑ x_1 ∈ range nmZ, aut 1 0 0 (nmSize 0 + 2) (code x.1 y.1) x_1 * aut 1 1 0 (nmSize 1 + 2) (code x.2 y.2) x_1
  · simp only [mul_comm (aut 1 0 ..)]
    --> ⊢ … ≤ dmC 1 * ∑ x_1 ∈ range nmZ, … * aut 1 0 0 (nmSize 0 + 2) (code x.1 y.1) x_1
    exact target_le H one_lt_two (code_lt ..) (code_lt ..) _

theorem bounds {Np Nd : BoxNorm} (hS : GStable (sites 0) (sites 1) Np Nd)
    (hN : ∀ a b, dmWin 0 ≤ a → dmWin 1 ≤ b → ∀ R : Two a b,
      Np R ≤ normP R ∧ 0 ≤ Nd R ∧ ∀ E, IsDiff E → gDot R E ^ 2 ≤ normD R * Nd E)
    (hC : Certified (sites 0) (sites 1) nmP nmH nmZ (nmW 0) (nmW 1) nmKp nmKd nmS nmTau) {b : ℝ} (hb : 0 ≤ b) :
    (nmS = 1 → 3 * b * nmTau ≤ 1 → Lower b) ∧ (nmS = -1 → 1 ≤ 3 * b * nmTau → Upper b) := by
  obtain ⟨M, F, τ, sM, sF, hM, e⟩ := hC
  --> M F : Two (nmP + 1) nmH;  τ : ℝ;  sM : Spare M;  sF : Spare F;  hM : IsLevel M
  --> e : nmS * (gCross (sites 0) (sites 1) M F - nmTau) + nmKp * autNorm nmZ (nmW 0) (primalRes (sites 0) (sites 1) M) + nmKd * autNorm nmZ (nmW 1) (dualRes (sites 0) (sites 1) F - single 0 0 τ) < 0
  have w (leg hl) := (H.facts.2.1 0 two_pos leg hl).2.1
  --> w : ∀ leg < 2, dmWin leg ≤ nmSize leg
  have N {a b} (ha : nmSize 0 < a) (hb : nmSize 1 + 1 < b) := hN (a + 1) b (by grind [w 0]) (by grind [w 1])
  --> N : ∀ {a b : ℕ}, nmSize 0 < a → nmSize 1 + 1 < b → ∀ (R : Two (a + 1) b), Np R ≤ normP R ∧ 0 ≤ Nd R ∧ ∀ (E : Two (a + 1) b), IsDiff E → gDot R E ^ 2 ≤ normD R * Nd E
  have pos (d : Fin 2) (R : Two (nmSize 0 + 2) (nmSize 1 + 2)) : 0 ≤ autNorm nmZ (nmW d) R :=
    sum_nonneg fun _ _ => sum_nonneg fun _ _ => mul_nonneg (sum_nonneg fun z hz => by
      --> d : Fin 2;  R : Two (nmSize 0 + 2) (nmSize 1 + 2);  x✝³ : Side (nmSize 0 + 2) (nmSize 1 + 2)
      --> x✝² : x✝³ ∈ univ;  x✝¹ : Side (nmSize 0 + 2) (nmSize 1 + 2);  x✝ : x✝¹ ∈ univ;  z : ℕ
      --> hz : z ∈ range nmZ
      --> ⊢ 0 ≤ legAut nmZ (nmW (↑d) 0) 0 x✝³.1 x✝¹.1 z * legAut nmZ (nmW (↑d) 1) 0 x✝³.2 x✝¹.2 z
      rw [legAut_eq, legAut_eq]
      --> ⊢ 0 ≤ aut (↑d) 0 0 (nmSize 0 + 2) (code x✝³.1 x✝¹.1) z * aut (↑d) 1 0 (nmSize 1 + 2) (code x✝³.2 x✝¹.2) z
      apply mul_nonneg <;> exact aut_nonneg H d.2 (by omega) (by omega) (mem_range.1 hz)) (sq_nonneg _)
  have P (R) : PrimalLe Np R (dmC 0 * autNorm nmZ (nmW 0) R) := fun a b ha hb =>
    (N ha hb _).1.trans (norms_le H R ha hb).1
  have D (R) : DualLe Nd R (dmC 1 * autNorm nmZ (nmW 1) R) := ⟨mul_nonneg (dmC_nonneg _) (pos 1 R),
    fun a b ha hb E hE => ((N ha hb _).2.2 E hE).trans (mul_le_mul_of_nonneg_right (norms_le H R ha hb).2 (N ha hb E).2.1)⟩
  have p := pos 0 (primalRes (sites 0) (sites 1) M)
  --> p : 0 ≤ autNorm nmZ (nmW ↑0) (primalRes (sites 0) (sites 1) M)
  have d := pos 1 (dualRes (sites 0) (sites 1) F - single 0 0 τ)
  --> d : 0 ≤ autNorm nmZ (nmW ↑1) (dualRes (sites 0) (sites 1) F - single 0 0 τ)
  have key {p d u : ℝ} (hp : 0 ≤ p) (hd : 0 ≤ d) (e : u + nmKp * p + nmKd * d < 0) :
      0 < -u ∧ dmC 0 * p * (dmC 1 * d) < (-u) ^ 2 := by
    obtain ⟨_, _, C⟩ := H.facts.2.2.2.2.1
    --> left✝¹ : 0 ≤ nmKp;  left✝ : 0 ≤ nmKd;  C : dmC 0 * dmC 1 ≤ 4 * nmKp * nmKd
    have : 0 ≤ nmKp * p + nmKd * d := by positivity
    exact ⟨by linarith, by
      --> ⊢ dmC 0 * p * (dmC 1 * d) < (-u) ^ 2
      linear_combination p * d * C + sq_nonneg (nmKp * p - nmKd * d) + mul_self_lt_mul_self (b := -u) this (by linarith)⟩
  have := bounds_of_cert (H.legs two_pos) (H.legs one_lt_two) hS (fun R => ⟨⟨_, P R⟩, _, D R⟩) sM sF hM (P _) (D _)
    (key p d e).1 (key p d e).2 hb
  --> this : (3 * b * (gCross (sites 0) (sites 1) M F + -(nmS * (gCross (sites 0) (sites 1) M F - nmTau))) ≤ 1 → Lower b) ∧ (1 ≤ 3 * b * (gCross (sites 0) (sites 1) M F - -(nmS * (gCross (sites 0) (sites 1) M F - nmTau))) → Upper b)
  exact ⟨fun s h => this.1 (by rw [s]; convert h using 2; /-> s : nmS = 1;  h : 3 * b * nmTau ≤ 1  ⊢ gCross (sites 0) (sites 1) M F + -(1 * (gCross (sites 0) (sites 1) M F - nmTau)) = nmTau -/ simp [nmP, nmH]),
    fun s h => this.2 (by rw [s]; convert h using 2; /-> s : nmS = -1;  h : 1 ≤ 3 * b * nmTau  ⊢ gCross (sites 0) (sites 1) M F - -(-1 * (gCross (sites 0) (sites 1) M F - nmTau)) = nmTau -/ simp [nmP, nmH])⟩

end

end SB.Dom

end

section -- SB.LegTwo


/-! The leg lemmas for the two sides together. -/

namespace SB.Leg
open Matrix Kronecker Finset

noncomputable section
variable {σ : ℕ → Site} {N i m n : ℕ} {E ι κ : Type*} [AddCommGroup E] [Module ℝ E] [Fintype ι] [Fintype κ]
  {k w l μ : ℕ → ℝ} {ω : ℕ → Store} {Z : ℕ × ℕ → Form E}

abbrev Pat (n : ℕ) := Fk n × Fk n
abbrev Bits := Bool × Bool

def cnt (S : Pat n) : ℕ × ℕ := (S.1.pop, S.2.pop)
def bit (t : Bits) : ℕ × ℕ := (t.1.toNat, t.2.toNat)

def rho₂ (σ : ℕ → Site) (i : ℕ) (S : Pat n) : ℝ := rho σ i S.1 * rho σ i S.2
def mark₂ (w : ℕ → ℝ) (i : ℕ) (S : Pat n) : ℝ := mark w i S.1 + mark w i S.2

/-- `A` on the side `f`. -/
def onSide (A : Mat n n) (f : Bool) : Two n n := bif f then A ⊗ₖ 1 else 1 ⊗ₖ A

def psi₂ (σ : ℕ → Site) (i : ℕ) (x : Pat n → E) (S : Pat n) (f : Bool) : E := pull (onSide (gPsi σ i n) f) x S
def cas₂ (σ : ℕ → Site) (i : ℕ) (x : Pat n → E) (S : Pat n) : E := ∑ f, pull (onSide (gCas σ i n) f) x S

def take₂ (σ : ℕ → Site) (i n : ℕ) (t : Bits) : Matrix (Pat n) (Pat (n + 1)) ℝ := gTake σ i n t.1 ⊗ₖ gTake σ i n t.2

def push₂ (σ : ℕ → Site) (i : ℕ) (y : Bits → Pat n → E) (S : Pat (n + 1)) : E := ∑ t, pull (take₂ σ i n t) (y t) S

def front₂ (y : Bits → E) (t : Bits) (f : Bool) : E :=
  bif f then front (fun s => y (s, t.2)) t.1 else front (fun s => y (t.1, s)) t.2

theorem kron_pull {α β : Type*} (A : Matrix ι α ℝ) (B : Matrix κ β ℝ) (x : _ → E) (S) :
    pull (A ⊗ₖ B) x S = pull A (fun p => pull B (fun q => x (p, q)) S.2) S.1 := by
  simp [pull, Fintype.sum_prod_type, smul_sum, mul_smul]

theorem pull_sum {α : Type*} (A : Matrix ι α ℝ) (x : _ → κ → E) (a) :
    pull A (∑ j, x · j) a = ∑ j, pull A (x · j) a := by simpa only [pull, smul_sum] using sum_comm

theorem pull_comm {α β : Type*} (A : Matrix ι α ℝ) (B : Matrix κ β ℝ) (x : _ → _ → E) (a b) :
    pull A (fun p => pull B (x p) b) a = pull B (fun q => pull A (x · q) a) b := by
  simpa only [pull, smul_sum, smul_comm (A _ _)] using sum_comm

theorem push₂_fst (y : Bits → Pat n → E) (S) :
    push₂ σ i y S = push σ i (fun s p => push σ i (fun t q => y (s, t) (p, q)) S.2) S.1 := by
  simp [push₂, take₂, push, kron_pull, Fintype.sum_prod_type]

theorem push₂_snd (y : Bits → Pat n → E) (S) :
    push₂ σ i y S = push σ i (fun t q => push σ i (fun s p => y (s, t) (p, q)) S.1) S.2 := by
  simp [push₂_fst, push, pull_comm _ _ fun p q => y _ (p, q), add_add_add_comm]

def total (σ : ℕ → Site) (i : ℕ) (f : Pat n → ℝ) : ℝ := ∑ S, rho₂ σ i S * f S

theorem total_fst (f : Pat n → ℝ) : total σ i f = ∑ p, rho σ i p * ∑ q, rho σ i q * f (p, q) := by
  simp [total, rho₂, Fintype.sum_prod_type, mul_sum, mul_assoc]

theorem fst_total (f : Fk n → Fk n → ℝ) :
    total σ i (fun S => f S.1 S.2) = ∑ p, rho σ i p * ∑ q, rho σ i q * f p q := total_fst _

theorem total_swap (f : Pat n → ℝ) : total σ i f = total σ i fun S => f (S.2, S.1) :=
  Fintype.sum_equiv (.prodComm _ _) _ _ fun S => congr($(mul_comm ..) * f S)

theorem swap_le {f : Pat m → ℝ} {g : Pat n → ℝ} (h : total σ i f ≤ total σ i g) :
    total σ i (fun S => f (S.2, S.1)) ≤ total σ i fun S => g (S.2, S.1) := by rwa [← total_swap, ← total_swap]

theorem total_add (f g : Pat n → ℝ) : total σ i f + total σ i g = total σ i fun S => f S + g S := by
  simp [total, mul_add, sum_add_distrib]

theorem sum_total (f : ι → Pat n → ℝ) : ∑ t, total σ i (f t) = total σ i (∑ t, f t ·) := by
  simpa only [total, mul_sum] using sum_comm

theorem mul_total (c : ℝ) (f : Pat n → ℝ) : c * total σ i f = total σ i (c * f ·) := by
  simp [total, mul_sum, mul_left_comm]

theorem bits_total (f : Fk n → Bool → Fk n → Bool → ℝ) : ∑ q, rho σ i q * ∑ t, ∑ p, rho σ i p * ∑ s, f q t p s =
    total σ i fun S => ∑ t : Bits, f S.2 t.2 S.1 t.1 := by
  rw [total_swap, total_fst]
  --> ⊢ … = ∑ p, rho σ i p * ∑ q, rho σ i q * ∑ t, f ((p, q).2, (p, q).1).2 t.2 ((p, q).2, (p, q).1).1 t.1
  simp [Fintype.sum_prod_type_right, mul_add, sum_add_distrib]

theorem total_congr {f f' : Pat m → ℝ} {g g' : Pat n → ℝ} (h : total σ i f ≤ total σ i g) (a : ∀ S, f S = f' S)
    (b : ∀ S, g S = g' S) : total σ i f' ≤ total σ i g' := funext a ▸ funext b ▸ h

theorem total_le (h : IsLeg σ N) {f g : Pat n → ℝ} (e : ∀ S, f S ≤ g S) : total σ i f ≤ total σ i g :=
  sum_le_sum fun S _ => mul_le_mul_of_nonneg_left (e S) (mul_pos (rho_pos h ..) (rho_pos h ..)).le

/-- What a pattern with `c` fermions supplies: `x` is the state, `a` its flow, `u` the outflow and `t` the push. -/
def supply (ω : Store) (l μ : ℝ) (Z : ℕ × ℕ → Form E) (c : ℕ × ℕ) (x a : E) (u t : Bool → E) : ℝ :=
  ∑ f, (ω.at (Z (c + bit (f, !f))) (t f) (u f) - l * Z (c + bit (f, !f)) (u f) (u f)) -
    2 * l * Z c x a - μ * Z c x x

def other₁ (σ : ℕ → Site) (i : ℕ) (Z : ℕ × ℕ → Form E) (g : Fk n → ℝ) (x : Pat n → E) (S : Pat n) : ℝ :=
  let u := pull (gPsi σ i n) (fun q => x (S.1, q)) S.2
  g S.1 * (2 * Z (cnt S) (x S) (pull (gCas σ i n) (fun q => x (S.1, q)) S.2) + Z (S.1.pop, S.2.pop + 1) u u)

/-- The flow on each side, weighed by a function of the other. -/
def other (σ : ℕ → Site) (i : ℕ) (Z : ℕ × ℕ → Form E) (g : Fk n → ℝ) (x : Pat n → E) (S : Pat n) : ℝ :=
  other₁ σ i Z g x S + other₁ σ i (Z ·.swap) g (x ·.swap) (S.2, S.1)

variable (h : IsFar σ N i)
include h

theorem total_other (hZ : ∀ k, (Z k).IsSymm) (g) (x : Pat n → E) : total σ i (other σ i Z g x) = 0 := by
  have a {Z : _ → Form E} (hZ : ∀ k, (Z k).IsSymm) (x) : total σ i (other₁ σ i Z g x) = 0 :=
    (total_fst _).trans <| sum_eq_zero fun p _ => by
      --> hZ✝ : ∀ (k : ℕ × ℕ), LinearMap.BilinForm.IsSymm (Z✝ k);  p : Fk n;  x✝ : p ∈ univ
      --> ⊢ rho σ i p * ∑ q, rho σ i q * other₁ σ i Z g x (p, q) = 0
      simp only [other₁, mul_left_comm _ (g p), ← mul_sum, cnt,
        flow_lossless h (fun k => hZ (p.pop, k)) fun q => x (p, q), mul_zero]
  refine (total_add _ _).symm.trans ?_
  --> ⊢ (total σ i (other₁ σ i Z g x) + total σ i fun S => other₁ σ i (fun x => Z x.swap) g (fun x_1 => x (Prod.swap x_1)) (S.2, S.1)) = 0
  rw [← total_swap, a hZ, a (hZ ·.swap), add_zero]

variable (e : N ≤ i + n)
include e

theorem push_other (g : _ → ℝ) (Z : _ → Form E) (y : Bool → Fk n → Fk (n + 1) → E) :
    total σ i (fun S => g S.1 * Z (cnt S) (push σ i (y · · S.1) S.2) (push σ i (y · · S.1) S.2)) =
      ∑ q, rho σ i q * ∑ t : Bool, ∑ p, rho σ i p * (g p * Z (p.pop, q.pop + t.toNat) (y t q p) (y t q p)) := by
  simp only [total_fst, mul_left_comm _ (g _), ← mul_sum, cnt, fun c => push_lossless h e fun k => Z (c, k)]
  --> ⊢ ∑ x, g x * (rho σ i x * ∑ p, rho σ i p * ∑ t, ((Z (x.pop, p.pop + t.toNat)) (y t p x)) (y t p x)) = ∑ x, rho σ i x * ∑ x_1, ∑ x_2, g x_2 * (rho σ i x_2 * ((Z (x_2.pop, x.pop + x_1.toNat)) (y x_1 x x_2)) (y x_1 x x_2))
  simp only [mul_sum, sum_comm (γ := Fk (n + 1)), mul_left_comm]

theorem push_lossless₂ (Z : ℕ × ℕ → Form E) (y : Bits → Pat n → E) :
    total σ i (fun S => Z (cnt S) (push₂ σ i y S) (push₂ σ i y S)) =
      total σ i fun S => ∑ t, Z (cnt S + bit t) (y t S) (y t S) := by
  have := push_other h e (fun _ => 1) Z fun t q => push σ i fun s p => y (s, t) (p, q)
  --> this : (total σ i fun S => 1 * ((Z (cnt S)) (push σ i (fun x1 x2 => push σ i (fun s p => y (s, x1) (p, x2)) S.1) S.2)) (push σ i (fun x1 x2 => push σ i (fun s p => y (s, x1) (p, x2)) S.1) S.2)) = ∑ q, rho σ i q * ∑ t, ∑ p, rho σ i p * (1 * ((Z (p.pop, q.pop + t.toNat)) (push σ i (fun s p => y (s, t) (p, q)) p)) (push σ i (fun s p => y (s, t) (p, q)) p))
  simp only [one_mul, fun c => push_lossless h e fun k => Z (k, c), ← push₂_snd] at this
  --> this : (total σ i fun S => ((Z (cnt S)) (push₂ σ i y S)) (push₂ σ i y S)) = ∑ x, rho σ i x * ∑ x_1, ∑ p, rho σ i p * ∑ t, ((Z (p.pop + t.toNat, x.pop + x_1.toNat)) (y (t, x_1) (p, x))) (y (t, x_1) (p, x))
  exact this.trans (bits_total _)

/-- The gain is paid before the push. -/
theorem two_sides (c : ∀ j, i ≤ j → Step (σ j) (k j) (l j) (μ j) (ω j) (ω (j + 1)) (LinearMap.mul ℝ ℝ))
    (hZ : ∀ k, (Z k).IsPosSemidef) (a b : ℝ) (y : Bits → Pat n → E) :
    total σ i (fun S => (mark₂ k i S + a) * Z (cnt S) (push₂ σ i y S) (push₂ σ i y S)) ≤
      total σ i fun S => ∑ t, supply (ω i) (mark₂ l i S + b) (mark₂ μ i S - a) Z (cnt S + bit t)
        (y t S) (cas₂ σ i (y t) S) (psi₂ σ i (y t) S) (front₂ (y · S) t) := by
  have half {Z : _ → Form E} (hZ : ∀ k, (Z k).IsPosSemidef) (y : Bits → Pat n → E) :=
    (push_other h e (mark k i) Z _).trans_le <| (sum_le_sum fun q _ => mul_le_mul_of_nonneg_left
      (sum_le_sum fun t _ => one_side h e c (fun k => hZ (k, q.pop + t.toNat)) fun s p => y (s, t) (p, q))
      (rho_pos h.1 i q).le).trans_eq (bits_total _)
  have f := Fintype.sum_eq_zero _ fun t => total_other h (fun k => (hZ (k + bit t)).1) (-mark l i · - b) (y t)
  --> f : ∑ a, total σ i (other σ i (fun k => Z (k + bit a)) (fun x => -mark l i x - b) (y a)) = 0
  have := le_add_of_le_of_nonneg (add_le_add congr(a * $(push_lossless₂ h e Z y)).le <|
    add_le_add (half hZ y) <| swap_le (half (hZ ·.swap) (y ·.swap ·.swap))) f.ge
  simp only [sum_total, mul_total, total_add, Prod.swap, ← push₂_snd, ← push₂_fst] at this
  refine total_congr this (fun S => ?_) fun S => ?_
  --> S : Pat (n + 1)
  --> ⊢ a * … + (mark k i S.1 * ((Z (cnt S)) (push₂ σ i y S)) (push₂ σ i y S) + mark k i S.2 * ((Z ((cnt (S.2, S.1)).2, (cnt (S.2, S.1)).1)) (push₂ σ i y S)) (push₂ σ i y S)) = (mark₂ k i S + a) * ((Z (cnt S)) (push₂ σ i y S)) (push₂ σ i y S)
  · simp [mark₂, cnt]; /-> ⊢ a * ((Z (S.1.pop, S.2.pop)) (push₂ σ i y S)) (push₂ σ i y S) + (mark k i S.1 * ((Z (S.1.pop, S.2.pop)) (push₂ σ i y S)) (push₂ σ i y S) + mark k i S.2 * ((Z (S.1.pop, S.2.pop)) (push₂ σ i y S)) (push₂ σ i y S)) = (mark k i S.1 + mark k i S.2 + a) * ((Z (S.1.pop, S.2.pop)) (push₂ σ i y S)) (push₂ σ i y S) -/ ring
  --> S : Pat n  ⊢ (long)
  · simp [Fintype.sum_prod_type, supply, other, other₁, mark₂, cnt, bit, cas₂, psi₂, front₂, onSide, kron_pull]
    ring

/-- The gain is paid after the push. -/
theorem two_sidesB (c : ∀ j, i ≤ j → StepB (σ j) (k j) (w j) (l j) (μ j) (ω j) (ω (j + 1)) (LinearMap.mul ℝ ℝ))
    (hZ : ∀ k, (Z k).IsPosSemidef) (h0 : (ω i).tu = 0) {a : ℝ} (ha : 0 ≤ a) (b : ℝ) (y : Bits → Pat n → E) (z) :
    total σ i (fun S => 2 * (mark₂ k i S + a) * Z (cnt S) (z S) (push₂ σ i y S) -
      supply (ω i) (mark₂ l i S + b) (mark₂ μ i S - a) Z (cnt S) (z S) (cas₂ σ i z S) (psi₂ σ i z S) 0) ≤
      total σ i fun S => ∑ t, (mark₂ w i S + a + (ω i).tt * (t.1.toNat + t.2.toNat)) *
        Z (cnt S + bit t) (y t S) (y t S) := by
  have swap (Z : _ → Form E) (y : Bool → Fk n → Bool → Fk n → E) : ∑ q, rho σ i q * ∑ p, rho σ i p *
      (mark w i p * ∑ s : Bool, Z (p.pop + s.toNat, q.pop) (push σ i (y s p) q) (push σ i (y s p) q)) =
      total σ i fun S => ∑ t, mark w i S.2 * Z (cnt S + bit t).swap (y t.2 S.2 t.1 S.1) (y t.2 S.2 t.1 S.1) := by
    refine .trans ?_ (bits_total fun p s q t =>
      mark w i p * Z (p.pop + s.toNat, q.pop + t.toNat) (y s p t q) (y s p t q))
    --> ⊢ … = ∑ q, rho σ i q * ∑ t, ∑ p, rho σ i p * ∑ s, mark w i q * ((Z (q.pop + t.toNat, p.pop + s.toNat)) (y t q s p)) (y t q s p)
    simp only [mul_left_comm _ (mark ..), ← mul_sum, ← fun c => push_lossless h e fun k => Z (c, k)]
    --> ⊢ ∑ x, rho σ i x * ∑ x_1, mark w i x_1 * (rho σ i x_1 * ∑ s, ((Z (x_1.pop + s.toNat, x.pop)) (push σ i (y s x_1) x)) (push σ i (y s x_1) x)) = ∑ x, mark w i x * (rho σ i x * ∑ i_1, ∑ p, rho σ i p * ((Z (x.pop + i_1.toNat, p.pop)) (push σ i (y i_1 x) p)) (push σ i (y i_1 x) p))
    simp only [mul_sum, sum_comm (γ := Fk (n + 1)), mul_left_comm]
  have half {Z : _ → Form E} (hZ : ∀ k, (Z k).IsPosSemidef) (y : Bits → Pat n → E) (z : Pat _ → E) :=
    add_le_add ((fst_total _).trans_le <| (sum_le_sum fun q _ => mul_le_mul_of_nonneg_left
      (one_sideB h e c (fun k => hZ (k, q.pop)) _ fun p => z (p, q)) (rho_pos h.1 i q).le).trans_eq
      (swap Z fun s p t q => y (s, t) (p, q))) congr((ω i).tt * $((total_swap _).symm.trans <|
      (push_lossless₂ h e (Z <| · + (1, 0)) fun t S => front₂ (y · S) t true).trans (total_swap _))).le
  simp only [mul_total, total_add] at half
  have := add_le_of_le_of_nonpos (add_le_add congr(a * $(push_lossless₂ h e Z y)).le <|
    add_le_add (half (hZ ·.swap) (y ·.swap ·.swap) (z ·.swap)) (swap_le (half hZ y z)))
    (total_other h (hZ · |>.1) (mark l i · + b) z).le
  simp only [mul_total, total_add, Prod.swap, ← push₂_snd, ← push₂_fst] at this
  refine total_congr ((total_le h.1 fun S => sub_le_self _
    (mul_nonneg ha ((hZ (cnt S)).nonneg (z S - push₂ σ i y S)))).trans this) (fun S => ?_) fun S => ?_
  --> S : Pat (n + 1)  ⊢ (long)
  · simp [supply, other, other₁, mark₂, cnt, bit, cas₂, psi₂, onSide, kron_pull, Store.at, h0, (hZ _).eq _ (z _)]
    generalize push₂ σ i y S = v
    --> v : E  ⊢ (long)
    simp [push₂, take₂, Fintype.sum_prod_type, front₂, front, push, kron_pull, pull_comm _ _ fun q p => y _ (p, q)]
    ring
  --> S : Pat n  ⊢ (long)
  · simp [Fintype.sum_prod_type, mark₂, cnt, bit, front₂, front]
    ring

-- Left out here: 62 repetitive declarations (any, Flag, flag, …, gCas_cat).
end
open Matrix Kronecker Finset Gen
open Stab (cat join slice par port one_cat slice_apply sum_join portP portH)
noncomputable section
variable {σ σP σH : ℕ → Site} {N i a b a' b' k l k' l' m n m' n' : ℕ}
section
variable (e : m = k + a) (p q : Fk k) (s t : Fk a)
include e

theorem gTake_cat (q : Fk (k + 1)) (c) :
    gTake σ i m c (cat p s) (cat q t) = ∑ e, gTake σ (i + a) k e p q * gates σ e i a c s t := by
  have h {m a} (t : Fk a) : (cat q t.o : Fk (m + 1)) = .o (cat q t) ∧ (cat q t.i : Fk (m + 1)) = .i (cat q t) := by
    simp [cat, Stab.bits, pow_succ', mul_assoc, Nat.add_mul_div_left, Nat.mul_add_div]
  subst e
  --> ⊢ gTake σ i (k + a) c (cat p s) (cat q t) = ∑ e, gTake σ (i + a) k e p q * gates σ e i a c s t
  induction s generalizing i c <;> cases t <;> cases c <;> simp [gTake, gates, *] <;> ring_nf

end

/-- The window of `M` at the far patterns `P` and `H`. -/
def cell (M : Two m n) (P : Pat k) (H : Pat l) : Two a b := slice (P.1, H.1) (P.2, H.2) M

def dot : Form (Two a b) := LinearMap.mk₂ ℝ gDot (by mat_simp [gDot_eq]) (by simp [gDot_eq])
  (by mat_simp [gDot_eq]) (by simp [gDot_eq])

theorem dot_apply (x y : Two a b) : dot x y = gDot x y := rfl

theorem dot_pull {ι κ : Type*} [Fintype ι] [Fintype κ] (A : Matrix ι κ ℝ) (y x : _ → Two a b) :
    ∑ p, dot (y p) (pull Aᵀ x p) = ∑ q, dot (pull A y q) (x q) := by
  simpa [pull] using sum_comm

/-- `A = ∑ j, P j ⊗ W j ⊗ (H j)ᵀ`. -/
def Splits {ι : Type} [Fintype ι] (A : Matrix (Side m n) (Side m' n') ℝ) (P : ι → Mat k k') (H : ι → Mat l' l)
    (W : ι → Matrix (Side a b) (Side a' b') ℝ) : Prop :=
  ∀ f g s t, A (join f s) (join g t) = ∑ j, P j f.1 g.1 * H j g.2 f.2 * W j s t

theorem Splits.dot {ι κ : Type} [Fintype ι] [Fintype κ] {A A' : Matrix (Side m n) (Side m' n') ℝ}
    {P : ι → Mat k k'} {H : ι → Mat l' l} {W : ι → Matrix (Side a b) (Side a' b') ℝ} {P' : κ → _} {H' W'}
    (h : Splits A P H W) (h' : Splits A' P' H' W') (e : m' = k' + a') (e' : n' = l' + b') (y : _ → _ → Two a b) (M) :
    ∑ p, ∑ q, dot (y p q) (cell (both A A' M) p q) = ∑ p, ∑ q, ∑ j : ι × κ,
      dot (pull (P j.1 ⊗ₖ P' j.2) (y · q) p) (both (W j.1) (W' j.2) (pull (H j.1 ⊗ₖ H' j.2) (cell M p) q)) := by
  have h1 {ι} [Fintype ι] {A} {P : ι → _} {H W} (h : @Splits a b a' b' k l k' l' m n m' n' ι _ A P H W) (x : _ → ℝ)
      (f s) : ∑ z, A (join f s) z * x z =
        ∑ j, pull (P j)ᵀ (fun p => pull (H j) (fun q => pull (W j)ᵀ (x <| join (p, q) ·) s) f.2) f.1 := by
    simp only [sum_join e e', h _, sum_mul, sum_comm (α := ι), pull, smul_eq_mul, mul_sum, mul_assoc]
    --> ⊢ ∑ y, ∑ x_1, ∑ x_2, P y f.1 x_1.1 * (H y x_1.2 f.2 * (W y s x_2 * x (join x_1 x_2))) = ∑ j, ∑ x_1, ∑ x_2, ∑ i, (P j)ᵀ x_1 f.1 * (H j x_2 f.2 * ((W j)ᵀ i s * x (join (x_1, x_2) i)))
    exact sum_congr rfl fun j _ => Fintype.sum_prod_type _
  have h2 {ι κ : Type} [Fintype ι] {a b} (A : Matrix ι κ ℝ) (x : _ → Two a b) (p s t) :
      pull A x p s t = pull A (x · s t) p := by simp [pull, Matrix.sum_apply]
  have h3 {m n a b} (A A' : Matrix (Side m n) (Side a b) ℝ) (M s t) :
      both A A' M s t = ∑ u, A s u * ∑ v, A' t v * M u v := by
    rw [both_def, Matrix.mul_assoc]; /-> ⊢ (A * (M * A'ᵀ)) s t = ∑ u, A s u * ∑ v, A' t v * M u v -/ simp [mul_apply, mul_comm]
  have h4 (p q) : cell (both A A' M) p q = ∑ j : ι × κ, pull (P j.1 ⊗ₖ P' j.2)ᵀ
      (fun p => both (W j.1) (W' j.2) (pull (H j.1 ⊗ₖ H' j.2) (cell M p) q)) p := by
    ext s t
    --> s t : Side a b  ⊢ cell ((both A A') M) p q s t = (∑ j, …) s t
    simp only [cell, slice_apply, h3 A, h1 h, h1 h', Matrix.sum_apply, h2, h3 (W _), ← kroneckerMap_transpose,
      kron_pull, Fintype.sum_prod_type (α₁ := ι)]
    change _ = ∑ j, ∑ j', pull _ (fun p => pull _ (fun p' => pull (W j)ᵀ (fun u => pull (W' j')ᵀ _ t) s) _) _
    simp only [pull_sum, pull_comm (W _)ᵀ (P' _)ᵀ, pull_comm (H _) (P' _)ᵀ, pull_comm (W' _)ᵀ (H _),
      pull_comm (W' _)ᵀ (H' _), pull_comm (W _)ᵀ (H _)]
  simp only [h4, map_sum, sum_comm (α := ι × κ)]
  congr! 1
  --> x✝ : ι × κ;  a✝ : x✝ ∈ univ  ⊢ (long)
  rw [sum_comm, sum_comm (α := Pat l)]
  simp only [dot_pull]

def side (A : Two a b) (f : Bool) : Two a b →ₗ[ℝ] Two a b := bif f then both A 1 else both 1 A

/-- The injection in the window, if `s` comes from the far `P` leg and `t` goes to the far `H` leg. -/
def kick (σP σH : ℕ → Site) (a b : ℕ) (s t : Bool) : Matrix (Side (a + 1) b) (Side a b) ℝ :=
  injOf (gates σP s 0 a) (gates σH t 0 b)

theorem cell_twoOut (M : Two (k + a + 1) n) (p : Pat k) (q : Pat l) :
    cell (twoOut M) p q = (twoOut (cell M p q) : Two a b) := by
  ext; /-> i✝ j✝ : Side a b  ⊢ cell (twoOut M) p q i✝ j✝ = twoOut (cell M p q) i✝ j✝ -/ simp [cell, slice_apply, twoOut_apply, join]

theorem dot_gFlow (e : n = l + b) (y : Pat k → Pat l → Two (a + 1) b) (M : Two (k + a + 1) n) :
    ∑ p, ∑ q, dot (y p q) (cell (gFlow σP σH M) p q) = ∑ p, ∑ q,
      (dot (y p q) (gFlow σP σH (cell M p q) + cas₂ σH b (cell M p) q + ∑ f, side (portH _ _) f (psi₂ σH b (cell M p) q f)) +
      dot (cas₂ σP a (y · q) p) (cell M p q) + ∑ f, dot (psi₂ σP a (y · q) p f) (side (portP _ _) f (cell M p q))) := by
  have e' := add_assoc k a 1
  --> e' : k + a + 1 = k + (a + 1)
  have v {α : Type} (a b c d e : α) : ![a, b, c, d, e] 2 = c ∧ ![a, b, c, d, e] 3 = d ∧ ![a, b, c, d, e] 4 = e := ⟨rfl, rfl, rfl⟩
  have h1 : Splits (1 : Two (k + a + 1) n) ![(1 : Mat k k)] ![(1 : Mat l l)] ![(1 : Two (a + 1) b)] := fun f g s t => by
    --> f g : Side k l;  s t : Side (a + 1) b
    --> ⊢ 1 (join f s) (join g t) = ∑ j, ![1] j f.1 g.1 * ![1] j g.2 f.2 * ![1] j s t
    simp only [← one_kronecker_one (m := Fk _)]
    --> ⊢ kroneckerMap (fun x1 x2 => x1 * x2) 1 1 (join f s) (join g t) = ∑ x, ![1] x f.1 g.1 * ![1] x g.2 f.2 * ![kroneckerMap (fun x1 x2 => x1 * x2) 1 1] x s t
    simp [-kroneckerMap_one_one, join, one_cat e, one_cat e', isSymm_one.apply f.2]; /-> ⊢ 1 f.1 g.1 * 1 s.1 t.1 * (1 f.2 g.2 * 1 s.2 t.2) = 1 f.1 g.1 * 1 f.2 g.2 * (1 s.1 t.1 * 1 s.2 t.2) -/ ring
  have h2 : Splits (vacant (k + a) n) ![(1 : Mat k k)] ![(1 : Mat l l)] ![vacant a b] := by
    rintro f g ⟨_ | _, _⟩ ⟨_ | _, _⟩ <;> simp [vacant, join, one_cat e, one_cat, isSymm_one.apply f.2]; /-> f g : Side k l;  snd✝¹ : Fk b;  p✝¹ : Fk a;  snd✝ : Fk b;  p✝ : Fk a  ⊢ 1 f.1 g.1 * 1 p✝¹ p✝ * (1 f.2 g.2 * 1 snd✝¹ snd✝) = 1 f.1 g.1 * 1 f.2 g.2 * (1 p✝¹ p✝ * 1 (p✝¹.o, snd✝¹).2 (p✝.o, snd✝).2) -/ ring
  have h3 : Splits (gHop σP σH (k + a) n) ![1, gCas σP a k, gPsi σP a k, 1, 1] ![1, 1, 1, gCas σH b l, gPsi σH b l]
      ![gHop σP σH a b, 1, portP _ _, 1, portH _ _] := by
    rintro f g ⟨_ | _, s⟩ ⟨_ | _, _⟩ <;> simp only [← one_kronecker_one (m := Fk _)] <;>
      simp [-kroneckerMap_one_one, -Matrix.cons_val, v, Fin.sum_univ_five, gHop, portP, portH, port, cre0, join, one_cat e, one_cat,
        one_blk, gCas_cat e, gCas_cat, gPsi_cat e, gPsi_cat, isSymm_one.apply f.2, isSymm_one.apply s] <;> ring
  --> h3 : Splits (gHop σP σH (k + a) n) ![1, gCas σP a k, gPsi σP a k, 1, 1] ![1, 1, 1, gCas σH b l, gPsi σH b l] ![gHop σP σH a b, 1, portP (a + 1) b, 1, portH (a + 1) b]
  have := congr($(h3.dot h1 e' e y M) + $(h1.dot h3 e' e y M) - 3⁻¹ * $(h2.dot h2 e' e y M))
  simp only [mul_sum (ι := Pat _), ← sum_add_distrib (ι := Pat _), ← sum_sub_distrib (ι := Pat _)] at this
  convert this using 3
  --> x✝¹ : Pat k;  a✝¹ : x✝¹ ∈ univ;  x✝ : Pat l;  a✝ : x✝ ∈ univ
  --> ⊢ (dot (y x✝¹ x✝)) (cell (gFlow σP σH M) x✝¹ x✝) = (dot (y x✝¹ x✝)) (cell ((both (gHop σP σH (k + a) n) 1) M) x✝¹ x✝) + (dot (y x✝¹ x✝)) (cell ((both 1 (gHop σP σH (k + a) n)) M) x✝¹ x✝) - 3⁻¹ * (dot (y x✝¹ x✝)) (cell ((both (vacant (k + a) n) (vacant (k + a) n)) M) x✝¹ x✝)
  · simp [gFlow_eq, cell]
  --> x✝¹ : Pat k;  a✝¹ : x✝¹ ∈ univ;  x✝ : Pat l;  a✝ : x✝ ∈ univ  ⊢ (long)
  · simp [gFlow_eq, Fintype.sum_prod_type, -Matrix.cons_val, v, Fin.sum_univ_five, cas₂, psi₂, onSide, side, both_one]
    ring

theorem dot_gInj (y : Pat k → Pat (l + 1) → Two (a + 1) b) (Y : Two (k + a + 1) (l + b)) :
    ∑ p, ∑ q, dot (y p q) (cell (both (gInj σP σH _ _) (gInj σP σH _ _) Y) p q) = ∑ p, ∑ q, ∑ s, ∑ t,
      dot (pull (take₂ σP a k s) (y · q) p)
        (both (kick σP σH a b s.1 t.1) (kick σP σH a b s.2 t.2) (pull (take₂ σH b l t) (cell Y p) q)) := by
  have h : Splits (ι := Bits) (gInj σP σH (k + a) (l + b)) (gTake σP a k ·.1) (gTake σH b l ·.2)
      fun j => kick σP σH a b j.1 j.2 := by
    rintro f g ⟨_ | _, _⟩ t <;> simp [gInj, kick, injOf, join, gTake_cat, Fintype.sum_prod_type]; /-> f : Side k (l + 1);  g : Side (k + 1) l;  snd✝ : Fk b;  p✝ : Fk a;  t : Side a b  ⊢ (long) -/ ring
  rw [h.dot h (by omega) rfl]
  --> ⊢ ∑ p, ∑ q, ∑ j, (dot (pull (kroneckerMap (fun x1 x2 => x1 * x2) (gTake σP a k j.1.1) (gTake σP a k j.2.1)) (fun x => y x q) p)) ((both (kick σP σH a b j.1.1 j.1.2) (kick σP σH a b j.2.1 j.2.2)) (pull (kroneckerMap (fun x1 x2 => x1 * x2) (gTake σH b l j.1.2) (gTake σH b l j.2.2)) (cell Y p) q)) = …
  congr! 2
  --> x✝¹ : Fk (k + 1) × Fk (k + 1);  a✝¹ : x✝¹ ∈ univ;  x✝ : Pat (l + 1);  a✝ : x✝ ∈ univ
  --> ⊢ ∑ j, (dot (pull … (fun x => y x x✝) x✝¹)) (… (pull … (cell Y x✝¹) x✝)) = ∑ s, ∑ t, (dot (pull (take₂ σP a k s) (fun x => y x x✝) x✝¹)) (… (pull (take₂ σH b l t) (cell Y x✝¹) x✝))
  simp [Fintype.sum_prod_type, take₂]
  ring

end

end SB.Leg

end

section -- SB.LegCorner


/-! The inequalities about the window that imply stability (notes/lead.md). Everything is written as the `H` leg sees it:
`k`, `n`, `c` belong to `H`, and `l`, `m`, `c'` to `P`. `flip` gives the view from `P`. -/

namespace SB.Leg
open Matrix Kronecker Finset
open Gen (both)

noncomputable section
variable {a b : ℕ}

/-- The number of fermions in a far leg, on each side. -/
abbrev Cnt := ℕ × ℕ

/-- A corner is `(N, 1)`, or `(1, 0)` for `N = ∞`. -/
def lev (n : ℝ × ℝ) (c : ℝ) : ℝ := n.1 + n.2 * c

def Neutral (k l : Cnt) (s t : Side a b) : Prop := s.1.pop + l.1 = s.2.pop + k.1 ∧ t.1.pop + l.2 = t.2.pop + k.2

/-- The columns of `L⁻ᵀ` and of `L`, and the constants. -/
structure Frame (a b : ℕ) where
  dim : ℕ
  (vec co : ℕ → Two a b)
  (c c' : ℕ → ℝ)

namespace Frame
variable (F : Frame a b)

@[simps] def flip : Frame a b := ⟨F.dim, F.co, F.vec, F.c', F.c⟩

def state (m : ℝ × ℝ) (ξ : ℕ → ℝ) : Two a b := ∑ i ∈ range F.dim, (lev m (F.c' i) * ξ i) • F.vec i

def form (g : ℝ → ℝ → ℝ) (x y : Two a b) : ℝ :=
  ∑ i ∈ range F.dim, g (F.c i) (F.c' i) * (gDot (F.co i) x * gDot (F.co i) y)

def diag (g : ℝ → ℝ → ℝ) (ξ : ℕ → ℝ) : ℝ := ∑ i ∈ range F.dim, g (F.c i) (F.c' i) * (ξ i * ξ i)

def Pos (u v : ℝ) : Prop := ∀ i < F.dim, 0 < u + F.c i ∧ 0 < v + F.c' i

structure Valid (k l : Cnt) (u v : ℝ) : Prop where
  pos : F.Pos u v
  zero : ∀ i < F.dim, ∀ s t, ¬Neutral k l s t → F.vec i s t = 0 ∧ F.co i s t = 0
  inv (s t s' t') : Neutral k l s t → Neutral k l s' t' →
    ∑ i ∈ range F.dim, F.vec i s t * F.co i s' t' = if s = s' ∧ t = t' then 1 else 0

end Frame

/-- The store in front of the first far site, and the coefficients of the flow and of the state. -/
structure Cert extends Store where (l μ : ℝ)

/-- One leg's constants. `lo` is the least `N`. The rest is the dual of the norm of the residual whose weight DECAYS
along this leg. Either that weight is `g * (N' + γ') / (N + γ)` and `R` has `dim = 0`, or `g = 0`. -/
structure Arm (a b : ℕ) where
  (damp h : ℝ)
  (A B : Cert)
  lo : Cnt → Cnt → ℝ
  g : Cnt → Cnt → Two a b
  (γ γ' : Cnt → ℝ)
  R : Cnt → Cnt → Frame a b

namespace Arm
variable (C : Arm a b)

def gain (c : Cert) : ℝ := c.l * C.damp - c.μ
def loss (c : Cert) : ℝ := c.l * C.h + c.uu

def IsCorner (k l : Cnt) (n : ℝ × ℝ) : Prop := n = (C.lo k l, 1) ∨ k ≠ 0 ∧ n = (1, 0)

def res (k l : Cnt) (n m : ℝ × ℝ) (x : Two a b) : ℝ := lev n (C.γ k) / lev m (C.γ' l) * ∑ s, ∑ t, x s t ^ 2 / C.g k l s t +
  (C.R k l).form (fun c c' => lev n c / lev m c') x x

structure Valid (C' : Arm a b) : Prop where
  gain : 1 ≤ C.gain C.A
  store : 0 ≤ C.B.tt ∧ 0 < C.loss C.A ∧ 0 ≤ C.A.l
  lo (k l) : 0 ≤ C.lo k l ∧ ∀ f, C.lo k (l + bit (f, !f)) ≤ C.lo k l
  pos (k l) : 0 < C.lo k l + C.γ k ∧ 0 < C'.lo l k + C.γ' l ∧ (C.R k l).Pos (C.lo k l) (C'.lo l k)
  nonneg (k l s t) : 0 ≤ C.g k l s t

/-- The chains of one-site inequalities, from the site `i` on. -/
structure Chain (σ : ℕ → Site) (N i : ℕ) (w : ℕ → ℝ) : Prop where
  far : IsFar σ N i
  lo {n} (S : Pat n) (l) : C.lo (cnt S) l ≤ mark₂ w i S
  D : ∃ ω : ℕ → Store, (ω i).uu = -C.h ∧
    ∀ j, i ≤ j → Step (σ j) 0 (w j) (C.damp * w j) (ω j) (ω (j + 1)) (LinearMap.mul ℝ ℝ)
  A : ∃ ω : ℕ → Store, ω i = C.A.1 ∧
    ∀ j, i ≤ j → Step (σ j) (w j) (C.A.l * w j) (C.A.μ * w j) (ω j) (ω (j + 1)) (LinearMap.mul ℝ ℝ)
  B : ∃ ω : ℕ → Store, ω i = C.B.1 ∧ C.B.tu = 0 ∧
    ∀ j, i ≤ j → StepB (σ j) (w j) (w j) (C.B.l * w j) (C.B.μ * w j) (ω j) (ω (j + 1)) (LinearMap.mul ℝ ℝ)

end Arm

structure Data (a b : ℕ) where
  (X A B : Cnt → Cnt → Frame a b)
  (H P : Arm a b)
  (rA rB : ℝ)

def size (t : Bits) : ℝ := t.1.toNat + t.2.toNat

/-- `M t.1` on one side and `M t.2` on the other. -/
def twice (M : Bool → Two a b) (t : Bits) : Two a b →ₗ[ℝ] Two a b := both (M t.1) (M t.2)

namespace Data
variable (D : Data a b) (G : Two a b) (M M' : Bool → Two a b) (k l : Cnt) (n m : ℝ × ℝ) (ξ : ℕ → ℝ)

@[simps] def flip : Data a b :=
  ⟨fun l k => (D.X k l).flip, fun l k => (D.A k l).flip, fun l k => (D.B k l).flip, D.P, D.H, D.rA, D.rB⟩

def formA (g : ℝ → ℝ) : Two a b → Two a b → ℝ := (D.A k l).form fun c c' => D.rA * g c / lev m c'

def TA (g : ℝ → ℝ) : ℝ := ∑ t, let x := twice M t ((D.X k l).state m ξ)
  D.formA (k + bit t) l m (fun c => g (c + D.H.A.tt * size t)) x x

def TB (e : ℝ × ℝ) (g : ℝ → ℝ) : ℝ := ∑ s, let y := twice M' s ((D.X k l).flip.state e ξ)
  (D.B k (l + bit s)).flip.form (fun c' c => D.rB * g c * lev m (c' + D.P.B.tt * size s)) y y

def slope : ℝ := D.TA M k l m ξ (fun _ => D.H.A.l) + D.TB M' k l m ξ (1, 0) (fun _ => D.H.B.l) -
  (D.X k l).diag (fun _ => lev m) ξ

/-- The terms in `ξ` alone. -/
def body : ℝ := D.TA M k l m ξ (fun c => D.H.gain D.H.A * n.1 + n.2 * c) +
  D.TB M' k l m ξ (1, 0) (fun _ => D.H.gain D.H.B * n.1) + D.TB M' k l m ξ (0, 1) (fun c => n.2 / c) -
  (D.X k l).diag (fun _ c' => D.H.damp * n.1 * lev m c') ξ + D.H.res k l n m ((D.X k l).state m ξ)

/-- The terms in an inflow alone. Here `k` includes the fermion that flows in. -/
def port : ℝ := D.TA M k l m ξ (fun _ => n.2 * D.H.loss D.H.A) + D.TB M' k l m ξ (1, 0) (fun _ => n.2 * D.H.loss D.H.B) -
  (D.X k l).diag (fun c c' => lev n (c + D.H.h) * lev m c') ξ

/-- The terms in `ξ` and the inflow `υ` on the side `f`, which is `true` for the rows. -/
def cross (f : Bool) (υ : ℕ → ℝ) : ℝ :=
  let u := (D.X (k + bit (f, !f)) l).state m υ
  gDot ((D.X k l).flip.state n ξ) (side G f u) + ∑ t, let e (s : Bool) : Bits := bif f then (s, t) else (t, s)
    D.formA (k + bit (e true)) l m (fun _ => n.2 * D.H.A.tu) (twice M (e true) ((D.X k l).state m ξ)) (twice M (e false) u)

def half (υ : Bool → ℕ → ℝ) : ℝ := D.body M M' k l n m ξ +
  ∑ f, (2 * D.cross G M k l n m ξ f (υ f) + D.port M M' (k + bit (f, !f)) l n m (υ f))

/-- Makes `half` convex in `m`. -/
def Convex : Prop := ∀ k l t, ∀ i < (D.A (k + bit t) l).dim,
  0 ≤ D.H.gain D.H.A * D.H.lo k l + (D.H.A.tt - D.H.A.tu ^ 2 / D.H.loss D.H.A) * size t + (D.A (k + bit t) l).c i

end Data

/-- The part with `d = t`. -/
def slot (a b : ℕ) (t : Bool) : Matrix (Side a b) (Side (a + 1) b) ℝ := (bif t then take1 a else take0 a) ⊗ₖ 1

/-- The two halves of the injection. In between, `d` holds the fermion for the far `H` leg. -/
def midH (a b : ℕ) (t : Bool) : Two (a + 1) b := (slot a b t)ᵀ * slot a b false

def midP (σP σH : ℕ → Site) (a b : ℕ) (s : Bool) : Two (a + 1) b := ∑ t, (kick σP σH a b s t * slot a b t)ᵀ

structure Corners (σP σH : ℕ → Site) (D : Data (a + 1) b) : Prop where
  share : 0 ≤ D.rA ∧ 0 ≤ D.rB ∧ D.rA + D.rB = 3⁻¹
  arms : D.H.Valid D.P ∧ D.P.Valid D.H
  convex : D.Convex ∧ D.flip.Convex
  frames (k l) : (D.X k l).Valid k l (D.H.lo k l) (D.P.lo l k) ∧ (D.A k l).Valid k l (D.H.lo k l) (D.P.lo l k) ∧
    (D.B k l).Valid k l 0 0
  slopeH (k l m ξ) : k ≠ 0 → D.P.IsCorner l k m → D.slope (midH a b) (midP σP σH a b) k l m ξ ≤ 0
  slopeP (l k n ξ) : l ≠ 0 → D.H.IsCorner k l n → D.flip.slope (midP σP σH a b) (midH a b) l k n ξ ≤ 0
  main (k l n m ξ υ υ') : D.H.IsCorner k l n → D.P.IsCorner l k m → (k = 0 → l = 0 → (D.X k l).state m ξ 0 0 = 0) →
    2 * gDot ((D.X k l).flip.state n ξ) (gFlow σP σH ((D.X k l).state m ξ)) +
      D.half (Stab.portH _ _) (midH a b) (midP σP σH a b) k l n m ξ υ +
      D.flip.half (Stab.portP _ _)ᵀ (midP σP σH a b) (midH a b) l k m n ξ υ' ≤ 0

/-- The weight of the residual that decays along the leg `σ`, at its far pattern `S` and the other leg's `T`. -/
def Arm.weight (C : Arm a b) (σ τ : ℕ → Site) (i j : ℕ) (w v : ℕ → ℝ) {k l : ℕ} (S : Pat k) (T : Pat l) : Two a b :=
  (rho₂ τ j T * (mark₂ v j T + C.γ' (cnt T)) / (rho₂ σ i S * (mark₂ w i S + C.γ (cnt S)))) • C.g (cnt S) (cnt T)

def cellNorm {k l m n : ℕ} (W : Pat k → Pat l → Side a b → Side a b → ℝ) (M : Two m n) : ℝ :=
  ∑ p, ∑ q, ∑ s, ∑ t, W p q s t * cell M p q s t ^ 2

end

end SB.Leg

end

section -- Final.Arms



namespace SB.Dom

/-- The arm `d` (0 is `P`) is `arm lgPar dmConst dmG dmLo d`. -/
noncomputable def arm {a b : ℕ} (par γ : ℕ → ℕ → ℕ → ℝ) (g lo : ℕ → ℕ → ℕ → ℕ → ℕ → ℝ) (d : ℕ) : Leg.Arm a b where
  damp := par d 0 4
  h := -par d 0 2
  A := ⟨⟨par d 1 0, par d 1 1, par d 1 2⟩, par d 1 3, par d 1 4⟩
  B := ⟨⟨par d 2 0, par d 2 1, par d 2 2⟩, par d 2 3, par d 2 4⟩
  lo k l := lo d k.1 k.2 l.1 l.2
  g k l := .of fun s t => open Classical in
    if d = 0 then if Leg.Neutral l k s t then g 0 (code s.1 t.1) (code s.2 t.2) (k.1 + k.2) (l.1 + l.2) else 0
    else if Leg.Neutral k l s t then g 1 (code s.2 t.2) (code s.1 t.1) (k.1 + k.2) (l.1 + l.2) else 0
  γ k := γ d d (k.1 + k.2)
  γ' k := γ d (1 - d) (k.1 + k.2)
  R _ _ := ⟨0, 0, 0, 0, 0⟩

end SB.Dom

end

section -- SB.LegArm


/-! Summed over the patterns of one far leg, `half` pays for its flow and for its part of the injection. -/

namespace SB.Leg
open Matrix Kronecker Finset

noncomputable section
variable {σ : ℕ → Site} {N i a b n : ℕ} {E V ι κ : Type*} [AddCommGroup E] [Module ℝ E] [AddCommGroup V] [Module ℝ V]
  [Fintype ι] {w : ℕ → ℝ}

/-! ### Maps that depend on the counts -/

theorem pull_congr {A : Matrix ι κ ℝ} {x y : ι → E} {k} (h : ∀ j, A j k ≠ 0 → x j = y j) : pull A x k = pull A y k :=
  sum_congr rfl fun j _ => by by_cases e : A j k = 0 <;> simp [e, h]

theorem psi₂_map (R : Cnt → E →ₗ[ℝ] V) (x : Pat n → E) (S f) :
    psi₂ σ i (fun S => R (cnt S) (x S)) S f = R (cnt S + bit (f, !f)) (psi₂ σ i x S f) := by
  simp only [psi₂, ← pull_map]
  --> ⊢ pull (onSide (gPsi σ i n) f) (fun S => (R (cnt S)) (x S)) S = pull (onSide (gPsi σ i n) f) (fun j => (R (cnt S + bit (f, !f))) (x j)) S
  refine pull_congr fun T h => congr(R $(?_) _)
  --> T : Side n n;  h : onSide (gPsi σ i n) f T S ≠ 0  ⊢ cnt T = cnt S + bit (f, !f)
  cases f <;> simp [onSide, one_apply] at h <;> simp [cnt, bit, h, Gen.gPsi_ne _ _ _ _ h.2]

theorem cas₂_map (R : Cnt → E →ₗ[ℝ] V) (x : Pat n → E) (S) :
    cas₂ σ i (fun S => R (cnt S) (x S)) S = R (cnt S) (cas₂ σ i x S) := by
  simp only [cas₂, map_sum, ← pull_map]
  --> ⊢ ∑ f, pull (onSide (gCas σ i n) f) (fun S => (R (cnt S)) (x S)) S = ∑ x_1, pull (onSide (gCas σ i n) x_1) (fun j => (R (cnt S)) (x j)) S
  refine sum_congr rfl fun f _ => pull_congr fun T h => congr(R $(?_) _)
  --> f : Bool;  x✝ : f ∈ univ;  T : Side n n;  h : onSide (gCas σ i n) f T S ≠ 0  ⊢ cnt T = cnt S
  cases f <;> simp [onSide, one_apply] at h <;> simp [cnt, h, Gen.gCas_ne _ _ _ _ h.2]

theorem gTake_ne (t) (p : Fk n) (q) : gTake σ i n t p q ≠ 0 → q.pop = p.pop + t.toNat := by
  induction p generalizing i t <;> cases q <;> cases t <;> simp [gTake, take0, take1, one_apply] <;> grind

theorem take₂_ne {t S T} (h : take₂ σ i n t S T ≠ 0) : cnt T = cnt S + bit t :=
  Prod.ext (gTake_ne _ _ _ (left_ne_zero_of_mul h)) (gTake_ne _ _ _ (right_ne_zero_of_mul h))

/-- The adjoint of `push₂`. -/
def lift (σ : ℕ → Site) (i : ℕ) (t : Bits) (y : Pat (n + 1) → E) (S : Pat n) : E :=
  (rho₂ σ i S)⁻¹ • pull (take₂ σ i n t)ᵀ (fun T => rho₂ σ i T • y T) S

theorem rho₂_pos (h : IsLeg σ N) (i) (S : Pat n) : 0 < rho₂ σ i S := mul_pos (rho_pos h ..) (rho_pos h ..)

theorem total_push (h : IsLeg σ N) (B : Cnt → E →ₗ[ℝ] V →ₗ[ℝ] ℝ) (y : Pat (n + 1) → E) (v) :
    total σ i (fun S => B (cnt S) (y S) (push₂ σ i v S)) =
      total σ i fun S => ∑ t, B (cnt S + bit t) (lift σ i t y S) (v t S) := by
  simp [total, push₂, lift, pull, mul_sum, (rho₂_pos h ..).ne', sum_comm (α := Bits), sum_comm (γ := Pat (n + 1))]
  --> ⊢ ∑ x, ∑ y_1, ∑ x_1, rho₂ σ i x_1 * (take₂ σ i n x y_1 x_1 * ((B (cnt x_1)) (y x_1)) (v x y_1)) = ∑ y_1, ∑ x, ∑ x_1, take₂ σ i n y_1 x x_1 * (rho₂ σ i x_1 * ((B (cnt x + bit y_1)) (y x_1)) (v y_1 x))
  congr! 3 with t _ S _ T
  --> t : Bits;  a✝² : t ∈ univ;  S : Pat n;  a✝¹ : S ∈ univ;  T : Pat (n + 1);  a✝ : T ∈ univ
  --> ⊢ rho₂ σ i T * (take₂ σ i n t S T * ((B (cnt T)) (y T)) (v t S)) = take₂ σ i n t S T * (rho₂ σ i T * ((B (cnt S + bit t)) (y T)) (v t S))
  by_cases e : take₂ σ i n t S T = 0
  --> e : take₂ σ i n t S T = 0
  · simp [e]
  --> e : ¬take₂ σ i n t S T = 0
  · rw [take₂_ne e, mul_left_comm]

def flow (σ : ℕ → Site) (i : ℕ) (Z : Cnt → Form E) (x : Pat n → E) (S : Pat n) : ℝ :=
  2 * Z (cnt S) (x S) (cas₂ σ i x S) + ∑ f, Z (cnt S + bit (f, !f)) (psi₂ σ i x S f) (psi₂ σ i x S f)

theorem total_flow (h : IsFar σ N i) {Z : _ → Form E} (hZ : ∀ k, (Z k).IsSymm) (x : Pat n → E) :
    total σ i (flow σ i Z x) = 0 := by
  refine eq_sum (total_other h hZ 1 x) fun S => congrArg _ ?_
  --> S : Pat n  ⊢ flow σ i Z x S = other σ i Z 1 x S
  simp [flow, other, other₁, cnt, bit, cas₂, psi₂, onSide, kron_pull]
  ring

theorem mark₂_zero {S : Pat n} (h : cnt S = 0) : mark₂ w i S = 0 := by simp_all [cnt, mark₂]

theorem mark₂_mul (c : ℝ) (w : ℕ → ℝ) (i) (S : Pat n) : mark₂ (c * w ·) i S = c * mark₂ w i S := by
  have h {n} (p : Fk n) : mark (c * w ·) i p = c * mark w i p := by induction p generalizing i <;> simp [mul_add, *]
  simp [mark₂, h, mul_add]

theorem Arm.Chain.hardy {C : Arm a b} (h : C.Chain σ N i w) (e : N ≤ i + n) {Z : _ → Form E} (hZ : ∀ k, (Z k).IsSymm)
    (h0 : ∀ k ≠ 0, ∀ x, 0 ≤ Z k x x) (x : Pat n → E) :
    total σ i (fun S => mark₂ w i S * (flow σ i Z x S + C.damp * Z (cnt S) (x S) (x S)) +
      C.h * ∑ f, Z (cnt S + bit (f, !f)) (psi₂ σ i x S f) (psi₂ σ i x S f)) ≤ 0 := by
  obtain ⟨ω, u, c⟩ := h.D
  --> ω : ℕ → Store;  u : (ω i).uu = -C.h
  --> c : ∀ (j : ℕ), i ≤ j → Step (σ j) 0 (w j) (C.damp * w j) (ω j) (ω (j + 1)) (LinearMap.mul ℝ ℝ)
  have := two_sides h.far e c (Z := fun k => if k = 0 then 0 else Z k)
    (fun k => iteInduction (fun _ => by simp) fun e => ⟨hZ k, ⟨h0 k e⟩⟩) 0 0 fun t S => bif t.1 || t.2 then 0 else x S
  have z {n} (S : Pat n) : mark₂ (fun _ => 0) i S = 0 := by simpa using mark₂_mul 0 w i S
  --> z : ∀ {n : ℕ} (S : Pat n), mark₂ (fun x => 0) i S = 0
  simp only [z, add_zero, zero_mul, total, mul_zero, sum_const_zero] at this
  --> this : 0 ≤ ∑ x_1, rho₂ σ i x_1 * ∑ x_2, supply (ω i) (mark₂ w i x_1) (mark₂ (fun j => C.damp * w j) i x_1 - 0) (fun k => if k = 0 then 0 else Z k) (cnt x_1 + bit x_2) (bif x_2.1 || x_2.2 then 0 else x x_1) (cas₂ σ i (fun S => bif x_2.1 || x_2.2 then 0 else x S) x_1) (psi₂ σ i (fun S => bif x_2.1 || x_2.2 then 0 else x S) x_1) (front₂ (fun x_3 => bif x_3.1 || x_3.2 then 0 else x x_1) x_2)
  refine (neg_nonpos.2 this).trans_eq' ((sum_neg_distrib _).symm.trans (sum_congr rfl fun S _ => ?_))
  --> S : Pat n;  x✝ : S ∈ univ
  --> ⊢ -(rho₂ σ i S * ∑ x_1, supply (ω i) (mark₂ w i S) (mark₂ (fun j => C.damp * w j) i S - 0) (fun k => if k = 0 then 0 else Z k) (cnt S + bit x_1) (bif x_1.1 || x_1.2 then 0 else x S) (cas₂ σ i (fun S => bif x_1.1 || x_1.2 then 0 else x S) S) (psi₂ σ i (fun S => bif x_1.1 || x_1.2 then 0 else x S) S) (front₂ (fun x_2 => bif x_2.1 || x_2.2 then 0 else x S) x_1)) = rho₂ σ i S * (fun S => …) S
  have z (f) : cnt S + bit (f, !f) ≠ 0 := by simp [bit]
  simp only [supply, add_right_comm _ (bit _) (bit (_, !_)), add_eq_zero (a := _ + _), z]
  by_cases e : cnt S = 0 <;>
    simp [e, mark₂_zero, mark₂_mul, Fintype.sum_prod_type, flow, cas₂, psi₂, Store.at, front₂, front, u, bit,
      Prod.mk_zero_zero] <;> ring

/-! ### Frames -/

namespace Frame
variable (F : Frame a b) (g : ℝ → ℝ → ℝ)

def dg : Form (ℕ → ℝ) := ∑ i ∈ range F.dim, g (F.c i) (F.c' i) • (LinearMap.mul ℝ ℝ).compl₁₂ (.proj i) (.proj i)

def coord : Two a b →ₗ[ℝ] ℕ → ℝ := .pi fun i => dot (F.co i)

def bil : Form (Two a b) := (F.dg g).comp F.coord F.coord

def st (m : ℝ × ℝ) : (ℕ → ℝ) →ₗ[ℝ] Two a b where
  toFun := F.state m
  map_add' _ _ := by simp [state, mul_add, add_smul, sum_add_distrib]
  map_smul' _ _ := by simp [state, smul_sum, smul_smul, mul_left_comm]

def un (m : ℝ × ℝ) : Two a b →ₗ[ℝ] ℕ → ℝ := .pi fun i => (lev m (F.c' i))⁻¹ • dot (F.co i)

theorem state_eq (m ξ) : F.state m ξ = F.st m ξ := rfl

theorem st_lin (u t ξ) : F.st (u + t, 1) ξ = F.st (u, 1) ξ + t • F.st (1, 0) ξ := by
  simp only [← state_eq, state, lev, smul_sum, ← sum_add_distrib]
  --> ⊢ ∑ i ∈ range F.dim, ((u + t + 1 * F.c' i) * ξ i) • F.vec i = ∑ x ∈ range F.dim, (((u + 1 * F.c' x) * ξ x) • F.vec x + t • ((1 + 0 * F.c' x) * ξ x) • F.vec x)
  congr! 1
  --> a✝ : x✝ ∈ range F.dim
  --> ⊢ ((u + t + 1 * F.c' x✝) * ξ x✝) • F.vec x✝ = ((u + 1 * F.c' x✝) * ξ x✝) • F.vec x✝ + t • ((1 + 0 * F.c' x✝) * ξ x✝) • F.vec x✝
  module

theorem dg_apply (x y) : F.dg g x y = ∑ i ∈ range F.dim, g (F.c i) (F.c' i) * (x i * y i) := by simp [dg]

theorem bil_apply (x y) : F.bil g x y = F.form g x y := dg_apply ..

theorem dg_symm (x y) : F.dg g x y = F.dg g y x := by simp only [dg_apply, mul_comm]

theorem bil_symm (x y) : F.bil g x y = F.bil g y x := dg_symm ..

theorem dg_lin (g' : ℝ → ℝ → ℝ) (p q : ℝ) {f} (h : ∀ c c', f c c' = p * g c c' + q * g' c c') (x y) :
    F.dg f x y = p * F.dg g x y + q * F.dg g' x y := by
  simp only [dg_apply, h, mul_sum, add_mul, sum_add_distrib, mul_assoc]

variable {F g} (h : ∀ i < F.dim, 0 ≤ g (F.c i) (F.c' i))
include h

theorem dg_psd : (F.dg g).IsPosSemidef :=
  ⟨⟨F.dg_symm g⟩, ⟨fun _ => (dg_apply ..).ge.trans' <| sum_nonneg fun i hi => mul_nonneg (h i (mem_range.1 hi)) (mul_self_nonneg _)⟩⟩

theorem bil_psd : (F.bil g).IsPosSemidef := ⟨⟨F.bil_symm g⟩, ⟨fun _ => (dg_psd h).nonneg _⟩⟩

end Frame

theorem size_nonneg (t) : 0 ≤ size t := by unfold size; /-> ⊢ 0 ≤ ↑t.1.toNat + ↑t.2.toNat -/ positivity

open Leg.Frame

theorem Arm.Chain.gainB {C : Arm a b} (h : C.Chain σ N i w) (e : N ≤ i + n) (h0 : ∀ S : Pat n, 0 ≤ mark₂ w i S)
    (ht : 0 ≤ C.B.tt) {F : Cnt → Frame a b} (hF : ∀ k, (F k).Pos 0 0) {G : ℝ → ℝ} (hG : ∀ c > 0, 0 ≤ G c)
    (z z' : Pat (n + 1) → Two a b) :
    total σ i (fun S => ∑ t, let y := lift σ i t (fun T => z' T + mark₂ w i T • z T) S
      (F (cnt S + bit t)).bil (fun c' c => G c' / (mark₂ w i S + (c + C.B.tt * size t))) y y) ≤
    total σ i fun S => (F (cnt S)).bil (fun c' c => G c' / c) (z' S) (z' S) +
      supply C.B.1 (C.B.l * mark₂ w i S) (C.B.μ * mark₂ w i S) (fun k => (F k).bil fun c' _ => G c') (cnt S)
        (z S) (cas₂ σ i z S) (psi₂ σ i z S) 0 := by
  obtain ⟨ω, u, tu, c⟩ := h.B
  --> ω : ℕ → Store;  u : ω i = C.B.toStore;  tu : C.B.tu = 0
  --> c : ∀ (j : ℕ), i ≤ j → StepB (σ j) (w j) (w j) (C.B.l * w j) (C.B.μ * w j) (ω j) (ω (j + 1)) (LinearMap.mul ℝ ℝ)
  simp only [Frame.Pos, zero_add] at hF
  --> hF : ∀ (k : Cnt), ∀ i < (F k).dim, 0 < (F k).c i ∧ 0 < (F k).c' i
  set y := fun T => z' T + mark₂ w i T • z T
  --> ⊢ (total σ i fun S => ∑ t, let y := lift σ i t y S; …) ≤ …
  let v (t S j) := (F (cnt S + bit t)).coord (lift σ i t y S) j / (mark₂ w i S + ((F (cnt S + bit t)).c' j + C.B.tt * size t))
  have h1 := two_sidesB h.far e c (Z := fun k => (F k).dg fun c' _ => G c') (fun k => dg_psd fun j hj => hG _ (hF k j hj).1)
    (u ▸ tu) le_rfl 0 v fun S => (F (cnt S)).coord (z S)
  have h2 := push_lossless₂ h.far e (fun k => (F k).dg fun c' c => G c' * c) v
  --> h2 : (total σ i fun S => (((F (cnt S)).dg fun c' c => G c' * c) (push₂ σ i v S)) (push₂ σ i v S)) = total σ i fun S => ∑ t, (((F (cnt S + bit t)).dg fun c' c => G c' * c) (v t S)) (v t S)
  have h3 := total_push (i := i) h.far.1 (fun k => ((F k).dg fun c' _ => G c') ∘ₗ (F k).coord) y v
  --> h3 : (total σ i fun S => ((((F (cnt S)).dg fun c' x => G c') ∘ₗ (F (cnt S)).coord) (y S)) (push₂ σ i v S)) = total σ i fun S => ∑ t, ((((F (cnt S + bit t)).dg fun c' x => G c') ∘ₗ (F (cnt S + bit t)).coord) (lift σ i t y S)) (v t S)
  have := add_le_add (add_le_add h1 congr(1 * $h2).le) congr(-2 * $h3).le
  simp only [mul_total, total_add] at this
  refine le_of_add_le_add_left ((add_le_add this le_rfl).trans ?_)
  simp only [total_add]
  refine (sum_eq_zero fun S _ => mul_eq_zero_of_right _ ?_).trans_le
    (sum_nonneg fun S _ => mul_nonneg (rho₂_pos h.far.1 ..).le ?_)
  --> S : Pat n;  x✝ : S ∈ univ  ⊢ (long)
  · simp only [bil, LinearMap.BilinForm.comp_apply, LinearMap.comp_apply, dg_apply, mul_sum, ← sum_add_distrib, v, u]
    refine sum_eq_zero fun t _ => sum_eq_zero fun j hj => ?_
    --> t : Bits;  x✝ : t ∈ univ;  j : ℕ;  hj : j ∈ range (F (cnt S + bit t)).dim  ⊢ (long)
    have := (hF _ j (mem_range.1 hj)).2
    --> this : 0 < (F (cnt S + bit t)).c' j  ⊢ (long)
    have := h0 S
    --> this : 0 ≤ mark₂ w i S  ⊢ (long)
    unfold size
    field
  --> S : Pat (n + 1);  x✝ : S ∈ univ  ⊢ (long)
  · simp only [supply, cas₂_map (F · |>.coord), psi₂_map (F · |>.coord), mark₂_mul, u, bil, Store.at, y, Pi.zero_apply,
      LinearMap.BilinForm.comp_apply, LinearMap.comp_apply, map_zero, add_zero, sub_zero, map_add, map_smul,
      LinearMap.add_apply, LinearMap.smul_apply]
    generalize push₂ σ i v S = p, (F (cnt S)).coord (z' S) = q
    --> p q : ℕ → ℝ  ⊢ (long)
    have : 2 * (F (cnt S)).dg (fun c' _ => G c') q p ≤
        (F (cnt S)).dg (fun c' c => G c' * c) p p + (F (cnt S)).dg (fun c' c => G c' / c) q q := by
      simp only [dg_apply, mul_sum, ← sum_add_distrib]
      --> ⊢ ∑ i ∈ range (F (cnt S)).dim, 2 * (G ((F (cnt S)).c i) * (q i * p i)) ≤ ∑ x ∈ range (F (cnt S)).dim, (G ((F (cnt S)).c x) * (F (cnt S)).c' x * (p x * p x) + G ((F (cnt S)).c x) / (F (cnt S)).c' x * (q x * q x))
      gcongr ∑ _ ∈ _, ?_ with j hj
      --> j : ℕ;  hj : j ∈ range (F (cnt S)).dim
      --> ⊢ 2 * (G ((F (cnt S)).c j) * (q j * p j)) ≤ G ((F (cnt S)).c j) * (F (cnt S)).c' j * (p j * p j) + G ((F (cnt S)).c j) / (F (cnt S)).c' j * (q j * q j)
      obtain ⟨a, b⟩ := hF _ j (mem_range.1 hj)
      --> C : Arm a✝ b✝;  F : Cnt → Frame a✝ b✝;  z z' y : Pat (n + 1) → Two a✝ b✝;  a : 0 < (F (cnt S)).c j
      --> b : 0 < (F (cnt S)).c' j
      field_simp
      --> ⊢ 2 * G ((F (cnt S)).c j) * q j * p j * (F (cnt S)).c' j ≤ G ((F (cnt S)).c j) * (p j ^ 2 * (F (cnt S)).c' j ^ 2 + q j ^ 2)
      linarith [mul_nonneg (hG _ a) (sq_nonneg (q j - (F (cnt S)).c' j * p j))]
    --> this : 2 * (((F (cnt S)).dg fun c' x => G c') q) p ≤ (((F (cnt S)).dg fun c' c => G c' * c) p) p + (((F (cnt S)).dg fun c' c => G c' / c) q) q
    --> ⊢ (long)
    linear_combination this

namespace Data
variable (D : Data a b) (G : Two a b) (M M' : Bool → Two a b) (l : Cnt) (m : ℝ × ℝ)

structure Ok : Prop where
  rA : 0 ≤ D.rA
  rB : 0 ≤ D.rB
  H : D.H.Valid D.P
  P : D.P.Valid D.H
  A (k l) : (D.A k l).Pos (D.H.lo k l) (D.P.lo l k)
  B (k l) : (D.B k l).Pos 0 0

theorem Ok.flip {D : Data a b} (h : D.Ok) : D.flip.Ok :=
  ⟨h.rA, h.rB, h.P, h.H, fun _ _ _ e => (h.A _ _ _ e).symm, fun _ _ _ e => (h.B _ _ _ e).symm⟩

def ZX (g : ℝ → ℝ) (k : Cnt) := (D.X k l).dg fun c c' => g c * lev m c'
def ZA (g : ℝ → ℝ) (k : Cnt) := (D.A k l).bil fun c c' => D.rA * g c / lev m c'
def ZB (g : ℝ → ℝ) (s : Bits) (k : Cnt) :=
  (D.B k (l + bit s)).flip.bil fun c' c => D.rB * g c * lev m (c' + D.P.B.tt * size s)

def UA (g : ℝ → ℝ) (k : Cnt) : Form (ℕ → ℝ) := ∑ t, let R := twice M t ∘ₗ (D.X k l).st m; (D.ZA l m g (k + bit t)).comp R R
def UB (e : ℝ × ℝ) (g : ℝ → ℝ) (k : Cnt) : Form (ℕ → ℝ) :=
  ∑ s, let R := twice M' s ∘ₗ (D.X k l).flip.st e; (D.ZB l m g s k).comp R R

theorem ZA_lin (p q : ℝ) {g} (h : ∀ c, g c = p + q * c) (k x y) :
    D.ZA l m g k x y = p * D.ZA l m 1 k x y + q * D.ZA l m id k x y :=
  dg_lin _ _ _ p q (fun _ _ => by simp [h]; ring) ..

theorem TA_eq (p q : ℝ) {g} (h : ∀ c, g c = p + q * c) (k ξ) : D.TA M k l m ξ g =
    p * D.UA M l m 1 k ξ ξ + q * (D.UA M l m id k ξ ξ +
      ∑ t, D.H.A.tt * size t * let x := twice M t ((D.X k l).st m ξ); D.ZA l m 1 (k + bit t) x x) := by
  simp only [UA, LinearMap.sum_apply, mul_sum, ← sum_add_distrib]
  --> ⊢ D.TA M k l m ξ g = ∑ x, (p * ((LinearMap.BilinForm.comp (D.ZA l m 1 (k + bit x)) (twice M x ∘ₗ (D.X k l).st m) (twice M x ∘ₗ (D.X k l).st m)) ξ) ξ + q * (((LinearMap.BilinForm.comp (D.ZA l m id (k + bit x)) (twice M x ∘ₗ (D.X k l).st m) (twice M x ∘ₗ (D.X k l).st m)) ξ) ξ + D.H.A.tt * size x * ((D.ZA l m 1 (k + bit x)) ((twice M x) (((D.X k l).st m) ξ))) ((twice M x) (((D.X k l).st m) ξ))))
  refine sum_congr rfl fun t _ => (bil_apply ..).symm.trans <|
    (D.ZA_lin l m (p + q * D.H.A.tt * size t) q (g := fun c => g (c + _)) (fun _ => by rw [h]; ring) ..).trans ?_
  --> t : Bits;  x✝ : t ∈ univ  ⊢ (long)
  simp [state_eq]
  ring

theorem TB_eq (p : ℝ) (g : ℝ → ℝ) {f} (h : ∀ c, f c = p * g c) (e k ξ) :
    D.TB M' k l m ξ e f = p * D.UB M' l m e g k ξ ξ := by
  simp [TB, UB, ZB, bil_apply, form, mul_sum, h, state_eq, mul_assoc, mul_left_comm p]

theorem diag_eq (p q : ℝ) {g} (h : ∀ c c', g c c' = (p + q * c) * lev m c') (k ξ) :
    (D.X k l).diag g ξ = p * D.ZX l m 1 k ξ ξ + q * D.ZX l m id k ξ ξ :=
  (dg_apply ..).symm.trans (dg_lin _ _ _ p q (fun _ _ => by simp [h]; ring) ..)

theorem slope_eq (k ξ) : D.slope M M' k l m ξ =
    D.H.A.l * D.UA M l m 1 k ξ ξ + D.H.B.l * D.UB M' l m (1, 0) 1 k ξ ξ - D.ZX l m 1 k ξ ξ := by
  rw [slope, TA_eq _ _ _ _ D.H.A.l 0, TB_eq _ _ _ _ D.H.B.l 1, diag_eq _ _ m 1 0] <;> simp

def edge (k : Cnt) (ξ υ : ℕ → ℝ) (f : Bool) : ℝ := ∑ t, Store.at ⟨D.H.A.tt, D.H.A.tu, D.H.loss D.H.A⟩
  (D.ZA l m 1 (k + bit (f, !f) + bit t)) (front₂ (twice M · ((D.X k l).st m ξ)) t f) (twice M t ((D.X (k + bit (f, !f)) l).st m υ))

theorem half_eq (k n ξ υ) : D.half G M M' k l n m ξ υ = D.H.res k l n m ((D.X k l).st m ξ) +
    (D.H.gain D.H.A * n.1 * D.UA M l m 1 k ξ ξ + n.2 * D.UA M l m id k ξ ξ) + n.2 * D.UB M' l m (0, 1) (·⁻¹) k ξ ξ +
    n.1 * (D.H.gain D.H.B * D.UB M' l m (1, 0) 1 k ξ ξ - D.H.damp * D.ZX l m 1 k ξ ξ) + ∑ f, let k' := k + bit (f, !f)
      2 * dot ((D.X k l).flip.st n ξ) (side G f ((D.X k' l).st m (υ f))) - lev n D.H.h * D.ZX l m 1 k' (υ f) (υ f) +
      n.2 * (D.edge M l m k ξ (υ f) f + D.H.loss D.H.B * D.UB M' l m (1, 0) 1 k' (υ f) (υ f) - D.ZX l m id k' (υ f) (υ f)) := by
  have a (p) := @TA_eq _ _ D M l m p 0 (fun _ => p) (by simp)
  --> D : Data a✝ b;  G : Two a✝ b;  M M' : Bool → Two a✝ b
  --> a : ∀ (p : ℝ) (k : Cnt) (ξ : ℕ → ℝ), (D.TA M k l m ξ fun x => p) = p * ((D.UA M l m 1 k) ξ) ξ + 0 * (((D.UA M l m id k) ξ) ξ + ∑ t, D.H.A.tt * size t * have x := (twice M t) (((D.X k l).st m) ξ); ((D.ZA l m 1 (k + bit t)) x) x)
  have b (p) := @TB_eq _ _ D M' l m p 1 (fun _ => p) (by simp)
  --> D : Data a✝ b✝;  G : Two a✝ b✝;  M M' : Bool → Two a✝ b✝
  --> b : ∀ (p : ℝ) (e : ℝ × ℝ) (k : Cnt) (ξ : ℕ → ℝ), (D.TB M' k l m ξ e fun x => p) = p * ((D.UB M' l m e 1 k) ξ) ξ
  have c (p k x y) : D.formA k l m (fun _ => p) x y = _ := (bil_apply ..).symm.trans (D.ZA_lin l m p 0 (by simp) k x y)
  --> c : ∀ (p : ℝ) (k : Cnt) (x y : Two a✝ b✝), D.formA k l m (fun x => p) x y = p * ((D.ZA l m 1 k) x) y + 0 * ((D.ZA l m id k) x) y
  simp only [half, body, port, cross, a, b, c, TA_eq _ _ _ _ (D.H.gain _ * n.1) n.2 fun _ => rfl,
    TB_eq _ _ _ _ n.2 (·⁻¹) (div_eq_mul_inv _),
    D.diag_eq l m (D.H.damp * n.1) 0 (g := fun _ c' => D.H.damp * n.1 * lev m c') (by simp),
    D.diag_eq l m (lev n D.H.h) n.2 (g := fun c c' => lev n (c + D.H.h) * lev m c') (by grind [lev])]
  simp [edge, UA, Store.at, Fintype.sum_prod_type, front₂, front, size, bit, state_eq, ← dot_apply, add_assoc k]
  ring

def QA (σ : ℕ → Site) (i : ℕ) (w : ℕ → ℝ) (x : Pat n → Two a b) : ℝ :=
  total σ i fun S => let z := push₂ σ i (fun t T => twice M t (x T)) S; D.ZA l m (mark₂ w i S + ·) (cnt S) z z

def QB (σ : ℕ → Site) (i : ℕ) (w : ℕ → ℝ) (y : Pat (n + 1) → Two a b) : ℝ :=
  ∑ s, total σ i fun S => ∑ t, let z := lift σ i t (fun T => twice M' s (y T)) S
    (D.B (cnt S + bit t) (l + bit s)).flip.bil
      (fun c' c => D.rB * lev m (c' + D.P.B.tt * size s) / (mark₂ w i S + (c + D.H.B.tt * size t))) z z

variable {D M M' l}

theorem Ok.psd (ok : D.Ok) {W k} (hW : D.P.lo l k ≤ W) : (D.ZA l (W, 1) 1 k).IsPosSemidef :=
  bil_psd fun j hj => div_nonneg (by simp [ok.rA]) (by grind [lev, ok.A k l j hj])

theorem Ok.arm (ok : D.Ok) (h : D.H.Chain σ N i w) (e : N ≤ i + n) {W} (hW : ∀ k, D.P.lo l k ≤ W)
    (hS : ∀ k ≠ 0, ∀ ξ, D.slope M M' k l (W, 1) ξ ≤ 0) (ξ : Pat (n + 1) → ℕ → ℝ) {x y : Pat (n + 1) → _}
    (hx : x = fun S => (D.X (cnt S) l).st (W, 1) (ξ S)) (hy : y = fun S => (D.X (cnt S) l).flip.st (mark₂ w i S, 1) (ξ S))
    (hξ : ∀ S, dot (y S) (cas₂ σ i x S) = D.ZX l (W, 1) (lev (mark₂ w i S, 1)) (cnt S) (ξ S) (cas₂ σ i ξ S)) :
    D.QA M l (W, 1) σ i w x + D.QB M' l (W, 1) σ i w y ≤ total σ i fun S =>
      D.half G M M' (cnt S) l (mark₂ w i S, 1) (W, 1) (ξ S) (psi₂ σ i ξ S) - D.H.res (cnt S) l (mark₂ w i S, 1) (W, 1) (x S) -
        2 * dot (y S) (cas₂ σ i x S + ∑ f, side G f (psi₂ σ i x S f)) := by
  have e' : N ≤ i + (n + 1) := by omega
  have st (F : Frame a b) (t ξ) : F.st (t, 1) ξ = F.st (0, 1) ξ + t • F.st (1, 0) ξ := by rw [← st_lin, zero_add]
  have A : D.QA M l (W, 1) σ i w x ≤ _ := le_of_eq_of_le
    (by simp only [QA, total_add, add_zero, one_mul, fun p => @ZA_lin _ _ D l (W, 1) p 1 (p + ·) (by simp)]) <|
    add_le_add (two_sides h.far e' h.A.choose_spec.2 (fun k => ok.psd (hW k)) 0 0 fun t T => twice M t (x T))
    (push_lossless₂ h.far e' (D.ZA l (W, 1) id) fun t T => twice M t (x T)).le
  have B : D.QB M' l (W, 1) σ i w y ≤ _ := le_of_eq_of_le (by simp only [QB, hy, st _ (mark₂ ..), map_add, map_smul]) <|
    sum_le_sum fun s (_ : s ∈ univ) => h.gainB e (fun S => (ok.H.lo _ l).1.trans (h.lo S l)) ok.H.store.1
    (F := fun k => (D.B k (l + bit s)).flip) (ok.flip.B _) (G := fun c => D.rB * lev (W, 1) (c + D.P.B.tt * size s))
    (fun c hc => mul_nonneg ok.rB <| by
      --> s : Bits;  x✝ : s ∈ univ;  c : ℝ;  hc : c > 0  ⊢ 0 ≤ lev (W, 1) (c + D.P.B.tt * size s)
      have := (ok.P.lo l l).1.trans (hW l); have := ok.P.store.1; unfold lev size; /-> this✝ : 0 ≤ W;  this : 0 ≤ D.P.B.tt  ⊢ 0 ≤ (W, 1).1 + (W, 1).2 * (c + D.P.B.tt * (↑s.1.toNat + ↑s.2.toNat)) -/ positivity)
    (fun S => twice M' s ((D.X (cnt S) l).flip.st (1, 0) (ξ S))) fun S => twice M' s ((D.X (cnt S) l).flip.st (0, 1) (ξ S))
  have H := h.hardy e' (Z := D.ZX l (W, 1) 1 - D.H.A.l • D.UA M l (W, 1) 1 - D.H.B.l • D.UB M' l (W, 1) (1, 0) 1)
    (fun k => ⟨fun x y => by simp [ZX, UA, UB, ZA, ZB, dg_symm, bil_symm]⟩)
    (fun k hk ξ => by have := hS k hk ξ; simp [slope_eq] at this ⊢; linarith) ξ
  refine (add_le_add A B).trans (le_trans ?_ (add_le_of_nonpos_right
    (add_nonpos H (total_flow h.far (Z := D.ZX l (W, 1) id) (fun k => ⟨dg_symm _ _⟩) ξ).le)))
  simp only [sum_total, total_add]
  refine total_le h.far.1 fun S => le_of_eq ?_
  --> S : Pat (n + 1)  ⊢ (long)
  have d : dot (y S) (cas₂ σ i x S) = mark₂ w i S * D.ZX l (W, 1) 1 (cnt S) (ξ S) (cas₂ σ i ξ S) +
      1 * D.ZX l (W, 1) id (cnt S) (ξ S) (cas₂ σ i ξ S) :=
    (hξ S).trans (dg_lin _ _ _ _ 1 (by simp [lev, add_mul]) ..)
  rw [map_add (dot _), d]
  have z (s k) : (D.B k (l + bit s)).flip.bil (fun c' _ => D.rB * lev (W, 1) (c' + D.P.B.tt * size s)) = D.ZB l (W, 1) 1 s k ∧
      (D.B k (l + bit s)).flip.bil (fun c' c => D.rB * lev (W, 1) (c' + D.P.B.tt * size s) / c) = D.ZB l (W, 1) (·⁻¹) s k := by
    simp [ZB, div_eq_mul_inv, mul_right_comm]
  --> z : ∀ (s : Bits) (k : Cnt), ((D.B k (l + bit s)).flip.bil fun c' x => D.rB * lev (W, 1) (c' + D.P.B.tt * size s)) = D.ZB l (W, 1) 1 s k ∧ ((D.B k (l + bit s)).flip.bil fun c' c => D.rB * lev (W, 1) (c' + D.P.B.tt * size s) / c) = D.ZB l (W, 1) (fun x => x⁻¹) s k
  --> ⊢ (long)
  have u (F : Cnt → Frame a b) (m) := And.intro (@psi₂_map σ i _ _ _ _ _ _ _ (fun k => (F k).st m) ξ S)
    (@cas₂_map σ i _ _ _ _ _ _ _ (fun k => (F k).st m) ξ S)
  --> u : ∀ (F : Cnt → Frame a b) (m : ℝ × ℝ), (∀ (f : Bool), psi₂ σ i (fun S => ((F (cnt S)).st m) (ξ S)) S f = ((F (cnt S + bit (f, !f))).st m) (psi₂ σ i ξ S f)) ∧ cas₂ σ i (fun S => ((F (cnt S)).st m) (ξ S)) S = ((F (cnt S)).st m) (cas₂ σ i ξ S)
  --> ⊢ (long)
  have v (R : Two a b →ₗ[ℝ] Two a b) (x : Pat (n + 1) → _) := And.intro (@psi₂_map σ i _ _ _ _ _ _ _ (fun _ => R) x S)
    (@cas₂_map σ i _ _ _ _ _ _ _ (fun _ => R) x S)
  --> v : ∀ (R : Two a b →ₗ[ℝ] Two a b) (x : Pat (n + 1) → Two a b), (∀ (f : Bool), psi₂ σ i (fun S => R (x S)) S f = R (psi₂ σ i x S f)) ∧ cas₂ σ i (fun S => R (x S)) S = R (cas₂ σ i x S)
  --> ⊢ (long)
  simp only [supply, hx, hy, z, mark₂_mul, v, u (D.X · l), u (D.X · l |>.flip), h.A.choose_spec.1]
  simp [half_eq, flow, UA, UB, edge, Store.at, Fintype.sum_prod_type, bit, add_assoc (cnt S), Arm.gain, Arm.loss, lev]
  ring

end Data

end

end SB.Leg

end

section -- SB.LegCone


/-! `half` is linear in its own leg's `N`, and convex in the other's. So the corners suffice. -/

namespace SB.Leg
open Matrix Finset Leg.Frame Data

noncomputable section
variable {σP σH : ℕ → Site} {a b : ℕ} {u v t : ℝ} {k l : Cnt} {n m : ℝ × ℝ}

theorem frac_le {c : ℝ} (hc : 0 < u + c) (ht : 0 ≤ t) (x y : ℝ) :
    (x + t * y) ^ 2 / lev (u + t, 1) c ≤ x ^ 2 / lev (u, 1) c + t * y ^ 2 / lev (1, 0) c := by
  simp only [lev, one_mul, add_right_comm u t, zero_mul, add_zero]
  --> ⊢ (x + t * y) ^ 2 / (u + c + t) ≤ x ^ 2 / (u + c) + t * y ^ 2 / 1
  field_simp
  --> ⊢ (x + t * y) ^ 2 * (u + c) ≤ (u + c + t) * (x ^ 2 + t * y ^ 2 * (u + c))
  linarith [mul_nonneg ht (sq_nonneg (x - (u + c) * y))]

theorem bil_le {F : Frame a b} (g : ℝ → ℝ) (h : ∀ j < F.dim, 0 ≤ g (F.c j) ∧ 0 < u + F.c' j) (ht : 0 ≤ t) (x y) :
    F.bil (g · / lev (u + t, 1) ·) (x + t • y) (x + t • y) ≤
      F.bil (g · / lev (u, 1) ·) x x + t * F.bil (g · / lev (1, 0) ·) y y := by
  simp only [bil_apply, form, mul_sum, ← sum_add_distrib]
  --> ⊢ ∑ x_1 ∈ range F.dim, g (F.c x_1) / lev (u + t, 1) (F.c' x_1) * (gDot (F.co x_1) (x + t • y) * gDot (F.co x_1) (x + t • y)) ≤ ∑ x_1 ∈ range F.dim, (g (F.c x_1) / lev (u, 1) (F.c' x_1) * (gDot (F.co x_1) x * gDot (F.co x_1) x) + t * (g (F.c x_1) / lev (1, 0) (F.c' x_1) * (gDot (F.co x_1) y * gDot (F.co x_1) y)))
  refine sum_le_sum fun j hj => ?_
  --> j : ℕ;  hj : j ∈ range F.dim
  --> ⊢ g (F.c j) / lev (u + t, 1) (F.c' j) * (gDot (F.co j) (x + t • y) * gDot (F.co j) (x + t • y)) ≤ g (F.c j) / lev (u, 1) (F.c' j) * (gDot (F.co j) x * gDot (F.co j) x) + t * (g (F.c j) / lev (1, 0) (F.c' j) * (gDot (F.co j) y * gDot (F.co j) y))
  obtain ⟨_, hc⟩ := h j (mem_range.1 hj)
  --> left✝ : 0 ≤ g (F.c j);  hc : 0 < u + F.c' j
  simp only [← dot_apply, map_add, map_smul]
  --> ⊢ g (F.c j) / lev (u + t, 1) (F.c' j) * (((dot (F.co j)) x + t • (dot (F.co j)) y) * ((dot (F.co j)) x + t • (dot (F.co j)) y)) ≤ g (F.c j) / lev (u, 1) (F.c' j) * ((dot (F.co j)) x * (dot (F.co j)) x) + t * (g (F.c j) / lev (1, 0) (F.c' j) * ((dot (F.co j)) y * (dot (F.co j)) y))
  linear_combination g (F.c j) * frac_le hc ht (dot (F.co j) x) (dot (F.co j) y)

theorem lev_lin (u t c) : lev (u + t, 1) c = lev (u, 1) c + t * lev (1, 0) c := by grind [lev]

def Arm.Allows (C : Arm a b) (k l : Cnt) (u : ℝ) : Prop := C.lo k l ≤ u ∧ (k = 0 → u = 0)

def Above (u : ℝ) (n : ℝ × ℝ) : Prop := 0 ≤ n.2 ∧ n.2 * u ≤ n.1

theorem Above.lev {c} (h : Above u n) (e : 0 ≤ u + c) : 0 ≤ lev n c := by
  unfold Leg.lev; /-> ⊢ 0 ≤ n.1 + n.2 * c -/ linarith [mul_nonneg h.1 e, h.2]

theorem res_le {C C' : Arm a b} (h : C.Valid C') (hn : Above (C.lo k l) n) (ht : 0 ≤ t) (x y) :
    C.res k l n (C'.lo l k + t, 1) (x + t • y) ≤ C.res k l n (C'.lo l k, 1) x + t * C.res k l n (1, 0) y := by
  obtain ⟨p, q, r⟩ := h.pos k l
  --> p : 0 < C.lo k l + C.γ k;  q : 0 < C'.lo l k + C.γ' l;  r : (C.R k l).Pos (C.lo k l) (C'.lo l k)
  simp only [Arm.res, mul_add, ← bil_apply]
  refine (add_le_add ?_ (bil_le _ (fun j hj => ⟨hn.lev (r j hj).1.le, (r j hj).2⟩) ht ..)).trans_eq (add_add_add_comm ..)
  --> ⊢ lev n (C.γ k) / lev (C'.lo l k + t, 1) (C.γ' l) * ∑ s, ∑ t_1, (x + t • y) s t_1 ^ 2 / C.g k l s t_1 ≤ lev n (C.γ k) / lev (C'.lo l k, 1) (C.γ' l) * ∑ s, ∑ t, x s t ^ 2 / C.g k l s t + t * (lev n (C.γ k) / lev (1, 0) (C.γ' l) * ∑ s, ∑ t, y s t ^ 2 / C.g k l s t)
  simp only [mul_sum, ← sum_add_distrib, Matrix.add_apply, Matrix.smul_apply]
  --> ⊢ ∑ x_1, ∑ i, … * ((x x_1 i + t • y x_1 i) ^ 2 / C.g k l x_1 i) ≤ ∑ x_1, ∑ x_2, (… * (x x_1 x_2 ^ 2 / C.g k l x_1 x_2) + t * (lev n (C.γ k) / lev (1, 0) (C.γ' l) * (y x_1 x_2 ^ 2 / C.g k l x_1 x_2)))
  gcongr with i _ j
  --> i : Side a b;  a✝¹ : i ∈ univ;  j : Side a b;  a✝ : j ∈ univ
  --> ⊢ … * ((x i j + t • y i j) ^ 2 / C.g k l i j) ≤ … * (x i j ^ 2 / C.g k l i j) + t * (lev n (C.γ k) / lev (1, 0) (C.γ' l) * (y i j ^ 2 / C.g k l i j))
  linear_combination mul_le_mul_of_nonneg_left (frac_le q ht (x i j) (y i j)) (div_nonneg (hn.lev p.le) (h.nonneg k l i j))

section
variable {D : Data a b} {G : Two a b} {M M' : Bool → Two a b} {ξ : ℕ → ℝ} {υ : Bool → ℕ → ℝ}

theorem ZX_lin (g k x y) : D.ZX l (u + t, 1) g k x y = 1 * D.ZX l (u, 1) g k x y + t * D.ZX l (1, 0) g k x y :=
  dg_lin _ _ _ 1 t (by grind [lev]) ..

theorem UB_lin (e g k x y) : D.UB M l (u + t, 1) e g k x y = 1 * D.UB M l (u, 1) e g k x y + t * D.UB M l (1, 0) e g k x y := by
  simp only [UB, LinearMap.sum_apply, mul_sum, ← sum_add_distrib]
  --> ⊢ ∑ d, ((LinearMap.BilinForm.comp (D.ZB l (u + t, 1) g d k) (twice M d ∘ₗ (D.X k l).flip.st e) (twice M d ∘ₗ (D.X k l).flip.st e)) x) y = ∑ x_1, (1 * ((LinearMap.BilinForm.comp (D.ZB l (u, 1) g x_1 k) (twice M x_1 ∘ₗ (D.X k l).flip.st e) (twice M x_1 ∘ₗ (D.X k l).flip.st e)) x) y + t * ((LinearMap.BilinForm.comp (D.ZB l (1, 0) g x_1 k) (twice M x_1 ∘ₗ (D.X k l).flip.st e) (twice M x_1 ∘ₗ (D.X k l).flip.st e)) x) y)
  exact sum_congr rfl fun _ _ => dg_lin _ _ _ 1 t (by grind [lev]) ..

theorem half_lin : D.half G M M' k l (u + t, 1) m ξ υ = D.half G M M' k l (u, 1) m ξ υ + t * D.half G M M' k l (1, 0) m ξ υ := by
  have this (x) : D.H.res k l (u + t, 1) m x = D.H.res k l (u, 1) m x + t * D.H.res k l (1, 0) m x := by
    simp only [Arm.res, form, lev_lin, add_div, add_mul, sum_add_distrib, mul_div_assoc, mul_assoc, ← mul_sum]
    ring
  simp [half_eq, this, st_lin, lev]
  ring

theorem Arm.Valid.anti {C C' : Arm a b} (h : C.Valid C') (k l) : ∀ s, C.lo k (l + bit s) ≤ C.lo k l
  | (false, false) => le_rfl
  | (true, false) => (h.lo k l).2 true
  | (false, true) => (h.lo k l).2 false
  | (true, true) => ((h.lo k (l + _)).2 true).trans ((h.lo k l).2 false)

theorem of_corners {C C' : Arm a b} (ok : C.Valid C') (f : ℝ × ℝ → ℝ) (hu : C.Allows k l u)
    (c : ∀ t ≥ 0, f (C.lo k l + t, 1) ≤ f (C.lo k l, 1) + t * f (1, 0))
    (h : ∀ n, C.IsCorner k l n → (k = 0 → n = (u, 1)) → f n ≤ 0) : f (u, 1) ≤ 0 := by
  by_cases e : k = 0
  --> e : k = 0
  · exact h _ (.inl <| by grind [hu.1, hu.2, (ok.lo k l).1]) fun _ => rfl
  --> e : ¬k = 0
  · simpa using (c _ (sub_nonneg.2 hu.1)).trans <| add_nonpos (h _ (.inl rfl) (absurd · e)) <|
      mul_nonpos_of_nonneg_of_nonpos (sub_nonneg.2 hu.1) (h _ (.inr ⟨e, rfl⟩) (absurd · e))

theorem ZA_le (ok : D.Ok) (hu : D.P.lo l k ≤ u) (ht : 0 ≤ t) (g : ℝ → ℝ) (h : ∀ j < (D.A k l).dim, 0 ≤ g ((D.A k l).c j))
    (x : ℝ × ℝ → Two a b) (hx : x (u + t, 1) = x (u, 1) + t • x (1, 0)) : D.ZA l (u + t, 1) g k (x (u + t, 1)) (x (u + t, 1)) ≤
      D.ZA l (u, 1) g k (x (u, 1)) (x (u, 1)) + t * D.ZA l (1, 0) g k (x (1, 0)) (x (1, 0)) :=
  hx ▸ bil_le (D.rA * g ·) (fun j hj => ⟨mul_nonneg ok.rA (h j hj), by linarith [ok.A k l j hj]⟩) ht ..

theorem slope_le (ok : D.Ok) (h : ∀ m, D.P.IsCorner l k m → D.slope M M' k l m ξ ≤ 0) (hu : D.P.Allows l k u) :
    D.slope M M' k l (u, 1) ξ ≤ 0 := by
  refine of_corners ok.P (D.slope M M' k l · ξ) hu (fun t ht => ?_) fun m e _ => h m e
  --> t : ℝ;  ht : t ≥ 0
  --> ⊢ D.slope M M' k l (D.P.lo l k + t, 1) ξ ≤ D.slope M M' k l (D.P.lo l k, 1) ξ + t * D.slope M M' k l (1, 0) ξ
  have := sum_le_sum fun s (_ : s ∈ univ) => ZA_le ok (ok.P.anti l k s) ht 1 (by simp)
    (fun m => twice M s ((D.X k l).st m ξ)) (by simp [st_lin])
  simp only [slope_eq, ZX_lin, UB_lin, UA, LinearMap.sum_apply, LinearMap.BilinForm.comp_apply, LinearMap.comp_apply]
  rw [sum_add_distrib, ← mul_sum] at this
  linear_combination mul_le_mul_of_nonneg_left this ok.H.store.2.2

theorem half_le (ok : D.Ok) (cv : D.Convex) (hn : Above (D.H.lo k l) n) (ht : 0 ≤ t) :
    D.half G M M' k l n (D.P.lo l k + t, 1) ξ υ ≤
      D.half G M M' k l n (D.P.lo l k, 1) ξ υ + t * D.half G M M' k l n (1, 0) ξ υ := by
  let x (m s) := twice M s ((D.X k l).st m ξ)
  let z (m f s) := twice M s ((D.X (k + bit (f, !f)) l).st m (υ f)) + (D.H.A.tu / D.H.loss D.H.A) • front₂ (x m) s f
  let p (s) := D.H.gain D.H.A * n.1 + n.2 * (D.H.A.tt - D.H.A.tu ^ 2 / D.H.loss D.H.A) * size s
  have h0 := ok.H.store.2.1
  --> h0 : 0 < D.H.loss D.H.A
  have e (m) : D.H.gain D.H.A * n.1 * D.UA M l m 1 k ξ ξ + n.2 * (D.UA M l m id k ξ ξ + ∑ f, D.edge M l m k ξ (υ f) f) =
      ∑ s, D.ZA l m (p s + n.2 * ·) (k + bit s) (x m s) (x m s) +
        n.2 * D.H.loss D.H.A * ∑ f, ∑ s, D.ZA l m 1 (k + bit (f, !f) + bit s) (z m f s) (z m f s) := by
    simp only [fun s => D.ZA_lin l m (p s) n.2 fun _ => rfl]
    --> ⊢ … = ∑ x_1, (p x_1 * ((D.ZA l m 1 (k + bit x_1)) (x m x_1)) (x m x_1) + n.2 * ((D.ZA l m id (k + bit x_1)) (x m x_1)) (x m x_1)) + …
    have s (g k x y) : D.ZA l m g k x y = D.ZA l m g k y x := bil_symm ..
    simp [UA, edge, Store.at, s _ _ (twice M _ (st _ m ξ)) (twice M _ (st _ m (υ _))),
      x, z, p, Fintype.sum_prod_type, front₂, front, bit, size, add_assoc k]
    field
  have h1 := sum_le_sum fun s (_ : s ∈ univ) => ZA_le ok (ok.P.anti l k s) ht (p s + n.2 * ·)
    (fun j hj => by
      --> s : Bits;  x✝ : s ∈ univ;  j : ℕ;  hj : j < (D.A (k + bit s) l).dim
      --> ⊢ 0 ≤ p s + n.2 * (D.A (k + bit s) l).c j
      linear_combination mul_nonneg hn.1 (cv k l s j hj) + mul_le_mul_of_nonneg_left hn.2 (zero_le_one.trans ok.H.gain))
    (x · s) (by simp [x, st_lin])
  --> h1 : ∑ i, ((D.ZA l (D.P.lo l k + t, 1) (fun x => p i + n.2 * x) (k + bit i)) (x (D.P.lo l k + t, 1) i)) (x (D.P.lo l k + t, 1) i) ≤ ∑ i, (((D.ZA l (D.P.lo l k, 1) (fun x => p i + n.2 * x) (k + bit i)) (x (D.P.lo l k, 1) i)) (x (D.P.lo l k, 1) i) + t * ((D.ZA l (1, 0) (fun x => p i + n.2 * x) (k + bit i)) (x (1, 0) i)) (x (1, 0) i))
  have h2 := sum_le_sum fun f (_ : f ∈ univ) => sum_le_sum fun s (_ : s ∈ univ) =>
    ZA_le ok ((ok.P.anti l _ s).trans (ok.P.anti l k (f, !f))) ht 1 (by simp) (z · f s)
    (by rcases s with ⟨_ | _, _ | _⟩ <;> cases f <;> simp [z, x, st_lin, front₂, front] <;> module)
  --> h2 : ∑ i, ∑ i_1, ((D.ZA l (D.P.lo l k + t, 1) 1 (k + bit (i, !i) + bit i_1)) (z (D.P.lo l k + t, 1) i i_1)) (z (D.P.lo l k + t, 1) i i_1) ≤ ∑ i, ∑ i_1, (((D.ZA l (D.P.lo l k, 1) 1 (k + bit (i, !i) + bit i_1)) (z (D.P.lo l k, 1) i i_1)) (z (D.P.lo l k, 1) i i_1) + t * ((D.ZA l (1, 0) 1 (k + bit (i, !i) + bit i_1)) (z (1, 0) i i_1)) (z (1, 0) i i_1))
  simp only [sum_add_distrib, ← mul_sum] at h1 h2
  --> h1 : … ≤ ∑ x_1, ((D.ZA l (D.P.lo l k, 1) (fun x => p x_1 + n.2 * x) (k + bit x_1)) (x (D.P.lo l k, 1) x_1)) (x (D.P.lo l k, 1) x_1) + t * ∑ i, …
  --> h2 : … ≤ ∑ x, ∑ x_1, ((D.ZA l (D.P.lo l k, 1) 1 (k + bit (x, !x) + bit x_1)) (z (D.P.lo l k, 1) x x_1)) (z (D.P.lo l k, 1) x x_1) + t * ∑ i, ∑ i_1, …
  simp only [half_eq, ZX_lin, UB_lin, st_lin, map_add, map_smul, Fintype.sum_bool] at e h2 ⊢
  --> e : ∀ (m : ℝ × ℝ), … + n.2 * (((D.UA M l m id k) ξ) ξ + (D.edge M l m k ξ (υ true) true + D.edge M l m k ξ (υ false) false)) = … + n.2 * D.H.loss D.H.A * (∑ s, ((D.ZA l m 1 (k + bit (true, !true) + bit s)) (z m true s)) (z m true s) + ∑ s, ((D.ZA l m 1 (k + bit (false, !false) + bit s)) (z m false s)) (z m false s))
  --> ⊢ (long)
  linear_combination e (D.P.lo l k + t, 1) - e (D.P.lo l k, 1) - t * e (1, 0) + h1 +
    mul_le_mul_of_nonneg_left h2 (mul_nonneg hn.1 h0.le) +
    res_le ok.H hn ht ((D.X k l).st (D.P.lo l k, 1) ξ) ((D.X k l).st (1, 0) ξ)

end

variable {D : Data (a + 1) b} (h : Corners σP σH D)
include h

theorem Corners.ok : D.Ok := ⟨h.share.1, h.share.2.1, h.arms.1, h.arms.2,
  (h.frames · · |>.2.1.pos), (h.frames · · |>.2.2.pos)⟩

theorem Corners.main_le (hu : D.H.Allows k l u) (hv : D.P.Allows l k v) (ξ υ υ')
    (h0 : k = 0 → l = 0 → (D.X k l).st (v, 1) ξ 0 0 = 0) :
    2 * dot ((D.X k l).flip.st (u, 1) ξ) (gFlow σP σH ((D.X k l).st (v, 1) ξ)) +
      D.half (Stab.portH _ _) (midH a b) (midP σP σH a b) k l (u, 1) (v, 1) ξ υ +
      D.flip.half (Stab.portP _ _)ᵀ (midP σP σH a b) (midH a b) l k (v, 1) (u, 1) ξ υ' ≤ 0 := by
  let f (n m) := 2 * dot ((D.X k l).flip.st n ξ) (Gen.flowMap σP σH a b ((D.X k l).st m ξ)) +
    D.half (Stab.portH _ _) (midH a b) (midP σP σH a b) k l n m ξ υ +
    D.flip.half (Stab.portP _ _)ᵀ (midP σP σH a b) (midH a b) l k m n ξ υ'
  refine of_corners h.ok.H (f · (v, 1)) hu (fun t ht => ?_) fun n hn _ => of_corners h.ok.P (f n) hv (fun t ht => ?_)
    fun m hm e => h.main k l n m ξ υ υ' hn hm fun a b => e b ▸ h0 a b
  --> t : ℝ;  ht : t ≥ 0  ⊢ f (D.H.lo k l + t, 1) (v, 1) ≤ f (D.H.lo k l, 1) (v, 1) + t * f (1, 0) (v, 1)
  · refine (add_le_add le_rfl (half_le h.ok.flip h.convex.2 (by simp [Above, hv.1]) ht)).trans_eq ?_
    --> ⊢ 2 * (dot (((D.X k l).flip.st (D.H.lo k l + t, 1)) ξ)) ((Gen.flowMap σP σH a b) (((D.X k l).st (v, 1)) ξ)) + D.half (Stab.portH (a + 1) b) (midH a b) (midP σP σH a b) k l (D.H.lo k l + t, 1) (v, 1) ξ υ + (D.flip.half (Stab.portP (a + 1) b)ᵀ (midP σP σH a b) (midH a b) l k (v, 1) (D.flip.P.lo k l, 1) ξ υ' + t * D.flip.half (Stab.portP (a + 1) b)ᵀ (midP σP σH a b) (midH a b) l k (v, 1) (1, 0) ξ υ') = …
    simp [f, half_lin, st_lin]
    ring
  --> n : ℝ × ℝ;  hn : D.H.IsCorner k l n;  x✝ : k = 0 → n = (u, 1);  t : ℝ;  ht : t ≥ 0
  --> ⊢ f n (D.P.lo l k + t, 1) ≤ f n (D.P.lo l k, 1) + t * f n (1, 0)
  · refine (add_le_add_three le_rfl (half_le h.ok h.convex.1 (by obtain rfl | ⟨_, rfl⟩ := hn <;> simp [Above]) ht) le_rfl).trans_eq ?_
    --> ⊢ 2 * (dot (((D.X k l).flip.st n) ξ)) ((Gen.flowMap σP σH a b) (((D.X k l).st (D.P.lo l k + t, 1)) ξ)) + (D.half (Stab.portH (a + 1) b) (midH a b) (midP σP σH a b) k l n (D.P.lo l k, 1) ξ υ + t * D.half (Stab.portH (a + 1) b) (midH a b) (midP σP σH a b) k l n (1, 0) ξ υ) + D.flip.half (Stab.portP (a + 1) b)ᵀ (midP σP σH a b) (midH a b) l k (D.P.lo l k + t, 1) n ξ υ' = …
    simp [f, half_lin, st_lin]
    ring

end

end SB.Leg

end

section -- SB.LegMain


/-! The balance of one level: both legs, the window, and the injection between them. -/

namespace SB.Leg
open Matrix Kronecker Finset Leg.Frame Data
open Gen (both both_def)

noncomputable section
variable {σ τ σP σH : ℕ → Site} {a b i j m n NP NH : ℕ} {u v : ℝ} {k l : Cnt} {wP wH : ℕ → ℝ}

def neutral (k l : Cnt) : Submodule ℝ (Two a b) where
  carrier := {x | ∀ s t, ¬Neutral k l s t → x s t = 0}
  zero_mem' := by simp
  add_mem' x y s t e := by simp [x s t e, y s t e]
  smul_mem' _ _ x s t e := by simp [x s t e]

theorem dot_comm (x y : Two a b) : dot x y = dot y x := by simp only [dot_apply, gDot, mul_comm]

theorem dot_st (F : Frame a b) (m ξ x) : dot (F.st m ξ) x = ∑ i ∈ range F.dim, lev m (F.c' i) * ξ i * dot (F.vec i) x := by
  simp [← state_eq, state]

theorem Frame.Valid.flip {F : Frame a b} (h : F.Valid k l u v) : F.flip.Valid k l v u :=
  ⟨fun i e => (h.1 i e).symm, fun i e s t z => (h.2 i e s t z).symm,
    fun s t s' t' e e' => by simpa only [flip_vec, flip_co, flip_dim, mul_comm, eq_comm] using h.3 _ _ _ _ e' e⟩

theorem Frame.Valid.mem {F : Frame a b} (h : F.Valid k l u v) (c : ℕ → ℝ) : ∑ i ∈ range F.dim, c i • F.vec i ∈ neutral k l :=
  sum_mem fun i e => Submodule.smul_mem _ _ fun s t z => (h.2 i (mem_range.1 e) s t z).1

theorem Frame.Valid.expand {F : Frame a b} (h : F.Valid k l u v) {x} (hx : x ∈ neutral k l) :
    ∑ i ∈ range F.dim, dot (F.co i) x • F.vec i = x := by
  ext s t
  --> s t : Side a b  ⊢ (∑ i ∈ range F.dim, (dot (F.co i)) x • F.vec i) s t = x s t
  by_cases e : Neutral k l s t
  --> e : Neutral k l s t
  · trans ∑ p, ∑ q, (∑ i ∈ range F.dim, F.vec i s t * F.co i p q) * x p q
    --> ⊢ … = ∑ p, ∑ q, (∑ i ∈ range F.dim, F.vec i s t * F.co i p q) * x p q
    · simp [Matrix.sum_apply, dot_apply, gDot, sum_mul, sum_comm (γ := ℕ), mul_rotate (F.vec _ s t)]
    --> ⊢ ∑ p, ∑ q, (∑ i ∈ range F.dim, F.vec i s t * F.co i p q) * x p q = x s t
    trans ∑ p, ∑ q, if s = p ∧ t = q then x p q else 0
    --> ⊢ ∑ p, ∑ q, (∑ i ∈ range F.dim, F.vec i s t * F.co i p q) * x p q = ∑ p, ∑ q, if s = p ∧ t = q then x p q else 0
    · congr! 2 with p _ q
      --> p : Side a b;  a✝¹ : p ∈ univ;  q : Side a b;  a✝ : q ∈ univ
      --> ⊢ (∑ i ∈ range F.dim, F.vec i s t * F.co i p q) * x p q = if s = p ∧ t = q then x p q else 0
      by_cases z : Neutral k l p q
      --> z : Neutral k l p q
      · simp [h.3 _ _ _ _ e z]
      --> z : ¬Neutral k l p q
      · simp [hx _ _ z]
    --> ⊢ (∑ p, ∑ q, if s = p ∧ t = q then x p q else 0) = x s t
    · simp [ite_and]
  --> e : ¬Neutral k l s t
  · rw [hx _ _ e, h.mem _ _ _ e]

theorem Frame.Valid.dot_le {F : Frame a b} (h : F.Valid k l u v) {y} (hy : y ∈ neutral k l) (x) {r : ℝ} (hr : 0 ≤ r)
    (p q : ℝ → ℝ) (hp : ∀ c, u + c ≤ p c) (hq : ∀ c, v + c ≤ q c) :
    2 * r * dot y x ≤ F.bil (r * p · / q ·) x x + F.flip.bil (r * q · / p ·) y y := by
  nth_rw 1 [← h.flip.expand hy]
  --> ⊢ 2 * r * (dot (∑ i ∈ range F.flip.dim, (dot (F.flip.co i)) y • F.flip.vec i)) x ≤ …
  simp only [LinearMap.map_sum₂, bil_apply, form, mul_sum, flip_dim, ← sum_add_distrib]
  --> ⊢ ∑ i ∈ range F.dim, 2 * r * (dot ((dot (F.flip.co i)) y • F.flip.vec i)) x ≤ ∑ x_1 ∈ range F.dim, (r * p (F.c x_1) / q (F.c' x_1) * (gDot (F.co x_1) x * gDot (F.co x_1) x) + r * q (F.flip.c x_1) / p (F.flip.c' x_1) * (gDot (F.flip.co x_1) y * gDot (F.flip.co x_1) y))
  gcongr with i e
  --> i : ℕ;  e : i ∈ range F.dim
  --> ⊢ … ≤ r * p (F.c i) / q (F.c' i) * (gDot (F.co i) x * gDot (F.co i) x) + r * q (F.flip.c i) / p (F.flip.c' i) * (gDot (F.flip.co i) y * gDot (F.flip.co i) y)
  have := (h.1 i (mem_range.1 e)).1.trans_le (hp _)
  --> this : 0 < p (F.c i)
  have := (h.1 i (mem_range.1 e)).2.trans_le (hq _)
  --> this : 0 < q (F.c' i)
  simp [← dot_apply]
  --> ⊢ 2 * r * ((dot (F.vec i)) y * (dot (F.co i)) x) ≤ r * p (F.c i) / q (F.c' i) * ((dot (F.co i)) x * (dot (F.co i)) x) + r * q (F.c' i) / p (F.c i) * ((dot (F.vec i)) y * (dot (F.vec i)) y)
  field_simp
  --> ⊢ 2 * r * (dot (F.vec i)) y * (dot (F.co i)) x * p (F.c i) * q (F.c' i) ≤ r * ((dot (F.co i)) x ^ 2 * p (F.c i) ^ 2 + (dot (F.vec i)) y ^ 2 * q (F.c' i) ^ 2)
  linarith [mul_nonneg hr (sq_nonneg (p (F.c i) * dot (F.co i) x - q (F.c' i) * dot (F.vec i) y))]

theorem gates_ne (σ e i t) (p q : Fk n) : gates σ e i n t p q ≠ 0 → q.pop + e.toNat = p.pop + t.toNat := by
  induction p generalizing i t with
  --> q : Fk 0  ⊢ gates σ e i 0 t Fk.nil q ≠ 0 → q.pop + e.toNat = Fk.nil.pop + t.toNat
  | nil => cases q; /-> ⊢ gates σ e i 0 t Fk.nil Fk.nil ≠ 0 → Fk.nil.pop + e.toNat = Fk.nil.pop + t.toNat -/ cases t <;> cases e <;> simp [gates]
  | o p ih | i p ih => cases q <;> cases t <;> simp [gates] <;> grind

theorem midP_ne {s} {x y : Side (a + 1) b} (h : midP σP σH a b s x y ≠ 0) :
    x.1.pop + s.toNat + y.2.pop = x.2.pop + y.1.pop := by
  have p (t) := gates_ne σP s 0 t y.1.tail x.1.tail
  --> p : ∀ (t : Bool), gates σP s 0 a t y.1.tail x.1.tail ≠ 0 → x.1.tail.pop + s.toNat = y.1.tail.pop + t.toNat
  have q (e t) := gates_ne σH e 0 t x.2 y.2
  --> q : ∀ (e t : Bool), gates σH e 0 b t x.2 y.2 ≠ 0 → y.2.pop + e.toNat = x.2.pop + t.toNat
  simp only [Bool.forall_bool] at p q
  --> p : (gates σP s 0 a false y.1.tail x.1.tail ≠ 0 → x.1.tail.pop + s.toNat = y.1.tail.pop + false.toNat) ∧ (gates σP s 0 a true y.1.tail x.1.tail ≠ 0 → x.1.tail.pop + s.toNat = y.1.tail.pop + true.toNat)
  --> q : ((gates σH false 0 b false x.2 y.2 ≠ 0 → y.2.pop + false.toNat = x.2.pop + false.toNat) ∧ (gates σH false 0 b true x.2 y.2 ≠ 0 → y.2.pop + false.toNat = x.2.pop + true.toNat)) ∧ (gates σH true 0 b false x.2 y.2 ≠ 0 → y.2.pop + true.toNat = x.2.pop + false.toNat) ∧ (gates σH true 0 b true x.2 y.2 ≠ 0 → y.2.pop + true.toNat = x.2.pop + true.toNat)
  obtain ⟨_ | _, _⟩ := x <;> obtain ⟨_ | _, _⟩ := y <;>
    mat_simp [midP, kick, injOf, slot, take0, take1] at h ⊢ <;> dsimp at p q <;> grind

theorem midP_mem {y} (h : y ∈ neutral k l) (s) : twice (midP σP σH a b) s y ∈ neutral k (l + bit s) := fun p q e => by
  --> ⊢ (twice (midP σP σH a b) s) y p q = 0
  simp only [twice, both_def, mul_apply, sum_mul]
  --> ⊢ ∑ x, ∑ i, midP σP σH a b s.1 p i * y i x * (midP σP σH a b s.2)ᵀ x q = 0
  refine sum_eq_zero fun v _ => sum_eq_zero fun u _ => by_contra fun z => ?_
  --> v : Side (a + 1) b;  x✝¹ : v ∈ univ;  u : Side (a + 1) b;  x✝ : u ∈ univ
  --> z : ¬midP σP σH a b s.1 p u * y u v * (midP σP σH a b s.2)ᵀ v q = 0  ⊢ False
  simp at z
  --> z : (¬midP σP σH a b s.1 p u = 0 ∧ ¬y u v = 0) ∧ ¬midP σP σH a b s.2 q v = 0
  refine z.1.2 (h _ _ fun z' => e ?_)
  --> z' : Neutral k l u v  ⊢ Neutral k (l + bit s) p q
  simp [Neutral, bit] at z' ⊢
  --> z' : u.1.pop + l.1 = u.2.pop + k.1 ∧ v.1.pop + l.2 = v.2.pop + k.2
  --> ⊢ p.1.pop + (l.1 + s.1.toNat) = p.2.pop + k.1 ∧ q.1.pop + (l.2 + s.2.toNat) = q.2.pop + k.2
  grind [midP_ne z.1.1, midP_ne z.2]

theorem pull_mem {ι κ : Type} [Fintype ι] {A : Matrix ι κ ℝ} {x : ι → Two a b} {S : Submodule ℝ _} {k}
    (h : ∀ j, A j k ≠ 0 → x j ∈ S) : pull A x k ∈ S :=
  sum_mem fun j _ => by by_cases e : A j k = 0 <;> simp [e, h, S.smul_mem]

theorem total_comm (f : Pat m → Pat n → ℝ) : total σ i (fun p => total τ j (f p)) = total τ j fun q => total σ i (f · q) := by
  simpa only [total, mul_sum, mul_left_comm] using sum_comm

/-- The Lyapunov function. -/
def Data.pot (D : Data a b) (M : Bool → Two a b) (σ τ : ℕ → Site) (i j : ℕ) (w v : ℕ → ℝ)
    (x : Pat (m + 1) → Pat n → Two a b) : ℝ :=
  total τ j (fun p => D.QA M (cnt p) (mark₂ v j p, 1) σ i w (x p)) +
    total σ i fun q => D.flip.QB M (cnt q) (mark₂ w i q, 1) τ j v (x · q)

def injDot (σP σH : ℕ → Site) (y : Pat m → Pat (n + 1) → Two (a + 1) b) (x : Pat (m + 1) → Pat n → Two (a + 1) b) : ℝ :=
  total σP a fun p => total σH b fun q => dot (push₂ σP a (fun s p => twice (midP σP σH a b) s (y p q)) p)
    (push₂ σH b (fun t q => twice (midH a b) t (x p q)) q)

def unit (σ : ℕ → Site) (i : ℕ) {k l} (M : Two k l) (p : Pat m) (q : Pat n) : Two a b := (rho₂ σ i p)⁻¹ • cell M p q

def embed (a b : ℕ) := both (slot a b false)ᵀ (slot a b false)ᵀ

theorem slot_slot (s t) : slot a b s * (slot a b t)ᵀ = if s = t then 1 else 0 := by
  cases s <;> cases t <;> simp [slot, ← kroneckerMap_transpose, take0, take1]

theorem dot_gStep (h : IsLeg σP NP) (y : Pat m → Pat (n + 1) → Two (a + 1) b) (Y : Two (m + a + 1) (n + b)) (M) :
    let x : Pat m → Pat (n + 1) → Two (a + 1) b := unit σP a M
    total σP a (fun p => total σH b fun q => dot (y p q) (unit σP a (gStep σP σH Y M) p q)) =
      total σP a (fun p => total σH b fun q => dot (y p q) (gFlow σP σH (x p q)) +
        dot (y p q) (cas₂ σH b (x p) q + ∑ f, side (Stab.portH _ _) f (psi₂ σH b (x p) q f)) +
        dot (x p q) (cas₂ σP a (y · q) p + ∑ f, side (Stab.portP _ _)ᵀ f (psi₂ σP a (y · q) p f))) +
      3⁻¹ * injDot σP σH y fun p q => embed a b (unit σP a Y p q) := by
  have := congr($(@dot_gFlow σP σH a b _ _ _ (add_right_comm ..) (fun p q => rho₂ σH b q • y p q) M) +
    3⁻¹ * $(@dot_gInj σP σH a b _ _ (fun p q => rho₂ σH b q • y p q) Y))
  have r {m} (p : Pat m) := (rho₂_pos h a p).ne'
  --> r : ∀ {m : ℕ} (p : Pat m), rho₂ σP a p ≠ 0
  have d (A B x y : Two (a + 1) b) : dot (both A B x) y = dot x (both Aᵀ Bᵀ y) := Gen.gDot_both ..
  refine .trans ?_ (this.trans congr($(?_) + 3⁻¹ * $(?_))) <;>
    simp only [injDot, total, mul_sum (ι := Pat _), ← sum_add_distrib] <;> congr! 2 with p _ q
  --> p : Pat m;  a✝¹ : p ∈ univ;  q : Pat (n + 1);  a✝ : q ∈ univ
  --> ⊢ rho₂ σP a p * (rho₂ σH b q * …) = (dot (rho₂ σH b q • y p q)) (cell (gFlow σP σH M) p q) + 3⁻¹ * (dot (rho₂ σH b q • y p q)) (cell ((both (gInj σP σH (m + a) (n + b)) (gInj σP σH (m + a) (n + b))) Y) p q)
  · simp [unit, cell, gStep, both_def]
    field [r]
  --> p : Pat m;  a✝¹ : p ∈ univ;  q : Pat (n + 1);  a✝ : q ∈ univ  ⊢ (long)
  · rw [dot_comm (unit σP a M p q)]
    unfold unit
    simp [cas₂, psi₂, side, d, Gen.gFlow_eq]
    field [r]
  --> p : Pat (m + 1);  a✝¹ : p ∈ univ;  q : Pat (n + 1);  a✝ : q ∈ univ
  --> ⊢ ∑ s, ∑ t, (dot (pull (take₂ σP a m s) (fun x => rho₂ σH b q • y x q) p)) ((both (kick σP σH a b s.1 t.1) (kick σP σH a b s.2 t.2)) (pull (take₂ σH b n t) (cell Y p) q)) = rho₂ σP a p * (rho₂ σH b q * (dot (push₂ σP a (fun s p => (twice (midP σP σH a b) s) (y p q)) p)) (push₂ σH b (fun t q => (twice (midH a b) t) ((embed a b) (unit σP a Y p q))) q))
  · have e (s t) : kick σP σH a b s t = (midP σP σH a b s)ᵀ * (midH a b t * (slot a b false)ᵀ) := by
      cases t <;> mat_simp [midP, midH, slot_slot]
    simp only [push₂, LinearMap.map_sum₂, pull_map]
    --> ⊢ … = rho₂ σP a p * (rho₂ σH b q * ∑ i, (dot ((twice (midP σP σH a b) i) (pull (take₂ σP a m i) (fun j => y j q) p))) (∑ x, (twice (midH a b) x) ((embed a b) (pull (take₂ σH b n x) (unit σP a Y p) q))))
    unfold unit
    --> ⊢ … = rho₂ σP a p * (rho₂ σH b q * ∑ i, … (∑ x, (twice (midH a b) x) ((embed a b) (pull (take₂ σH b n x) (fun q => (rho₂ σP a p)⁻¹ • cell Y p q) q))))
    simp [d, twice, embed, ← e, mul_sum, mul_left_comm (rho₂ σH b q), r]

theorem pot_zero (D : Data a b) (M) : D.pot (m := m) (n := n) M σ τ i j wP wH (fun _ _ => 0) = 0 := by
  simp [pot, QA, QB, total, push₂, lift]

/-- The square of the norm of the error, if the far legs have `m` and `n` sites. -/
def Data.error (D : Data (a + 1) b) (σP σH : ℕ → Site) (wP wH : ℕ → ℝ) (m n : ℕ) (M : Two i j) : ℝ :=
  total σP a fun p : Pat m => total σH b fun q : Pat n =>
    D.H.res (cnt q) (cnt p) (mark₂ wH b q, 1) (mark₂ wP a p, 1) (unit σP a M p q)

/-- The square of the norm of the primal residual `R` is at most `c`. -/
def Data.PrimalLe (D : Data (a + 1) b) (σP σH : ℕ → Site) (wP wH : ℕ → ℝ) (m n : ℕ) (R : Two i j) (c : ℝ) : Prop :=
  ∀ y : Pat m → Pat n → Two (a + 1) b, (∀ p q, y p q ∈ neutral (cnt q) (cnt p)) → total σP a (fun p => total σH b fun q =>
    -2 * dot (y p q) (unit σP a R p q) - D.P.res (cnt p) (cnt q) (mark₂ wP a p, 1) (mark₂ wH b q, 1) (y p q)) ≤ c

variable {D : Data (a + 1) b} (h : Corners σP σH D) (hP : D.P.Chain σP NP a wP) (hH : D.H.Chain σH NH b wH)
include h hP hH

theorem injDot_le {y : Pat m → Pat (n + 1) → _} (hy : ∀ p q, y p q ∈ neutral (cnt q) (cnt p)) (x) :
    2 * 3⁻¹ * injDot σP σH y x ≤
      D.pot (midH a b) σH σP b a wH wP x + D.flip.pot (midP σP σH a b) σP σH a b wP wH fun q p => y p q := by
  rw [← h.share.2.2, pot, pot, add_comm (total σH ..) (total σP ..), ← add_assoc, add_right_comm, add_assoc, add_add_add_comm,
    mul_add, add_mul]
  apply add_le_add
  --> ⊢ 2 * D.rA * injDot σP σH y x ≤ (total σP a fun p => D.QA (midH a b) (cnt p) (mark₂ wP a p, 1) σH b wH (x p)) + total σH b fun p => D.flip.QA (midP σP σH a b) (cnt p) (mark₂ wH b p, 1) σP a wP fun p_1 => y p_1 p
  · simp only [QA, injDot, total_comm (σ := σH) (τ := σP), mul_total, total_add]
    refine total_le hP.far.1 fun p => total_le hH.far.1 fun q => ?_
    --> p : Pat (m + 1);  q : Pat (n + 1)  ⊢ (long)
    simpa only [ZA, lev, one_mul, flip_A, flip_rA] using (h.frames (cnt q) (cnt p)).2.1.dot_le (y := push₂ σP a _ p)
      (sum_mem fun s _ => pull_mem fun S e => take₂_ne e ▸ midP_mem (hy S q) s) _ h.share.1
      (mark₂ wH b q + ·) (mark₂ wP a p + ·) (by simp [hH.lo]) (by simp [hP.lo])
  --> ⊢ 2 * D.rB * injDot σP σH y x ≤ (total σH b fun q => D.flip.QB (midH a b) (cnt q) (mark₂ wH b q, 1) σP a wP fun x_1 => x x_1 q) + total σP a fun q => D.flip.flip.QB (midP σP σH a b) (cnt q) (mark₂ wP a q, 1) σH b wH fun x => y q x
  · simp only [injDot, total_push hH.far.1 fun _ => dot]
    --> ⊢ (2 * D.rB * total σP a fun p => total σH b fun S => ∑ t, (dot (lift σH b t (fun S => push₂ σP a (fun s p => (twice (midP σP σH a b) s) (y p S)) p) S)) ((twice (midH a b) t) (x p S))) ≤ …
    have e (t q p) : lift σH b t (fun q => push₂ σP a (fun s p => twice (midP σP σH a b) s (y p q)) p) q =
        push₂ σP a (fun s p => lift σH b t (fun q => twice (midP σP σH a b) s (y p q)) q) p := by
      simp only [lift, push₂, smul_sum, ← pull_smul, pull_sum, pull_comm _ᵀ]
    simp only [e, dot_comm (push₂ _ _ _ _), QB, total_comm (σ := σP) (τ := σH), ← sum_total,
      total_push hP.far.1 fun _ => dot]
    simp only [sum_total, mul_total, total_add]
    refine total_le hH.far.1 fun q => total_le hP.far.1 fun p => ?_
    --> q : Pat n;  p : Pat m  ⊢ (long)
    nth_rw 3 [sum_comm]
    simp only [mul_sum, ← sum_add_distrib, lev, one_mul]
    refine sum_le_sum fun t _ => sum_le_sum fun s _ => ?_
    --> t : Bits;  x✝¹ : t ∈ univ;  s : Bits;  x✝ : s ∈ univ  ⊢ (long)
    rw [dot_comm]
    exact (h.frames (cnt q + bit t) (cnt p + bit s)).2.2.dot_le (Submodule.smul_mem _ _ <| pull_mem fun S e =>
      Submodule.smul_mem _ _ (take₂_ne e ▸ midP_mem (hy p S) s)) _ h.share.2.1
      (fun c => mark₂ wH b q + (c + D.H.B.tt * size t)) (fun c => mark₂ wP a p + (c + D.P.B.tt * size s))
      (fun _ => by linarith [hH.lo q 0, h.ok.H.lo (cnt q) 0, mul_nonneg h.ok.H.store.1 (size_nonneg t)])
      fun _ => by linarith [hP.lo p 0, h.ok.P.lo (cnt p) 0, mul_nonneg h.ok.P.store.1 (size_nonneg s)]

theorem pot_nonneg (x : Pat (m + 1) → Pat n → _) : 0 ≤ D.pot (midH a b) σH σP b a wH wP x := by
  have := injDot_le h hP hH (y := fun _ _ => 0) (by simp) x
  --> this : 2 * 3⁻¹ * injDot σP σH (fun x x_1 => 0) x ≤ D.pot (midH a b) σH σP b a wH wP x + D.flip.pot (midP σP σH a b) σP σH a b wP wH fun q p => 0
  rw [pot_zero] at this
  --> this : 2 * 3⁻¹ * injDot σP σH (fun x x_1 => 0) x ≤ D.pot (midH a b) σH σP b a wH wP x + 0
  simpa [injDot, push₂, total] using this

theorem balance (eP : NP ≤ a + m) (eH : NH ≤ b + n) (Y : Two (m + 1 + a + 1) (n + b)) {M} (hM : IsDiff M) {c}
    (hc : D.PrimalLe σP σH wP wH (m + 1) (n + 1) (gStep σP σH Y M) c) :
    D.pot (m := m) (n := n + 1) (midH a b) σH σP b a wH wP (unit σP a M) + D.error σP σH wP wH (m + 1) (n + 1) M ≤
      D.pot (m := m + 1) (n := n) (midH a b) σH σP b a wH wP (fun p q => embed a b (unit σP a Y p q)) + c := by
  set x : Pat (m + 1) → Pat (n + 1) → Two (a + 1) b := unit σP a M with ex
  --> ⊢ D.pot (midH a b) σH σP b a wH wP x + … ≤ …
  let ξ (p q) := (D.X (cnt q) (cnt p)).un (mark₂ wP a p, 1) (x p q)
  let y (p q) := (D.X (cnt q) (cnt p)).flip.st (mark₂ wH b q, 1) (ξ p q)
  have X (p : Pat (m + 1)) (q : Pat (n + 1)) := (h.frames (cnt q) (cnt p)).1
  --> X : ∀ (p : Pat (m + 1)) (q : Pat (n + 1)), (D.X (cnt q) (cnt p)).Valid (cnt q) (cnt p) (D.H.lo (cnt q) (cnt p)) (D.P.lo (cnt p) (cnt q))
  have co (p q) (i) (e : i ∈ range (D.X (cnt q) (cnt p)).dim) :
      dot ((D.X (cnt q) (cnt p)).co i) (x p q) = lev (mark₂ wP a p, 1) ((D.X (cnt q) (cnt p)).c' i) * ξ p q i :=
    (mul_inv_cancel_left₀ (by rw [lev]; linarith [(X p q).1 i (mem_range.1 e), hP.lo p (cnt q)]) _).symm
  have hx (p q) : x p q = (D.X (cnt q) (cnt p)).st (mark₂ wP a p, 1) (ξ p q) := by
    refine ((X p q).expand <| Submodule.smul_mem _ _ fun s t z => ?_).symm.trans
      (sum_congr rfl fun i e => congr($(co p q i e) • _))
    --> s t : Side (a + 1) b;  z : ¬Neutral (cnt q) (cnt p) s t  ⊢ cell M p q s t = 0
    refine (not_and_or.1 z).elim (fun z => (hM.2 _ _ ?_).1) fun z => (hM.2 _ _ ?_).2 <;>
      simpa [Stab.join, Stab.pop_cat (add_assoc (m + 1) a 1), Stab.pop_cat (add_right_comm n b 1), cnt] using z
  have H := total_le (i := a) hP.far.1 fun p => h.ok.arm (Stab.portH _ _) (y := y p) hH eH (hP.lo p)
    (fun k e ξ => slope_le h.ok (h.slopeH k _ · ξ e) ⟨hP.lo p k, mark₂_zero⟩) (ξ p) (funext (hx p)) rfl fun q => by
      --> p : Pat (m + 1);  q : Pat (n + 1)
      --> ⊢ (dot (y p q)) (cas₂ σH b (x p) q) = ((D.ZX (cnt p) (mark₂ wP a p, 1) (lev (mark₂ wH b q, 1)) (cnt q)) (ξ p q)) (cas₂ σH b (ξ p) q)
      rw [ZX, dg_apply, cas₂_map (fun k => (D.X k (cnt p)).un _) (x p)]
      --> ⊢ (dot (y p q)) (cas₂ σH b (x p) q) = ∑ i ∈ range (D.X (cnt q) (cnt p)).dim, lev (mark₂ wH b q, 1) ((D.X (cnt q) (cnt p)).c i) * lev (mark₂ wP a p, 1) ((D.X (cnt q) (cnt p)).c' i) * (ξ p q i * ((D.X (cnt q) (cnt p)).un (mark₂ wP a p, 1)) (cas₂ σH b (x p) q) i)
      refine (dot_st ..).trans (sum_congr rfl fun i e => ?_)
      --> i : ℕ;  e : i ∈ range (D.X (cnt q) (cnt p)).dim
      --> ⊢ lev (mark₂ wH b q, 1) ((D.X (cnt q) (cnt p)).flip.c' i) * ξ p q i * (dot ((D.X (cnt q) (cnt p)).flip.vec i)) (cas₂ σH b (x p) q) = …
      have : mark₂ wP a p + (D.X (cnt q) (cnt p)).c' i ≠ 0 := by linarith [(X p q).1 i (mem_range.1 e), hP.lo p (cnt q)]
      simp [un, lev]
      --> ⊢ (mark₂ wH b q + (D.X (cnt q) (cnt p)).c i) * ξ p q i * (dot ((D.X (cnt q) (cnt p)).co i)) (cas₂ σH b (x p) q) = (mark₂ wH b q + (D.X (cnt q) (cnt p)).c i) * (mark₂ wP a p + (D.X (cnt q) (cnt p)).c' i) * (ξ p q i * ((mark₂ wP a p + (D.X (cnt q) (cnt p)).c' i)⁻¹ * (dot ((D.X (cnt q) (cnt p)).co i)) (cas₂ σH b (x p) q)))
      field
  have P := total_le (i := b) hH.far.1 fun q => h.ok.flip.arm (Stab.portP _ _)ᵀ (x := (y · q)) hP eP (hH.lo q)
    (fun k e ξ => slope_le h.ok.flip (h.slopeP k _ · ξ e) ⟨hH.lo q k, mark₂_zero⟩) (ξ · q) rfl (funext (hx · q)) fun p => by
      --> q : Pat (n + 1);  p : Pat (m + 1)
      --> ⊢ (dot (x p q)) (cas₂ σP a (fun x => y x q) p) = ((D.flip.ZX (cnt q) (mark₂ wH b q, 1) (lev (mark₂ wP a p, 1)) (cnt p)) (ξ p q)) (cas₂ σP a (fun x => ξ x q) p)
      rw [ZX, dg_apply, cas₂_map (fun k => (D.X (cnt q) k).flip.st _) (ξ · q), dot_comm]
      --> ⊢ (dot (((D.X (cnt q) (cnt p)).flip.st (mark₂ wH b q, 1)) (cas₂ σP a (fun x => ξ x q) p))) (x p q) = ∑ i ∈ range (D.flip.X (cnt p) (cnt q)).dim, lev (mark₂ wP a p, 1) ((D.flip.X (cnt p) (cnt q)).c i) * lev (mark₂ wH b q, 1) ((D.flip.X (cnt p) (cnt q)).c' i) * (ξ p q i * cas₂ σP a (fun x => ξ x q) p i)
      refine (dot_st ..).trans (sum_congr rfl fun i e => ?_)
      --> i : ℕ;  e : i ∈ range (D.flip.X (cnt p) (cnt q)).dim
      --> ⊢ lev (mark₂ wH b q, 1) ((D.X (cnt q) (cnt p)).flip.c' i) * cas₂ σP a (fun x => ξ x q) p i * (dot ((D.X (cnt q) (cnt p)).flip.vec i)) (x p q) = …
      simp [co p q i e]
      --> ⊢ lev (mark₂ wH b q, 1) ((D.X (cnt q) (cnt p)).c i) * cas₂ σP a (fun x => ξ x q) p i * (lev (mark₂ wP a p, 1) ((D.X (cnt q) (cnt p)).c' i) * ξ p q i) = lev (mark₂ wP a p, 1) ((D.X (cnt q) (cnt p)).c' i) * lev (mark₂ wH b q, 1) ((D.X (cnt q) (cnt p)).c i) * …
      ring
  have W := total_le (i := a) hP.far.1 fun p => total_le (i := b) hH.far.1 fun q =>
    h.main_le ⟨hH.lo q _, mark₂_zero⟩ ⟨hP.lo p _, mark₂_zero⟩ (ξ p q) (psi₂ σH b (ξ p) q) (psi₂ σP a (ξ · q) p) fun u v => by
      --> p : Pat (m + 1);  q : Pat (n + 1);  u : cnt q = 0;  v : cnt p = 0
      --> ⊢ ((D.X (cnt q) (cnt p)).st (mark₂ wP a p, 1)) (ξ p q) 0 0 = 0
      simp [cnt] at u v
      --> u : q.1 = 0 ∧ q.2 = 0;  v : p.1 = 0 ∧ p.2 = 0
      simp [← hx, x, unit, cell, Stab.slice_apply, Stab.join, u, v, Prod.mk_zero_zero, hM.vac]
  have hy (p q) : y p q ∈ neutral _ _ := (X p q).flip.mem _
  --> hy : ∀ (p : Pat (m + 1)) (q : Pat (n + 1)), y p q ∈ neutral (cnt q) (cnt p)
  have K := injDot_le h hP hH hy fun p q => embed a b (unit σP a Y p q)
  --> K : (2 * 3⁻¹ * injDot σP σH y fun p q => (embed a b) (unit σP a Y p q)) ≤ (D.pot (midH a b) σH σP b a wH wP fun p q => (embed a b) (unit σP a Y p q)) + D.flip.pot (midP σP σH a b) σP σH a b wP wH fun q p => y p q
  have S := dot_gStep (σH := σH) hP.far.1 y Y M
  have R := hc y hy
  --> R : (total σP a fun p => total σH b fun q => -2 * (dot (y p q)) (unit σP a (gStep σP σH Y M) p q) - D.P.res (cnt p) (cnt q) (mark₂ wP a p, 1) (mark₂ wH b q, 1) (y p q)) ≤ c
  have t {σ i n} (f g : Pat n → ℝ) : total σ i (fun S => f S - g S) = total σ i f - total σ i g ∧
      total σ i (fun _ : Pat n => 0) = 0 := by simp [total, mul_sub]
  --> t : ∀ {σ : ℕ → Site} {i n : ℕ} (f g : Pat n → ℝ), (total σ i fun S => f S - g S) = total σ i f - total σ i g ∧ (total σ i fun x => 0) = 0
  rw [total_comm] at P
  simp only [← hx, ← ex, pot, error, t, (t 0 0).2, ← total_add, ← mul_total, flip_H, show D.flip.flip = D from rfl]
    at H P W K S R ⊢
  --> R : ((-2 * total σP a fun x => total σH b fun x_1 => (dot (y x x_1)) (unit σP a (gStep σP σH Y M) x x_1)) - total σP a fun S => total σH b fun S_1 => D.P.res (cnt S) (cnt S_1) (mark₂ wP a S, 1) (mark₂ wH b S_1, 1) (y S S_1)) ≤ c
  --> ⊢ (long)
  linear_combination H + P + W + K + 2 * S + R

end

end SB.Leg

end

section -- SB.LegStable



/-! The corner inequalities imply stability. -/

namespace SB.Leg
open Matrix Finset

variable {σP σH : ℕ → Site} {a b NP NH : ℕ} {wP wH : ℕ → ℝ}

theorem le_mark {w : ℕ → ℝ} (h : Monotone w) {n} (i) (p : Fk n) : ∑ j ∈ .range p.pop, w (i + j) ≤ mark w i p := by
  induction p generalizing i with
  --> ⊢ ∑ j ∈ range Fk.nil.pop, w (i + j) ≤ mark w i Fk.nil
  | nil => simp
  --> p : Fk n✝;  ih : ∀ (i : ℕ), ∑ j ∈ range p.pop, w (i + j) ≤ mark w i p
  --> ⊢ ∑ j ∈ range p.o.pop, w (i + j) ≤ mark w i p.o
  | o p ih => exact (sum_le_sum fun _ _ => h (by omega)).trans (ih _)
  --> p : Fk n✝;  ih : ∀ (i : ℕ), ∑ j ∈ range p.pop, w (i + j) ≤ mark w i p
  --> ⊢ ∑ j ∈ range p.i.pop, w (i + j) ≤ mark w i p.i
  | i p ih => simpa [sum_range_succ', add_assoc, add_comm 1] using ih (i + 1)

/-- For any `Arm.res`. -/
theorem stable_of_dual {D : Data (a + 1) b} (h : Corners σP σH D) (hP : D.P.Chain σP NP a wP) (hH : D.H.Chain σH NH b wH)
    {Np Nd : BoxNorm} (e : ∀ k l (M : Two (k + a + 1) (l + b)),
      D.PrimalLe σP σH wP wH k l M (Np M) ∧ Nd M ≤ D.error σP σH wP wH k l M) : GStable σP σH Np Nd := by
  refine ⟨NP + NH + a + b + 1, fun m n Y => D.pot (m := m - (a + 1)) (n := n - b) (midH a b) σH σP b a wH wP
    fun p q => embed a b (unit σP a Y p q), fun m n hm hn =>
    ⟨by simp [unit, cell, pot_zero], fun _ => pot_nonneg h hP hH _, fun Y M hM => ?_⟩⟩
  --> m n : ℕ;  hm : NP + NH + a + b + 1 ≤ m;  hn : NP + NH + a + b + 1 ≤ n;  Y : Two (m + 1) n
  --> M : Two (m + 1) (n + 1);  hM : IsDiff M
  --> ⊢ (fun m n Y => D.pot (midH a b) σH σP b a wH wP fun p q => (embed a b) (unit σP a Y p q)) m (n + 1) (twoOut M) + Nd M ≤ (fun m n Y => D.pot (midH a b) σH σP b a wH wP fun p q => (embed a b) (unit σP a Y p q)) (m + 1) n Y + Np (gStep σP σH Y M)
  obtain ⟨k, rfl⟩ : ∃ k, m = k + 1 + a := ⟨m - a - 1, by omega⟩
  --> ⊢ … (k + 1 + a) (n + 1) (twoOut M) + Nd M ≤ … (k + 1 + a + 1) n Y + Np (gStep σP σH Y M)
  obtain ⟨l, rfl⟩ : ∃ l, n = l + b := ⟨n - b, by omega⟩
  --> ⊢ … (k + 1 + a) (l + b + 1) (twoOut M) + Nd M ≤ … (k + 1 + a + 1) (l + b) Y + Np (gStep σP σH Y M)
  replace e := e (k + 1) (l + 1)
  --> e : ∀ (M : Two (k + 1 + a + 1) (l + 1 + b)), D.PrimalLe σP σH wP wH (k + 1) (l + 1) M (Np M) ∧ Nd M ≤ D.error σP σH wP wH (k + 1) (l + 1) M
  rw [add_right_comm l] at e
  --> e : ∀ (M : Two (k + 1 + a + 1) (l + b + 1)), …
  beta_reduce
  --> ⊢ (D.pot (midH a b) σH σP b a wH wP fun p q => (embed a b) (unit σP a (twoOut M) p q)) + Nd M ≤ (D.pot (midH a b) σH σP b a wH wP …) + Np (gStep σP σH Y M)
  rw [show k + 1 + a - (a + 1) = k by omega, show l + b + 1 - b = l + 1 by omega,
    show k + 1 + a + 1 - (a + 1) = k + 1 by omega, Nat.add_sub_cancel]
  refine (add_le_add (le_of_eq ?_) (e M).2).trans (balance h hP hH (by omega) (by omega) Y hM (e _).1)
  --> ⊢ … = D.pot (midH a b) σH σP b a wH wP (unit σP a M)
  have o (t) (p : Pat (k + 1)) (q : Pat (l + 1)) :
      twice (midH a b) t (embed a b (unit σP a (twoOut M) p q)) = twice (midH a b) t (unit σP a M p q) := by
    rw [unit, cell_twoOut]
    --> ⊢ (twice (midH a b) t) ((embed a b) ((rho₂ σP a p)⁻¹ • twoOut (cell M p q))) = …
    mat_simp [unit, twice, embed, Gen.twoOut_eq, midH, mul_assoc_of (slot_slot ..)]
    --> ⊢ (rho₂ σP a p)⁻¹ • (Gen.both ((slot a b t.1)ᵀ * sideOut a b) ((slot a b t.2)ᵀ * sideOut a b)) (cell M p q) = (rho₂ σP a p)⁻¹ • (Gen.both ((slot a b t.1)ᵀ * slot a b false) ((slot a b t.2)ᵀ * slot a b false)) (cell M p q)
    rfl
  simp only [Data.pot, Data.QA, Data.QB, o]

/-- For diagonal weights. -/
theorem stable_of_corners {D : Data (a + 1) b} (h : Corners σP σH D) (hP : D.P.Chain σP NP a wP) (hH : D.H.Chain σH NH b wH)
    (pos : ∀ k l s t, Neutral k l s t → 0 < D.P.g l k s t)
    {Np Nd : BoxNorm} (e : ∀ k l (M : Two (k + a + 1) (l + b)),
      cellNorm (fun (p : Pat k) (q : Pat l) => D.P.weight σP σH a b wP wH p q) M ≤ Np M ∧
      Nd M ≤ cellNorm (fun (p : Pat k) (q : Pat l) s t => (D.H.weight σH σP b a wH wP q p s t)⁻¹) M) :
    GStable σP σH Np Nd := by
  have res {C C' : Arm (a + 1) b} (h : C.Valid C') {k l u v} (hu : C.lo k l ≤ u) (hv : C'.lo l k ≤ v) (x) :
      _ ≤ C.res k l (u, 1) (v, 1) x := le_add_of_nonneg_right <| sum_nonneg fun i e =>
    have := (h.pos k l).2.2 i (mem_range.1 e)
    mul_nonneg (div_nonneg (by grind [lev]) (by grind [lev])) (mul_self_nonneg _)
  --> res : ∀ {C C' : Arm (a + 1) b}, C.Valid C' → ∀ {k l : Cnt} {u v : ℝ}, C.lo k l ≤ u → C'.lo l k ≤ v → ∀ (x : Two (a + 1) b), lev (u, 1) (C.γ k) / lev (v, 1) (C.γ' l) * ∑ s, ∑ t, x s t ^ 2 / C.g k l s t ≤ C.res k l (u, 1) (v, 1) x
  refine stable_of_dual h hP hH fun k l M => ⟨fun y hy => le_trans ?_ (e k l M).1, (e k l M).2.trans ?_⟩ <;>
    refine sum_le_sum fun p _ => ?_ <;> rw [mul_total] <;> refine sum_le_sum fun q _ => ?_ <;>
    have := rho₂_pos hP.far.1 a p <;> have := rho₂_pos hH.far.1 b q <;> beta_reduce
  --> k l : ℕ;  M : Two (k + a + 1) (l + b);  y : Pat k → Pat l → Two (a + 1) b
  --> hy : ∀ (p : Pat k) (q : Pat l), y p q ∈ neutral (cnt q) (cnt p);  p : Pat k;  x✝¹ : p ∈ univ
  --> q : Pat l;  x✝ : q ∈ univ;  this✝ : 0 < rho₂ σP a p;  this : 0 < rho₂ σH b q
  --> ⊢ rho₂ σH b q * (rho₂ σP a p * (-2 * (dot (y p q)) (unit σP a M p q) - D.P.res (cnt p) (cnt q) (mark₂ wP a p, 1) (mark₂ wH b q, 1) (y p q))) ≤ ∑ s, ∑ t, D.P.weight σP σH a b wP wH p q s t * cell M p q s t ^ 2
  · grw [← res h.ok.P (hP.lo p _) (hH.lo q _)]
    --> ⊢ rho₂ σH b q * (rho₂ σP a p * (… - lev (mark₂ wP a p, 1) (D.P.γ (cnt p)) / lev (mark₂ wH b q, 1) (D.P.γ' (cnt q)) * ∑ s, ∑ t, y p q s t ^ 2 / D.P.g (cnt p) (cnt q) s t)) ≤ …
    simp only [dot_apply, gDot, mul_sum, ← sum_sub_distrib, lev, one_mul, unit, Arm.weight, Matrix.smul_apply, smul_eq_mul]
    --> ⊢ ∑ x, ∑ i, rho₂ σH b q * (rho₂ σP a p * (-2 * (y p q x i * ((rho₂ σP a p)⁻¹ * cell M p q x i)) - (mark₂ wP a p + D.P.γ (cnt p)) / (mark₂ wH b q + D.P.γ' (cnt q)) * (y p q x i ^ 2 / D.P.g (cnt p) (cnt q) x i))) ≤ ∑ s, ∑ t, rho₂ σH b q * (mark₂ wH b q + D.P.γ' (cnt q)) / (rho₂ σP a p * (mark₂ wP a p + D.P.γ (cnt p))) * D.P.g (cnt p) (cnt q) s t * cell M p q s t ^ 2
    gcongr ∑ s, ∑ t, ?_ with s _ t
    --> s : Side (a + 1) b;  a✝¹ : s ∈ univ;  t : Side (a + 1) b;  a✝ : t ∈ univ
    --> ⊢ rho₂ σH b q * (rho₂ σP a p * (-2 * (y p q s t * ((rho₂ σP a p)⁻¹ * cell M p q s t)) - … * (y p q s t ^ 2 / D.P.g (cnt p) (cnt q) s t))) ≤ …
    obtain ⟨_, _, _⟩ := h.ok.P.pos (cnt p) (cnt q)
    --> left✝¹ : 0 < D.P.lo (cnt p) (cnt q) + D.P.γ (cnt p)
    --> left✝ : 0 < D.H.lo (cnt q) (cnt p) + D.P.γ' (cnt q)
    --> right✝ : (D.P.R (cnt p) (cnt q)).Pos (D.P.lo (cnt p) (cnt q)) (D.H.lo (cnt q) (cnt p))
    have : 0 < mark₂ wP a p + D.P.γ (cnt p) := by linarith [hP.lo p (cnt q)]
    have : 0 < mark₂ wH b q + D.P.γ' (cnt q) := by linarith [hH.lo q (cnt p)]
    generalize mark₂ wP a p + _ = u, mark₂ wH b q + _ = v at *
    --> u v : ℝ;  this✝ : 0 < u;  this : 0 < v
    --> ⊢ rho₂ σH b q * (rho₂ σP a p * (… - u / v * …)) ≤ rho₂ σH b q * v / (rho₂ σP a p * u) * D.P.g (cnt p) (cnt q) s t * cell M p q s t ^ 2
    by_cases z : Neutral (cnt q) (cnt p) s t
    --> z : Neutral (cnt q) (cnt p) s t
    · have := pos _ _ _ _ z
      --> this : 0 < D.P.g (cnt p) (cnt q) s t
      field_simp
      --> ⊢ rho₂ σP a p * y p q s t * u * (-(2 * cell M p q s t * v * D.P.g (cnt p) (cnt q) s t) - rho₂ σP a p * y p q s t * u) ≤ cell M p q s t ^ 2 * v ^ 2 * D.P.g (cnt p) (cnt q) s t ^ 2
      linarith [sq_nonneg (rho₂ σP a p * u * y p q s t + v * D.P.g (cnt p) (cnt q) s t * cell M p q s t)]
    --> z : ¬Neutral (cnt q) (cnt p) s t
    · have := h.ok.P.nonneg (cnt p) (cnt q) s t
      --> this : 0 ≤ D.P.g (cnt p) (cnt q) s t
      simp [hy p q s t z]
      --> ⊢ 0 ≤ rho₂ σH b q * v / (rho₂ σP a p * u) * D.P.g (cnt p) (cnt q) s t * cell M p q s t ^ 2
      positivity
  --> k l : ℕ;  M : Two (k + a + 1) (l + b);  p : Pat k;  x✝¹ : p ∈ univ;  q : Pat l;  x✝ : q ∈ univ
  --> this✝ : 0 < rho₂ σP a p;  this : 0 < rho₂ σH b q
  --> ⊢ ∑ s, ∑ t, (D.H.weight σH σP b a wH wP q p s t)⁻¹ * cell M p q s t ^ 2 ≤ rho₂ σH b q * (rho₂ σP a p * D.H.res (cnt q) (cnt p) (mark₂ wH b q, 1) (mark₂ wP a p, 1) (unit σP a M p q))
  · grw [← res h.ok.H (hH.lo q _) (hP.lo p _)]
    --> ⊢ … ≤ rho₂ σH b q * (rho₂ σP a p * (lev (mark₂ wH b q, 1) (D.H.γ (cnt q)) / lev (mark₂ wP a p, 1) (D.H.γ' (cnt p)) * ∑ s, ∑ t, unit σP a M p q s t ^ 2 / D.H.g (cnt q) (cnt p) s t))
    simp only [mul_sum, lev, unit, Arm.weight, Matrix.smul_apply, smul_eq_mul]
    --> ⊢ ∑ s, ∑ t, (rho₂ σP a p * (mark₂ wP a p + D.H.γ' (cnt p)) / (rho₂ σH b q * (mark₂ wH b q + D.H.γ (cnt q))) * D.H.g (cnt q) (cnt p) s t)⁻¹ * cell M p q s t ^ 2 ≤ ∑ x, ∑ i, rho₂ σH b q * (rho₂ σP a p * ((mark₂ wH b q + 1 * D.H.γ (cnt q)) / (mark₂ wP a p + 1 * D.H.γ' (cnt p)) * (((rho₂ σP a p)⁻¹ * cell M p q x i) ^ 2 / D.H.g (cnt q) (cnt p) x i)))
    apply le_of_eq
    --> ⊢ ∑ s, ∑ t, (rho₂ σP a p * (mark₂ wP a p + D.H.γ' (cnt p)) / (rho₂ σH b q * (mark₂ wH b q + D.H.γ (cnt q))) * D.H.g (cnt q) (cnt p) s t)⁻¹ * cell M p q s t ^ 2 = ∑ x, ∑ i, rho₂ σH b q * (rho₂ σP a p * ((mark₂ wH b q + 1 * D.H.γ (cnt q)) / (mark₂ wP a p + 1 * D.H.γ' (cnt p)) * (((rho₂ σP a p)⁻¹ * cell M p q x i) ^ 2 / D.H.g (cnt q) (cnt p) x i)))
    congr! 2
    --> x✝¹ : Side (a + 1) b;  a✝¹ : x✝¹ ∈ univ;  x✝ : Side (a + 1) b;  a✝ : x✝ ∈ univ
    --> ⊢ (… * D.H.g (cnt q) (cnt p) x✝¹ x✝)⁻¹ * cell M p q x✝¹ x✝ ^ 2 = rho₂ σH b q * (rho₂ σP a p * (… * (((rho₂ σP a p)⁻¹ * cell M p q x✝¹ x✝) ^ 2 / D.H.g (cnt q) (cnt p) x✝¹ x✝)))
    field

end SB.Leg

end

section -- Final.Bridge




/-! The corner inequalities give stability in the weights `target`. -/

namespace SB.Dom
open Finset Numerics
open Leg hiding cnt
open Stab (cat join)

noncomputable section
variable {a b d leg j k l m n : ℕ} {lo : ℕ → ℕ → ℕ → ℕ → ℕ → ℝ}

theorem code_cat (e : m = k + a) (p q : Fk k) (s t : Fk a) :
    code (cat p s : Fk m) (cat q t) = 3 ^ a * code p q + code s t := by
  subst e
  induction s <;> cases t <;> simp [code, *] <;> ring

theorem far_code (hl : leg < 2) (p q : Fk k) (x) : farWt leg (j + (1 - leg)) (code p q) x =
    rho₂ (sites leg) j (p, q) * (mark₂ (lgMark leg) j (p, q) + x) := by
  have e (j) : j + (1 - leg) + leg - 1 = j := by omega
  induction k generalizing j x with
  --> p q : Fk 0
  | zero => cases p; cases q; /-> ⊢ farWt leg (j + (1 - leg)) (code Fk.nil Fk.nil) x = rho₂ (sites leg) j (Fk.nil, Fk.nil) * (mark₂ (lgMark leg) j (Fk.nil, Fk.nil) + x) -/ simp [rho₂, mark₂]
  | succ k ih =>
    --> ih : ∀ {j : ℕ} (p q : Fk k) (x : ℝ), farWt leg (j + (1 - leg)) (code p q) x = rho₂ (sites leg) j (p, q) * (mark₂ (lgMark leg) j (p, q) + x)
    --> p q : Fk (k + 1)
    rw [code, farWt, far_cons (hd_lt ..), add_right_comm j, ← farWt, ih]
    --> ⊢ dmR leg (j + (1 - leg)) ^ (hd p + hd q) * (rho₂ (sites leg) (j + 1) (p.tail, q.tail) * (mark₂ (lgMark leg) (j + 1) (p.tail, q.tail) + (x + ↑(hd p + hd q) * dmMark leg (j + (1 - leg))))) = …
    cases p <;> cases q <;> simp [rho₂, mark₂, dmR, dmMark, e, sites] <;> ring

def patWt (d leg : ℕ) (S : Pat k) : ℝ :=
  rho₂ (sites leg) (lgWin leg) S * (mark₂ (lgMark leg) (lgWin leg) S + dmConst d leg (S.1.pop + S.2.pop))

theorem le_target (hd : d < 2) (em : m = k + dmWin d) (en : n = l + dmWin (1 - d)) {S : Pat k} {T : Pat l}
    (h : 0 < patWt d (1 - d) T / patWt d d S) (s t : Fk (dmWin d)) (u v : Fk (dmWin (1 - d))) {P} {_ : Decidable P}
    (e : P → S.1.pop + S.2.pop + (s.pop + t.pop) = T.1.pop + T.2.pop + (u.pop + v.pop)) :
    patWt d (1 - d) T / patWt d d S * (if P then dmG d (code s t) (code u v) (S.1.pop + S.2.pop) (T.1.pop + T.2.pop) else 0) ≤
      target d (code (cat S.1 s : Fk m) (cat S.2 t)) (code (cat T.1 u : Fk n) (cat T.2 v)) := by
  simp only [code_cat em, code_cat en, target, cnt_cat (code_lt ..), Nat.mul_add_mod, Nat.mod_eq_of_lt (code_lt ..),
    Nat.mul_add_div (Nat.pow_pos three_pos), Nat.div_eq_of_lt (code_lt ..), add_zero, cnt_code]
  --> ⊢ … ≤ if S.1.pop + S.2.pop + (s.pop + t.pop) = T.1.pop + T.2.pop + (u.pop + v.pop) then |dmG d (code s t) (code u v) (S.1.pop + S.2.pop) (T.1.pop + T.2.pop)| * port d (1 - d) (code T.1 T.2) * (port d d (code S.1 S.2))⁻¹ else 0
  have w {leg k} (hl : leg < 2) (S : Pat k) : port d leg (code S.1 S.2) = patWt d leg S := by
    rw [port, dmWin, far_code hl, cnt_code]; /-> ⊢ rho₂ (sites leg) (lgWin leg) (S.1, S.2) * (mark₂ (lgMark leg) (lgWin leg) (S.1, S.2) + dmConst d leg (S.1.pop + S.2.pop)) = patWt d leg S -/ rfl
  rw [w hd, w (by omega), mul_assoc, ← div_eq_mul_inv, ← ite_zero_mul, mul_comm]
  --> ⊢ (if P then … else 0) * (patWt d (1 - d) T / patWt d d S) ≤ (if … then … else 0) * (patWt d (1 - d) T / patWt d d S)
  gcongr ?_ * _
  --> ⊢ … ≤ if … then … else 0
  grind

theorem sum_cell (e : m = k + a) (e' : n = l + b) (F : Side m n → Side m n → ℝ) : ∑ x, ∑ y, F x y =
    ∑ p : Pat k, ∑ q : Pat l, ∑ s : Side a b, ∑ t : Side a b, F (join (p.1, q.1) s) (join (p.2, q.2) t) := by
  simp only [Stab.sum_join₂ e e', Fintype.sum_prod_type (α₁ := Fk k), Fintype.sum_prod_type (α₁ := Fk l)]
  --> ⊢ ∑ x, ∑ y, ∑ x_1, ∑ y_1, ∑ s, ∑ t, F (join (x, y) s) (join (x_1, y_1) t) = ∑ x, ∑ x_1, ∑ x_2, ∑ x_3, ∑ x_4, ∑ x_5, F (join (x, x_2) x_4) (join (x_1, x_3) x_5)
  exact sum_congr rfl fun _ _ => sum_comm

def IsLow (lo : ℕ → ℕ → ℕ → ℕ → ℕ → ℝ) : Prop := ∀ d < 2, ∀ k k' l l',
  lo d k k' l l' ≤ ∑ j ∈ range k, lgMark d (lgWin d + j) + ∑ j ∈ range k', lgMark d (lgWin d + j)

theorem chain (H : Final.LegNum.Facts) (low : IsLow lo) (hd : d < 2) :
    (arm lgPar dmConst dmG lo d : Arm a b).Chain (sites d) (nmSize d) (lgWin d) (lgMark d) :=
  have m : Monotone (lgMark d) := monotone_nat_of_le_succ fun j => by
    --> ⊢ lgMark d j ≤ lgMark d (j + 1)
    nth_rw 2 [lgMark]
    --> ⊢ lgMark d j ≤ ∏ i ∈ range (j + 1), if i < lgWin d then 1 else lgRatio d (min i (nmSize d))
    rw [prod_range_succ]
    --> ⊢ lgMark d j ≤ (∏ x ∈ range j, if x < lgWin d then 1 else lgRatio d (min x (nmSize d))) * if j < lgWin d then 1 else lgRatio d (min j (nmSize d))
    exact le_mul_of_one_le_right (zero_le_one.trans (one_le_mark H hd j))
      (by split_ifs; /-> h✝ : j < lgWin d  ⊢ 1 ≤ 1 -/ exacts [le_rfl, (gap H hd (by omega)).1.le])
  have e := H.2.1 d hd
  ⟨isFar H hd, fun _ _ => (low d hd ..).trans (add_le_add (le_mark m ..) (le_mark m ..)),
    ⟨store d 0, by simp [(@store_first d 0).1, arm], fun _ h => by simpa [e, arm] using (steps H hd h).1⟩,
    ⟨store d 1, store_first.2, fun _ h => (steps H hd h).2.1⟩, store d 2, store_first.2, e.2, fun _ h => (steps H hd h).2.2⟩

theorem stable (H : Final.LegNum.Facts) (low : IsLow lo) (pos : ∀ d p h k l, 0 < dmG d p h k l) {X A B rA rB}
    (h : @Corners (lgWin 0) (lgWin 1) (sites 0) (sites 1)
      ⟨X, A, B, arm lgPar dmConst dmG lo 1, arm lgPar dmConst dmG lo 0, rA, rB⟩) :
    ∃ Np Nd, GStable (sites 0) (sites 1) Np Nd ∧ ∀ a b, dmWin 0 ≤ a → dmWin 1 ≤ b → ∀ R : Two a b,
      Np R ≤ normP R ∧ 0 ≤ Nd R ∧ ∀ E, IsDiff E → gDot R E ^ 2 ≤ normD R * Nd E := by
  have c {d} := @chain 0 0 d lo H low
  --> c : ∀ {d : ℕ}, d < 2 → (arm lgPar dmConst dmG lo d).Chain (sites d) (nmSize d) (lgWin d) (lgMark d)
  have w {d leg k} (hd : d < 2) (hl : leg < 2) (S : Pat k) : 0 < patWt d leg S := by
    refine mul_pos (mul_pos (rho_pos (c hl).1.1 ..) (rho_pos (c hl).1.1 ..)) (lt_add_of_lt_add_right ?_ ((c hl).lo S 0))
    --> ⊢ 0 < (arm lgPar dmConst dmG lo leg).lo (Leg.cnt S) 0 + dmConst d leg (S.1.pop + S.2.pop)
    interval_cases d <;> interval_cases leg
    --> hd hl : 0 < 2  ⊢ 0 < (arm lgPar dmConst dmG lo 0).lo (Leg.cnt S) 0 + dmConst 0 0 (S.1.pop + S.2.pop)
    exacts [(h.arms.2.pos _ 0).1, (h.arms.2.pos 0 _).2.1, (h.arms.1.pos 0 _).2.1, (h.arms.1.pos _ 0).1]
  replace w {d k l} (hd : d < 2) (S : Pat k) (T : Pat l) := div_pos (@w d (1 - d) _ hd (by omega) T) (w hd hd S)
  --> w : ∀ {d k l : ℕ}, d < 2 → ∀ (S : Pat k) (T : Pat l), 0 < patWt d (1 - d) T / patWt d d S
  let W (k l) (p : Pat k) (q : Pat l) : Two (lgWin 0 + 1) (lgWin 1) :=
    (arm lgPar dmConst dmG lo 1).weight (sites 1) (sites 0) (lgWin 1) (lgWin 0) (lgMark 1) (lgMark 0) q p
  have W0 (k l p q s t) : 0 ≤ W k l p q s t := mul_nonneg (w one_lt_two q p).le (h.arms.1.nonneg ..)
  have add {a b c d a' b' c' d' : ℕ} : a + b = c + d → a' + b' = c' + d' → b + b' + (a + a') = d + d' + (c + c') := by omega
  let N (k l) : BoxNorm := fun _ _ => cellNorm fun p q s t => (W k l p q s t)⁻¹
  refine ⟨normP, fun m n M => N (m - dmWin 0) (n - dmWin 1) M,
    stable_of_corners h (chain H low two_pos) (chain H low one_lt_two) (fun _ _ _ _ e => by simp [arm, e, pos])
      fun k l M => ⟨?_, le_of_eq (b := N k l M) (by simp [dmWin])⟩, fun m n hm hn R => ⟨le_rfl, ?_, fun E e => ?_⟩⟩
  --> k l : ℕ;  M : Two (k + lgWin 0 + 1) (l + lgWin 1)
  --> ⊢ cellNorm (fun p q => { X := X, A := A, B := B, H := arm lgPar dmConst dmG lo 1, P := arm lgPar dmConst dmG lo 0, rA := rA, rB := rB }.P.weight (sites 0) (sites 1) (lgWin 0) (lgWin 1) (lgMark 0) (lgMark 1) p q) M ≤ normP M
  · rw [normP, codeNorm, sum_cell (add_assoc ..) rfl]
    --> ⊢ … ≤ ∑ p, ∑ q, ∑ s, ∑ t, target 0 (code (join (p.1, q.1) s).1 (join (p.2, q.2) t).1) (code (join (p.1, q.1) s).2 (join (p.2, q.2) t).2) * M (join (p.1, q.1) s) (join (p.2, q.2) t) ^ 2
    unfold cellNorm
    --> ⊢ ∑ p, ∑ q, ∑ s, ∑ t, … p q s t * cell M p q s t ^ 2 ≤ …
    gcongr ∑ p, ∑ q, ∑ s, ∑ t, ?_
    --> p : Pat k;  a✝³ : p ∈ univ;  q : Pat l;  a✝² : q ∈ univ;  s : Side (lgWin 0 + 1) (lgWin 1)
    --> a✝¹ : s ∈ univ;  t : Side (lgWin 0 + 1) (lgWin 1);  a✝ : t ∈ univ
    --> ⊢ (fun p q => { X := X, A := A, B := B, H := arm lgPar dmConst dmG lo 1, P := arm lgPar dmConst dmG lo 0, rA := rA, rB := rB }.P.weight (sites 0) (sites 1) (lgWin 0) (lgWin 1) (lgMark 0) (lgMark 1) p q) p q s t * cell M p q s t ^ 2 ≤ target 0 (code (join (p.1, q.1) s).1 (join (p.2, q.2) t).1) (code (join (p.1, q.1) s).2 (join (p.2, q.2) t).2) * M (join (p.1, q.1) s) (join (p.2, q.2) t) ^ 2
    exact mul_le_mul_of_nonneg_right (le_target two_pos rfl rfl (w two_pos p q) s.1 t.1 s.2 t.2
      fun e => add e.1 e.2) (sq_nonneg _)
  --> m n : ℕ;  hm : dmWin 0 ≤ m;  hn : dmWin 1 ≤ n;  R : Two m n
  --> ⊢ 0 ≤ (fun m n M => N (m - dmWin 0) (n - dmWin 1) M) m n R
  · repeat refine sum_nonneg fun _ _ => ?_
    --> x✝⁷ : Pat (m - dmWin 0);  x✝⁶ : x✝⁷ ∈ univ;  x✝⁵ : Pat (n - dmWin 1);  x✝⁴ : x✝⁵ ∈ univ
    --> x✝³ : Side (lgWin 0 + 1) (lgWin 1);  x✝² : x✝³ ∈ univ;  x✝¹ : Side (lgWin 0 + 1) (lgWin 1)
    --> x✝ : x✝¹ ∈ univ
    --> ⊢ 0 ≤ (fun p q s t => (W (m - dmWin 0) (n - dmWin 1) p q s t)⁻¹) x✝⁷ x✝⁵ x✝³ x✝¹ * cell R x✝⁷ x✝⁵ x✝³ x✝¹ ^ 2
    exact mul_nonneg (inv_nonneg.2 (W0 ..)) (sq_nonneg _)
  --> m n : ℕ;  hm : dmWin 0 ≤ m;  hn : dmWin 1 ≤ n;  R E : Two m n;  e : IsDiff E
  --> ⊢ gDot R E ^ 2 ≤ normD R * (fun m n M => N (m - dmWin 0) (n - dmWin 1) M) m n E
  replace hm := (Nat.sub_add_cancel hm).symm
  --> hm : m = m - dmWin 0 + dmWin 0
  replace hn := (Nat.sub_add_cancel hn).symm
  --> hn : n = n - dmWin 1 + dmWin 1
  have le : cellNorm (fun p q => W (m - dmWin 0) (n - dmWin 1) p q) R ≤ normD R := by
    rw [normD, codeNorm, sum_cell (a := lgWin 0 + 1) (b := lgWin 1) hm hn]
    --> ⊢ … ≤ ∑ p, ∑ q, ∑ s, ∑ t, target 1 (code (join (p.1, q.1) s).2 (join (p.2, q.2) t).2) (code (join (p.1, q.1) s).1 (join (p.2, q.2) t).1) * R (join (p.1, q.1) s) (join (p.2, q.2) t) ^ 2
    unfold cellNorm
    --> ⊢ ∑ p, ∑ q, ∑ s, ∑ t, … p q s t * cell R p q s t ^ 2 ≤ …
    gcongr ∑ p, ∑ q, ∑ s, ∑ t, ?_
    --> p : Pat (m - dmWin 0);  a✝³ : p ∈ univ;  q : Pat (n - dmWin 1);  a✝² : q ∈ univ
    --> s : Side (lgWin 0 + 1) (lgWin 1);  a✝¹ : s ∈ univ;  t : Side (lgWin 0 + 1) (lgWin 1);  a✝ : t ∈ univ
    --> ⊢ (fun p q => W (m - dmWin 0) (n - dmWin 1) p q) p q s t * cell R p q s t ^ 2 ≤ target 1 (code (join (p.1, q.1) s).2 (join (p.2, q.2) t).2) (code (join (p.1, q.1) s).1 (join (p.2, q.2) t).1) * R (join (p.1, q.1) s) (join (p.2, q.2) t) ^ 2
    exact mul_le_mul_of_nonneg_right (le_target one_lt_two hn hm (w one_lt_two q p) s.2 t.2 s.1 t.1
      fun e => (add e.1 e.2).symm) (sq_nonneg _)
  grw [← le, gDot, sum_cell (a := lgWin 0 + 1) (b := lgWin 1) hm hn]
  --> ⊢ (∑ p, ∑ q, ∑ s, ∑ t, R (join (p.1, q.1) s) (join (p.2, q.2) t) * E (join (p.1, q.1) s) (join (p.2, q.2) t)) ^ 2 ≤ cellNorm (fun p q => W (m - dmWin 0) (n - dmWin 1) p q) R * …
  all_goals simp only [N, cellNorm, ← Fintype.sum_prod_type']
  swap; /-> ⊢ 0 ≤ ∑ x, (W (m - dmWin 0) (n - dmWin 1) x.1 x.2.1 x.2.2.1 x.2.2.2)⁻¹ * cell E x.1 x.2.1 x.2.2.1 x.2.2.2 ^ 2 -/ exact sum_nonneg fun _ _ => mul_nonneg (inv_nonneg.2 (W0 ..)) (sq_nonneg _)
  --> ⊢ (∑ x, R (join (x.1.1, x.2.1.1) x.2.2.1) (join (x.1.2, x.2.1.2) x.2.2.2) * E (join (x.1.1, x.2.1.1) x.2.2.1) (join (x.1.2, x.2.1.2) x.2.2.2)) ^ 2 ≤ (∑ x, W (m - dmWin 0) (n - dmWin 1) x.1 x.2.1 x.2.2.1 x.2.2.2 * cell R x.1 x.2.1 x.2.2.1 x.2.2.2 ^ 2) * ∑ x, (W (m - dmWin 0) (n - dmWin 1) x.1 x.2.1 x.2.2.1 x.2.2.2)⁻¹ * cell E x.1 x.2.1 x.2.2.1 x.2.2.2 ^ 2
  refine sum_sq_le_sum_mul_sum_of_sq_le_mul _ (fun _ _ => mul_nonneg (W0 ..) (sq_nonneg _))
    (fun _ _ => mul_nonneg (inv_nonneg.2 (W0 ..)) (sq_nonneg _)) fun ⟨p, q, s, t⟩ _ => le_of_eq ?_
  --> x✝¹ : Pat (m - dmWin 0) × Pat (n - dmWin 1) × Side (lgWin 0 + 1) (lgWin 1) × Side (lgWin 0 + 1) (lgWin 1)
  --> p : Pat (m - dmWin 0);  q : Pat (n - dmWin 1);  s t : Side (lgWin 0 + 1) (lgWin 1)
  --> x✝ : (p, q, s, t) ∈ univ  ⊢ (long)
  simp only [cell, Stab.slice_apply]
  --> ⊢ (R (join (p.1, q.1) s) (join (p.2, q.2) t) * E (join (p.1, q.1) s) (join (p.2, q.2) t)) ^ 2 = W (m - dmWin 0) (n - dmWin 1) p q s t * R (join (p.1, q.1) s) (join (p.2, q.2) t) ^ 2 * ((W (m - dmWin 0) (n - dmWin 1) p q s t)⁻¹ * E (join (p.1, q.1) s) (join (p.2, q.2) t) ^ 2)
  by_cases z : Neutral (Leg.cnt q) (Leg.cnt p) s t
  --> z : Neutral (Leg.cnt q) (Leg.cnt p) s t
  · have : 0 < W _ _ p q s t := mul_pos (w one_lt_two q p) (by simp [arm, z, pos])
    --> this : 0 < W (m - dmWin 0) (n - dmWin 1) p q s t
    field
  --> z : ¬Neutral (Leg.cnt q) (Leg.cnt p) s t
  have : E (join (p.1, q.1) s) (join (p.2, q.2) t) = 0 := by
    refine (not_and_or.1 z).elim (fun z => (e.2 _ _ ?_).1) fun z => (e.2 _ _ ?_).2 <;>
      simpa [join, Stab.pop_cat (a := lgWin 0 + 1) hm, Stab.pop_cat (a := lgWin 1) hn, Leg.cnt] using z
  simp [this]

end

end SB.Dom

end

section -- Final.Side


def Final.Side.Facts : Prop :=
  ((Numerics.«nmS» = Numerics.«fnSide») ∧ (((0 : ℝ) ≤ Numerics.«fnBound») ∧ ((Numerics.«fnSide» * ((((3 : ℝ) * Numerics.«fnBound») * Numerics.«nmTau») - (1 : ℝ))) ≤ (0 : ℝ)))) ∧
  True

theorem Final.Side.facts (h : _root_.Facts) : Final.Side.Facts :=
  And.intro h.2.2.1 <| trivial

end

section -- H5.Num


def H5.Num.Facts : Prop :=
  (∀ «i» : ℕ, «i» < Numerics.«auN» → (∀ «k» : ℕ, «k» < ((Numerics.«auNK» «i») + (Numerics.«auND» «i»)) → (∀ «y» : ℕ, «y» < Numerics.«nmZ» → (∀ «o» : ℕ, «o» < (4 : ℕ) → (((Numerics.«auWt» «i» (Numerics.«auP» «i» «k») «y» «o») = (0 : ℝ)) ∨ (((Numerics.«auFollows» «i» … (the rest restates the numerics in Lean)

theorem H5.Num.facts (h : _root_.Facts) : H5.Num.Facts :=
  And.intro h.2.2.2.1 <| And.intro h.2.2.2.2.1 <| And.intro h.2.2.2.2.2.1 <| And.intro h.2.2.2.2.2.2.1 <| And.intro h.2.2.2.2.2.2.2.1 <| trivial

end

section -- SB.Spin


/-! The `SU(2)` reduction. A letter is the pair of occupations of a site on the two sides. `syn`
parametrises the highest-weight vectors by words, isometrically, and turns a chain of equivariant
gates `W` into the chain of the gates `red W`. Operators act on the first `n` letters, which are the
sites `i, …, i + n - 1`. -/

namespace SB.Mp

noncomputable section

inductive L | oo | dn | up | ii
  deriving DecidableEq, Inhabited

namespace L

instance : Fintype L := ⟨{oo, dn, up, ii}, fun s => by cases s <;> simp⟩

/-- One more than twice the spin. -/
def wt : L → ℕ | dn => 0 | up => 2 | oo => 1 | ii => 1

def occ : L → ℕ | oo => 0 | dn => 1 | up => 1 | ii => 2

def swap : L → L | oo => oo | dn => up | up => dn | ii => ii

/-- The dimension of the multiplet behind the letter, if it is `d` in front. -/
def far (d : ℕ) : L → ℕ | dn => d + 1 | up => d - 1 | oo => d | ii => d

attribute [simp] wt.eq_1 wt.eq_2 wt.eq_3 wt.eq_4 occ.eq_1 occ.eq_2 occ.eq_3 occ.eq_4
  swap.eq_1 swap.eq_2 swap.eq_3 swap.eq_4 far.eq_1 far.eq_2 far.eq_3 far.eq_4

protected theorem sum {E : Type*} [AddCommMonoid E] (f : L → E) : ∑ s, f s = f oo + f dn + f up + f ii := by
  rw [show (Finset.univ : Finset L) = {oo, dn, up, ii} from rfl]; /-> ⊢ ∑ s ∈ {oo, dn, up, ii}, f s = f oo + f dn + f up + f ii -/ simp [add_assoc]

end L

export L (oo dn up ii)

def V := Stream' L → ℝ
  deriving AddCommGroup, Module ℝ, One

abbrev Op := V →ₗ[ℝ] V

abbrev Form := V →ₗ[ℝ] V →ₗ[ℝ] ℝ

def ev (w : Stream' L) : V →ₗ[ℝ] ℝ := .proj w

/-- The part with first letter `s`, without that letter. -/
def pick (s : L) : Op := .pi fun w => ev (.cons s w)

def glue (f : L → Op) : Op := .pi fun w : Stream' L => ev w.tail ∘ₗ f w.head

@[simp] theorem ev_one (w) : ev w 1 = 1 := (rfl)

theorem ev_cons (s w X) : ev (.cons s w) X = ev w (pick s X) := (rfl)

@[simp] theorem pick_glue (s f X) : pick s (glue f X) = f s X := (rfl)

theorem pick_ext {X Y : V} (h : ∀ s, pick s X = pick s Y) : X = Y :=
  funext fun w => by rw [← Stream'.eta w]; /-> ⊢ X (Stream'.cons w.head w.tail) = Y (Stream'.cons w.head w.tail) -/ exact congrFun (h _) _

attribute [irreducible] pick glue

def pre (t : L) : Op := glue fun s => if s = t then .id else 0

@[simp] theorem pick_pre (s t X) : pick s (pre t X) = if s = t then X else 0 := by
  rw [pre, pick_glue]; /-> ⊢ (if s = t then LinearMap.id else 0) X = if s = t then X else 0 -/ split_ifs <;> rfl

/-! ### `sl₂` -/

def low : ℕ → Op
  | 0 => 0
  | n + 1 => glue fun | up => -low n ∘ₗ pick up | dn => pick up - low n ∘ₗ pick dn | s => low n ∘ₗ pick s

def rai : ℕ → Op
  | 0 => 0
  | n + 1 => glue fun | dn => -rai n ∘ₗ pick dn | up => pick dn - rai n ∘ₗ pick up | s => rai n ∘ₗ pick s

/-- Multiplies by the sum of `c` over the letters. -/
def tot (c : ℕ → L → ℝ) (i : ℕ) : ℕ → Op
  | 0 => 0
  | n + 1 => glue fun s => tot c (i + 1) n ∘ₗ pick s + c i s • pick s

def spin : ℕ → Op
  | 0 => 0
  | n + 1 => glue fun s => spin n ∘ₗ pick s + (s.wt - 1 : ℝ) • pick s

/-- The highest-weight vector of a `d`-plet with the given coordinates. -/
def syn : ℕ → ℕ → Op
  | _, 0 => 0
  | 0, d + 1 => if d = 0 then .id else 0
  | n + 1, d + 1 => glue fun
    | up => syn n d ∘ₗ pick up + (d + 1 : ℝ)⁻¹ • low n ∘ₗ syn n (d + 1 + 1) ∘ₗ pick dn
    | s => syn n (s.far (d + 1)) ∘ₗ pick s

variable {n d i N z : ℕ} {X Y : V} {c : ℕ → L → ℝ} {w : Stream' L}

/-- These are much faster than the general rules. -/
@[local simp high] theorem op_simp (f : Op) : f 0 = 0 ∧ ∀ X, f (-X) = -f X ∧ (-f) X = -f X ∧
    (∀ Y, f (X + Y) = f X + f Y ∧ f (X - Y) = f X - f Y) ∧ (∀ x : ℝ, f (x • X) = x • f X ∧ (x • f) X = x • f X) ∧
    ∀ g : Op, (f + g) X = f X + g X ∧ (f - g) X = f X - g X ∧ (f ∘ₗ g) X = f (g X) := by simp

theorem pick_low : pick oo (low (n + 1) X) = low n (pick oo X) ∧ pick ii (low (n + 1) X) = low n (pick ii X) ∧
    pick up (low (n + 1) X) = -low n (pick up X) ∧ pick dn (low (n + 1) X) = pick up X - low n (pick dn X) := by
  simp [low]

theorem pick_syn : pick oo (syn (n + 1) (d + 1) X) = syn n (d + 1) (pick oo X) ∧
    pick ii (syn (n + 1) (d + 1) X) = syn n (d + 1) (pick ii X) ∧
    pick dn (syn (n + 1) (d + 1) X) = syn n (d + 1 + 1) (pick dn X) ∧
    pick up (syn (n + 1) (d + 1) X) = syn n d (pick up X) + (d + 1 : ℝ)⁻¹ • low n (syn n (d + 1 + 1) (pick dn X)) := by
  simp [syn]

theorem rai_low : rai n (low n X) = low n (rai n X) + spin n X := by
  induction n generalizing X with
  --> ⊢ (rai 0) ((low 0) X) = (low 0) ((rai 0) X) + (spin 0) X
  | zero => simp [rai, spin]
  --> ih : ∀ {X : V}, (rai n) ((low n) X) = (low n) ((rai n) X) + (spin n) X
  --> ⊢ (rai (n + 1)) ((low (n + 1)) X) = (low (n + 1)) ((rai (n + 1)) X) + (spin (n + 1)) X
  | succ n ih => refine pick_ext fun s => ?_; /-> s : L  ⊢ (pick s) ((rai (n + 1)) ((low (n + 1)) X)) = (pick s) ((low (n + 1)) ((rai (n + 1)) X) + (spin (n + 1)) X) -/ cases s <;> simp [rai, low, spin, ih] <;> module

theorem spin_low : spin n (low n X) = low n (spin n X) - (2 : ℝ) • low n X := by
  induction n generalizing X with
  --> ⊢ (spin 0) ((low 0) X) = (low 0) ((spin 0) X) - 2 • (low 0) X
  | zero => simp [low]
  --> ih : ∀ {X : V}, (spin n) ((low n) X) = (low n) ((spin n) X) - 2 • (low n) X
  --> ⊢ (spin (n + 1)) ((low (n + 1)) X) = (low (n + 1)) ((spin (n + 1)) X) - 2 • (low (n + 1)) X
  | succ n ih => refine pick_ext fun s => ?_; /-> s : L  ⊢ (pick s) ((spin (n + 1)) ((low (n + 1)) X)) = (pick s) ((low (n + 1)) ((spin (n + 1)) X) - 2 • (low (n + 1)) X) -/ cases s <;> simp [low, spin, ih] <;> module

theorem spin_syn : spin n (syn n d X) = (d - 1 : ℝ) • syn n d X := by
  induction n generalizing d X with
  --> ⊢ (spin 0) ((syn 0 d) X) = (↑d - 1) • (syn 0 d) X
  | zero => obtain _ | _ | d := d <;> simp [spin, syn]
  | succ n ih =>
    --> ih : ∀ {d : ℕ} {X : V}, (spin n) ((syn n d) X) = (↑d - 1) • (syn n d) X
    --> ⊢ (spin (n + 1)) ((syn (n + 1) d) X) = (↑d - 1) • (syn (n + 1) d) X
    obtain _ | d := d; /-> ⊢ (spin (n + 1)) ((syn (n + 1) 0) X) = (↑0 - 1) • (syn (n + 1) 0) X -/ simp [syn]
    --> ⊢ (spin (n + 1)) ((syn (n + 1) (d + 1)) X) = (↑(d + 1) - 1) • (syn (n + 1) (d + 1)) X
    refine pick_ext fun s => ?_; /-> s : L  ⊢ (pick s) ((spin (n + 1)) ((syn (n + 1) (d + 1)) X)) = (pick s) ((↑(d + 1) - 1) • (syn (n + 1) (d + 1)) X) -/ cases s <;> simp [syn, spin, spin_low, ih] <;> module

theorem spin_eq (i) : spin n = tot (fun _ s => s.wt - 1) i n := by
  induction n generalizing i with
  --> ⊢ spin 0 = tot (fun x s => ↑s.wt - 1) i 0
  | zero => rfl
  --> ih : ∀ (i : ℕ), spin n = tot (fun x s => ↑s.wt - 1) i n
  --> ⊢ spin (n + 1) = tot (fun x s => ↑s.wt - 1) i (n + 1)
  | succ n ih => rw [spin, tot, ih]

theorem tot_low (h : ∀ i, c i up = c i dn) : tot c i n (low n X) = low n (tot c i n X) := by
  induction n generalizing i X with
  --> ⊢ (tot c i 0) ((low 0) X) = (low 0) ((tot c i 0) X)
  | zero => simp [low]
  --> ih : ∀ {i : ℕ} {X : V}, (tot c i n) ((low n) X) = (low n) ((tot c i n) X)
  --> ⊢ (tot c i (n + 1)) ((low (n + 1)) X) = (low (n + 1)) ((tot c i (n + 1)) X)
  | succ n ih => refine pick_ext fun s => ?_; /-> s : L  ⊢ (pick s) ((tot c i (n + 1)) ((low (n + 1)) X)) = (pick s) ((low (n + 1)) ((tot c i (n + 1)) X)) -/ cases s <;> simp [low, tot, ih, h] <;> module

theorem tot_syn (h : ∀ i, c i up = c i dn) : tot c i n (syn n d X) = syn n d (tot c i n X) := by
  induction n generalizing d i X with
  --> ⊢ (tot c i 0) ((syn 0 d) X) = (syn 0 d) ((tot c i 0) X)
  | zero => simp [tot]
  | succ n ih =>
    --> ih : ∀ {d i : ℕ} {X : V}, (tot c i n) ((syn n d) X) = (syn n d) ((tot c i n) X)
    --> ⊢ (tot c i (n + 1)) ((syn (n + 1) d) X) = (syn (n + 1) d) ((tot c i (n + 1)) X)
    obtain _ | d := d; /-> ⊢ (tot c i (n + 1)) ((syn (n + 1) 0) X) = (syn (n + 1) 0) ((tot c i (n + 1)) X) -/ simp [syn]
    --> ⊢ (tot c i (n + 1)) ((syn (n + 1) (d + 1)) X) = (syn (n + 1) (d + 1)) ((tot c i (n + 1)) X)
    refine pick_ext fun s => ?_; cases s <;> simp [syn, tot, tot_low h, ih, h]; module

theorem rai_syn : rai n (syn n d X) = 0 := by
  induction n generalizing d X with
  --> ⊢ (rai 0) ((syn 0 d) X) = 0
  | zero => rfl
  | succ n ih =>
    --> ih : ∀ {d : ℕ} {X : V}, (rai n) ((syn n d) X) = 0  ⊢ (rai (n + 1)) ((syn (n + 1) d) X) = 0
    obtain _ | d := d; /-> ⊢ (rai (n + 1)) ((syn (n + 1) 0) X) = 0 -/ simp [syn]
    --> ⊢ (rai (n + 1)) ((syn (n + 1) (d + 1)) X) = 0
    refine pick_ext fun s => ?_
    --> s : L  ⊢ (pick s) ((rai (n + 1)) ((syn (n + 1) (d + 1)) X)) = (pick s) 0
    cases s <;> simp [syn, rai, rai_low, spin_syn, ih, Nat.cast_add_one_ne_zero]

/-! ### Inner products -/

/-- A weighted automaton that reads the number `k` of particles at each site `i`. It goes from the
state `(N, z)` to `(next i N k, y)` with the weight `w i N k z y`, and must end in `(0, 0)`. -/
structure Wt where
  Z : ℕ
  next : ℕ → ℕ → ℕ → ℕ
  w : ℕ → ℕ → ℕ → ℕ → ℕ → ℝ

def dot (ω : Wt) (w : Stream' L) (i N z : ℕ) : ℕ → Form
  | 0 => if N = 0 ∧ z = 0 then (ev w).smulRight (ev w) else 0
  | n + 1 => ∑ y ∈ .range ω.Z, ∑ s : L,
    ω.w i N s.occ z y • (dot ω w (i + 1) (ω.next i N s.occ) y n).compl₁₂ (pick s) (pick s)

variable {ω : Wt}

theorem dot_comm : dot ω w i N z n X Y = dot ω w i N z n Y X := by
  induction n generalizing i N z X Y with
  --> ⊢ ((dot ω w i N z 0) X) Y = ((dot ω w i N z 0) Y) X
  | zero => rw [dot]; split_ifs; /-> h✝ : N = 0 ∧ z = 0  ⊢ (((ev w).smulRight (ev w)) X) Y = (((ev w).smulRight (ev w)) Y) X -/ exacts [mul_comm _ _, rfl]
  --> ih : ∀ {i N z : ℕ} {X Y : V}, ((dot ω w i N z n) X) Y = ((dot ω w i N z n) Y) X
  --> ⊢ ((dot ω w i N z (n + 1)) X) Y = ((dot ω w i N z (n + 1)) Y) X
  | succ n ih => simp [dot, @ih _ _ _ (pick _ X)]

theorem dot_low : dot ω w i N z n X (low n Y) = dot ω w i N z n (rai n X) Y := by
  induction n generalizing i N z X Y with
  --> ⊢ ((dot ω w i N z 0) X) ((low 0) Y) = ((dot ω w i N z 0) ((rai 0) X)) Y
  | zero => simp [low, rai]
  --> ih : ∀ {i N z : ℕ} {X Y : V}, ((dot ω w i N z n) X) ((low n) Y) = ((dot ω w i N z n) ((rai n) X)) Y
  --> ⊢ ((dot ω w i N z (n + 1)) X) ((low (n + 1)) Y) = ((dot ω w i N z (n + 1)) ((rai (n + 1)) X)) Y
  | succ n ih => simp [dot, low, rai, L.sum, ih]; congr! 1; /-> a✝ : x✝ ∈ Finset.range ω.Z  ⊢ (long) -/ ring

theorem low_dot : dot ω w i N z n (low n X) Y = dot ω w i N z n X (rai n Y) := by
  rw [dot_comm, dot_low, dot_comm]

theorem dot_nonneg : 0 ≤ dot ⟨1, 0, 1⟩ w i 0 0 n X X := by
  induction n generalizing i X with
  --> ⊢ 0 ≤ ((dot { Z := 1, next := 0, w := 1 } w i 0 0 0) X) X
  | zero => exact mul_self_nonneg _
  --> ih : ∀ {i : ℕ} {X : V}, 0 ≤ ((dot { Z := 1, next := 0, w := 1 } w i 0 0 n) X) X
  --> ⊢ 0 ≤ ((dot { Z := 1, next := 0, w := 1 } w i 0 0 (n + 1)) X) X
  | succ n ih => simpa [dot] using Finset.sum_nonneg fun _ _ => ih

theorem eq_zero_of_dot (h : ∀ w, dot ⟨1, 0, 1⟩ w i 0 0 n X X = 0) : X = 0 := by
  induction n generalizing i X with
  --> h : ∀ (w : Stream' L), ((dot { Z := 1, next := 0, w := 1 } w i 0 0 0) X) X = 0
  | zero => exact funext fun w => mul_self_eq_zero.1 (h w)
  | succ n ih =>
    --> ih : ∀ {i : ℕ} {X : V}, (∀ (w : Stream' L), ((dot { Z := 1, next := 0, w := 1 } w i 0 0 n) X) X = 0) → X = 0
    --> h : ∀ (w : Stream' L), ((dot { Z := 1, next := 0, w := 1 } w i 0 0 (n + 1)) X) X = 0
    simp [dot, Finset.sum_eq_zero_iff_of_nonneg, dot_nonneg] at h
    --> h : ∀ (w : Stream' L) (i_1 : L), ((dot { Z := 1, next := 0, w := 1 } w (i + 1) 0 0 n) ((pick i_1) X)) ((pick i_1) X) = 0
    exact pick_ext fun s => by rw [ih (h · s), map_zero]

theorem low_syn : low n (syn n 1 X) = 0 :=
  @eq_zero_of_dot n 0 _ fun w => by simp [dot_low, rai_low, rai_syn, spin_syn]

def len (d : ℕ) (s : L) : ℝ := if d = 0 then 0 else if s = dn then (d + 1) / d else 1

/-- `dot` in coordinates. -/
def pdot (ω : Wt) (i d N z : ℕ) : ℕ → Form
  | 0 => if d = 1 then dot ω default i N z 0 else 0
  | n + 1 => ∑ y ∈ .range ω.Z, ∑ s,
    (len d s * ω.w i N s.occ z y) • (pdot ω (i + 1) (s.far d) (ω.next i N s.occ) y n).compl₁₂ (pick s) (pick s)

theorem dot_syn : dot ω default i N z n (syn n d X) (syn n d Y) = pdot ω i d N z n X Y := by
  induction n generalizing d i N z X Y with
  --> ⊢ ((dot ω default i N z 0) ((syn 0 d) X)) ((syn 0 d) Y) = ((pdot ω i d N z 0) X) Y
  | zero => obtain _ | _ | d := d <;> simp [pdot, syn]
  | succ n ih =>
    --> ih : ∀ {d i N z : ℕ} {X Y : V}, ((dot ω default i N z n) ((syn n d) X)) ((syn n d) Y) = ((pdot ω i d N z n) X) Y
    --> ⊢ ((dot ω default i N z (n + 1)) ((syn (n + 1) d) X)) ((syn (n + 1) d) Y) = ((pdot ω i d N z (n + 1)) X) Y
    obtain _ | d := d; /-> ⊢ ((dot ω default i N z (n + 1)) ((syn (n + 1) 0) X)) ((syn (n + 1) 0) Y) = ((pdot ω i 0 N z (n + 1)) X) Y -/ simp [syn, pdot, len]
    --> ⊢ ((dot ω default i N z (n + 1)) ((syn (n + 1) (d + 1)) X)) ((syn (n + 1) (d + 1)) Y) = ((pdot ω i (d + 1) N z (n + 1)) X) Y
    simp [dot, pdot, syn, L.sum, ih, len, dot_low, low_dot, rai_low, rai_syn, spin_syn]
    congr! 1; field

theorem pdot_comm : pdot ω i d N z n X Y = pdot ω i d N z n Y X := by rw [← dot_syn, dot_comm, dot_syn]

/-! ### Gates -/

/-- The arguments are the channel in front, the output, the input, and the channel behind. -/
abbrev Gate := L → L → L → L → ℝ

structure Eqv (W : Gate) : Prop where
  zero (a o t b : L) : a.wt + o.wt ≠ t.wt + b.wt → W a o t b = 0
  swap (a o t b) : W a o t b = W a.swap o.swap t.swap b.swap
  det : W up up up up = W up dn up dn - W up dn dn up

def gate (W : Gate) : Op := glue fun a => glue fun o => ∑ t, ∑ b, W a o t b • pick b ∘ₗ pick t

theorem pick_gate (W a o X) : pick o (pick a (gate W X)) = ∑ t, ∑ b, W a o t b • pick b (pick t X) := by
  simp [gate]

def twist (W : Gate) (d : ℕ) : Gate := fun a o t b =>
  if t = dn ∧ b = up then W a o t b + W a o up dn / d else W a o t b

def red (W : Gate) (d : ℕ) : Gate := fun a o t b =>
  if t.far d = 0 then 0 else
  if a = up ∧ o = dn then twist W d a o t b - twist W d dn up t b / d else twist W d a o t b

def shear (x : ℝ) : Op := .id + x • pre up ∘ₗ pre dn ∘ₗ pick up ∘ₗ pick dn

theorem pick_shear (x a o X) : pick o (pick a (shear x X)) =
    if a = up ∧ o = dn then pick o (pick a X) + x • pick up (pick dn X) else pick o (pick a X) := by
  by_cases h : a = up <;> simp [shear, h, add_ite]

theorem gate_red (W d) : gate (red W (d + 1)) X =
    shear (-(d + 1 : ℝ)⁻¹) (gate W (shear (d + 1)⁻¹ (glue (fun t => if t.far (d + 1) = 0 then 0 else pick t) X))) := by
  generalize e : glue _ X = Y
  --> Y : V;  e : (glue fun t => if L.far (d + 1) t = 0 then 0 else pick t) X = Y
  --> ⊢ (gate (red W (d + 1))) X = (shear (-(↑d + 1)⁻¹)) ((gate W) ((shear (↑d + 1)⁻¹) Y))
  have k (a o : L) : pick o (pick a (gate W (shear (d + 1)⁻¹ Y))) = ∑ t, ∑ b, twist W (d + 1) a o t b • pick b (pick t Y) := by
    simp [pick_gate, ↓L.sum, pick_shear, twist]; module
  refine pick_ext fun a => pick_ext fun o => ?_
  --> a o : L
  --> ⊢ (pick o) ((pick a) ((gate (red W (d + 1))) X)) = (pick o) ((pick a) ((shear (-(↑d + 1)⁻¹)) ((gate W) ((shear (↑d + 1)⁻¹) Y))))
  rw [pick_shear, k, k, pick_gate, ← e]
  split_ifs with h <;> simp only [red, h, and_self, Finset.smul_sum, ← Finset.sum_add_distrib, pick_glue]
  --> h : a = up ∧ o = dn
  --> ⊢ ∑ x, ∑ x_1, (if L.far (d + 1) x = 0 then 0 else if True then twist W (d + 1) up dn x x_1 - twist W (d + 1) dn up x x_1 / ↑(d + 1) else twist W (d + 1) up dn x x_1) • (pick x_1) ((pick x) X) = ∑ x, ∑ x_1, (twist W (d + 1) up dn x x_1 • (pick x_1) ((if L.far (d + 1) x = 0 then 0 else pick x) X) + -(↑d + 1)⁻¹ • twist W (d + 1) dn up x x_1 • (pick x_1) ((if L.far (d + 1) x = 0 then 0 else pick x) X))
  all_goals congr! 2; split <;> simp <;> module

/-- An equivariant gate, written with its independent entries. -/
def app (W : Gate) (X : V) (a o : L) : V :=
  let u t b := pick b (pick t X)
  let two a o s := W a o oo up • u oo s + W a o up oo • u s oo + W a o ii up • u ii s + W a o up ii • u s ii
  let one a o := W a o oo oo • u oo oo + W a o oo ii • u oo ii + W a o ii oo • u ii oo + W a o ii ii • u ii ii
  match a, o with
  | up, up | dn, dn => (W up dn up dn - W up dn dn up) • u a o
  | up, dn | dn, up => one up dn + W up dn up dn • u a o + W up dn dn up • u o a
  | up, _ | _, up => two a o up
  | dn, _ | _, dn => two a.swap o.swap dn
  | _, _ => one a o + W a o up dn • (u up dn + u dn up)

section
variable {W : Gate} (h : Eqv W)
include h

theorem Eqv.orient (a o t b : L) (_ : 27 * a.wt + 9 * o.wt + 3 * t.wt + b.wt < 40) :
    W a o t b = W a.swap o.swap t.swap b.swap := h.swap ..

theorem pick_eqv (a o) : pick o (pick a (gate W X)) = app W X a o := by
  simp only [pick_gate, L.sum]
  cases a <;> cases o <;> simp (disch := decide) only [app, h.zero, h.orient, h.det, L.swap] <;> module

theorem gate_low : gate W (low (n + 2) X) = low (n + 2) (gate W X) := by
  refine pick_ext fun a => pick_ext fun o => ?_
  --> a o : L
  --> ⊢ (pick o) ((pick a) ((gate W) ((low (n + 2)) X))) = (pick o) ((pick a) ((low (n + 2)) ((gate W) X)))
  cases a <;> cases o <;> simp only [↓pick_eqv h, app, ↓pick_low, op_simp, L.swap] <;> module

theorem gate_syn : gate W (syn (n + 2) d X) = syn (n + 2) d (gate (red W d) X) := by
  obtain _ | _ | d := d; /-> ⊢ (gate W) ((syn (n + 2) 0) X) = (syn (n + 2) 0) ((gate (red W 0)) X) -/ simp [syn]
  --> ⊢ (gate W) ((syn (n + 2) (0 + 1)) X) = (syn (n + 2) (0 + 1)) ((gate (red W (0 + 1))) X)
  all_goals
    rw [gate_red]
    refine pick_ext fun a => pick_ext fun o => ?_
    cases a <;> cases o <;>
      simp only [↓pick_eqv h, app, ↓pick_shear, ↓pick_syn, ↓pick_low, ↓pick_glue, low_syn, op_simp, L.swap, L.far,
        ↓reduceIte, reduceCtorEq, and_false, and_true, Nat.add_one_ne_zero, Nat.add_one_sub_one, Nat.zero_add,
        one_ne_zero, syn.eq_1, LinearMap.zero_apply] <;>
      match_scalars <;> field

end

/-- The chain of gates that ends in the channel `z`. The channel in front becomes a new letter. -/
def mpo (W : ℕ → Gate) (z : L) (i : ℕ) : ℕ → Op
  | 0 => pre z
  | n + 1 => gate (W i) ∘ₗ glue fun t => mpo W z (i + 1) n ∘ₗ pick t

/-- `mpo` in coordinates. -/
def act (W : ℕ → Gate) (z : L) (i d : ℕ) : ℕ → Op
  | 0 => pre z
  | n + 1 => gate (red (W i) d) ∘ₗ glue fun t => act W z (i + 1) (t.far d) n ∘ₗ pick t

variable {W : ℕ → Gate} {z : L}

theorem mpo_low (hz : z.wt = 1) (h : ∀ i, Eqv (W i)) : mpo W z i n (low n X) = low (n + 1) (mpo W z i n X) := by
  induction n generalizing i X with
  --> ⊢ (mpo W z i 0) ((low 0) X) = (low (0 + 1)) ((mpo W z i 0) X)
  | zero => refine pick_ext fun s => ?_; /-> s : L  ⊢ (pick s) ((mpo W z i 0) ((low 0) X)) = (pick s) ((low (0 + 1)) ((mpo W z i 0) X)) -/ cases z <;> cases hz <;> cases s <;> simp [mpo, low]
  | succ n ih =>
    --> ih : ∀ {i : ℕ} {X : V}, (mpo W z i n) ((low n) X) = (low (n + 1)) ((mpo W z i n) X)
    --> ⊢ (mpo W z i (n + 1)) ((low (n + 1)) X) = (low (n + 1 + 1)) ((mpo W z i (n + 1)) X)
    refine (congrArg (gate _) (pick_ext fun s => ?_)).trans (gate_low (h i))
    --> s : L
    --> ⊢ (pick s) ((glue fun t => mpo W z (i + 1) n ∘ₗ pick t) ((low (n + 1)) X)) = (pick s) ((low (n + 2)) ((glue fun t => mpo W z (i + 1) n ∘ₗ pick t) X))
    cases s <;> simp [low, ih]

theorem mpo_syn (hz : z.wt = 1) (h : ∀ i, Eqv (W i)) :
    mpo W z i n (syn n d X) = syn (n + 1) d (act W z i d n X) := by
  induction n generalizing d i X with
  | zero =>
    --> ⊢ (mpo W z i 0) ((syn 0 d) X) = (syn (0 + 1) d) ((act W z i d 0) X)
    obtain _ | _ | d := d; /-> ⊢ (mpo W z i 0) ((syn 0 0) X) = (syn (0 + 1) 0) ((act W z i 0 0) X) -/ simp [syn]
    --> ⊢ (mpo W z i 0) ((syn 0 (0 + 1)) X) = (syn (0 + 1) (0 + 1)) ((act W z i (0 + 1) 0) X)
    all_goals refine pick_ext fun s => ?_; cases z <;> cases hz <;> cases s <;> simp [mpo, act, syn]
  | succ n ih =>
    --> ih : ∀ {d i : ℕ} {X : V}, (mpo W z i n) ((syn n d) X) = (syn (n + 1) d) ((act W z i d n) X)
    --> ⊢ (mpo W z i (n + 1)) ((syn (n + 1) d) X) = (syn (n + 1 + 1) d) ((act W z i d (n + 1)) X)
    obtain _ | d := d; /-> ⊢ (mpo W z i (n + 1)) ((syn (n + 1) 0) X) = (syn (n + 1 + 1) 0) ((act W z i 0 (n + 1)) X) -/ simp [syn]
    --> ⊢ (mpo W z i (n + 1)) ((syn (n + 1) (d + 1)) X) = (syn (n + 1 + 1) (d + 1)) ((act W z i (d + 1) (n + 1)) X)
    refine (congrArg (gate _) (pick_ext fun s => ?_)).trans (gate_syn (h i))
    --> s : L
    --> ⊢ (pick s) ((glue fun t => mpo W z (i + 1) n ∘ₗ pick t) ((syn (n + 1) (d + 1)) X)) = (pick s) ((syn (n + 2) (d + 1)) ((glue fun t => act W z (i + 1) (L.far (d + 1) t) n ∘ₗ pick t) X))
    cases s <;> simp [syn, ih, mpo_low hz h]

end

end SB.Mp

end

section -- SB.Word



/-! The two legs as one word: `H` from its far end, with holes and particles exchanged, and then `P`. -/

namespace SB.Mp
open Finset

noncomputable section
variable {m n k r j N : ℕ}

namespace L

def of : Bool → Bool → L | false, false => oo | false, true => dn | true, false => up | true, true => ii

def fst : L → Bool | oo => false | dn => false | up => true | ii => true

def snd : L → Bool | oo => false | dn => true | up => false | ii => true

def neg : L → L | oo => ii | dn => up | up => dn | ii => oo

attribute [simp] of.eq_1 of.eq_2 of.eq_3 of.eq_4 fst.eq_1 fst.eq_2 fst.eq_3 fst.eq_4
  snd.eq_1 snd.eq_2 snd.eq_3 snd.eq_4 neg.eq_1 neg.eq_2 neg.eq_3 neg.eq_4

@[simp] protected theorem neg_neg (s : L) : s.neg.neg = s := by cases s <;> rfl

theorem neg_eq (s t : L) : s.neg = t ↔ s = t.neg := by decide +revert

theorem occ_neg (s : L) : 2 - s.occ = s.neg.occ := by cases s <;> rfl

protected theorem sum_neg {E : Type*} [AddCommMonoid E] (f : L → E) : ∑ s, f s = ∑ s : L, f s.neg := by
  simp [L.sum]; /-> ⊢ f oo + f dn + f up + f ii = f ii + f up + f dn + f oo -/ abel

end L

@[simp] def bit : Fk (n + 1) → Bool | .o _ => false | .i _ => true

@[simp] def put : Bool → Fk n → Fk (n + 1) | false => .o | true => .i

/-- One leg of both sides. -/
abbrev Pr (n : ℕ) := Fk n × Fk n

namespace Pr

def hd (p : Pr (n + 1)) : L := .of (bit p.1) (bit p.2)

def tl (p : Pr (n + 1)) : Pr n := (p.1.tail, p.2.tail)

def cons (s : L) (p : Pr n) : Pr (n + 1) := (put s.fst p.1, put s.snd p.2)

def pop (p : Pr n) : ℕ := p.1.pop + p.2.pop

variable (s : L) (p : Pr n)

@[simp] theorem hd_cons : (cons s p).hd = s := by cases s <;> rfl
@[simp] theorem tl_cons : (cons s p).tl = p := by cases s <;> rfl
@[simp] theorem pop_cons : (cons s p).pop = p.pop + s.occ := by cases s <;> simp [pop, cons] <;> omega
@[simp] theorem pop_nil : ∀ p : Pr 0, p.pop = 0 | (.nil, .nil) => rfl

theorem sum_zero {E : Type*} [AddCommMonoid E] (f : Pr 0 → E) : ∑ p, f p = f 0 :=
  Fintype.sum_subsingleton f 0

theorem sum_succ {E : Type*} [AddCommMonoid E] (f : Pr (n + 1) → E) : ∑ p, f p = ∑ s, ∑ p, f (cons s p) := by
  simp [L.sum, Fintype.sum_prod_type, Fk.sum_succ, cons, sum_add_distrib]; /-> ⊢ ∑ p, ∑ p_1, f (p.o, p_1.o) + ∑ p, ∑ p_1, f (p.i, p_1.o) + (∑ p, ∑ p_1, f (p.o, p_1.i) + ∑ p, ∑ p_1, f (p.i, p_1.i)) = ∑ p, ∑ p_1, f (p.o, p_1.o) + ∑ p, ∑ p_1, f (p.o, p_1.i) + ∑ p, ∑ p_1, f (p.i, p_1.o) + ∑ p, ∑ p_1, f (p.i, p_1.i) -/ abel

end Pr

def word : ∀ {n}, Pr n → V →ₗ[ℝ] ℝ
  | 0, _ => ev default
  | _ + 1, p => word p.tl ∘ₗ pick p.hd

def along : ∀ {n}, Pr n → Op
  | 0, _ => .id
  | _ + 1, h => pick h.hd.neg ∘ₗ along h.tl

def toTwo (m n : ℕ) : V →ₗ[ℝ] Two m n := .pi fun x => .pi fun y => word (x.1, y.1) ∘ₗ along (x.2, y.2)

theorem toTwo_apply (X x y) : toTwo m n X x y = word (x.1, y.1) (along (x.2, y.2) X) := rfl

theorem sum_sides (f : Side m n → Side m n → ℝ) :
    ∑ x, ∑ y, f x y = ∑ h : Pr n, ∑ p : Pr m, f (p.1, h.1) (p.2, h.2) := by
  simp only [Fintype.sum_prod_type]
  --> ⊢ ∑ x, ∑ y, ∑ x_1, ∑ y_1, f (x, y) (x_1, y_1) = ∑ x, ∑ x_1, ∑ x_2, ∑ x_3, f (x_2, x) (x_3, x_1)
  rw [sum_comm]; congr! 1; /-> x✝ : Fk n;  a✝ : x✝ ∈ univ  ⊢ ∑ x, ∑ x_1, ∑ y, f (x, x✝) (x_1, y) = ∑ x, ∑ x_1, ∑ x_2, f (x_1, x✝) (x_2, x) -/ exact sum_comm_cycle

/-! ### Operators -/

def ker (W : ℕ → Gate) (z : L) (j : ℕ) (a : L) : ∀ {n}, Pr n → Pr n → ℝ
  | 0, _, _ => if a = z then 1 else 0
  | _ + 1, p, q => ∑ b, W j a p.hd q.hd b * ker W z (j + 1) b p.tl q.tl

/-- The `H` leg acts by its transpose. -/
def kern (P H : ℕ → Gate) (z : L) (x y x' y' : Side m n) : ℝ :=
  ∑ b, ker P z 0 b (x.1, y.1) (x'.1, y'.1) * ker H z 0 b.neg (x'.2, y'.2) (x.2, y.2)

def mirror (W : Gate) : Gate := fun a o t b => W b.neg t.neg o.neg a.neg

def chain (n : ℕ) (P H : ℕ → Gate) (i : ℕ) : Gate := if i < n then mirror (H (n - 1 - i)) else P (i - n)

variable {P H : ℕ → Gate} {z a : L} {X Y : V}

theorem word_mpo (p : Pr m) :
    word p (pick a (mpo (chain n P H) z (n + j) m X)) = ∑ q, ker P z j a p q * word q X := by
  induction m generalizing j a X with
  --> p : Pr 0
  --> ⊢ (word p) ((pick a) ((mpo (chain n P H) z (n + j) 0) X)) = ∑ q, ker P z j a p q * (word q) X
  | zero => simp [word, mpo, ker, ↓Pr.sum_zero, apply_ite (ev _)]
  | succ m ih =>
    --> ih : ∀ {j : ℕ} {a : L} {X : V} (p : Pr m), (word p) ((pick a) ((mpo (chain n P H) z (n + j) m) X)) = ∑ q, ker P z j a p q * (word q) X
    --> p : Pr (m + 1)
    --> ⊢ (word p) ((pick a) ((mpo (chain n P H) z (n + j) (m + 1)) X)) = ∑ q, ker P z j a p q * (word q) X
    simp [word, mpo, pick_gate, add_assoc, ih, Pr.sum_succ, ker, sum_mul, mul_sum, mul_assoc]
    --> ⊢ ∑ x, ∑ x_1, ∑ i, chain n P H (n + j) a p.hd x x_1 * (ker P z (j + 1) x_1 p.tl i * (word i) ((pick x) X)) = ∑ x, ∑ x_1, ∑ x_2, P j a p.hd x x_2 * (ker P z (j + 1) x_2 p.tl x_1 * (word x_1) ((pick x) X))
    congr! 1; rw [sum_comm]; /-> a✝ : x✝ ∈ univ  ⊢ ∑ y, ∑ x, chain n P H (n + j) a p.hd x✝ x * (ker P z (j + 1) x p.tl y * (word y) ((pick x✝) X)) = ∑ x, ∑ x_1, P j a p.hd x✝ x_1 * (ker P z (j + 1) x_1 p.tl x * (word x) ((pick x✝) X)) -/ simp [chain]

theorem along_mpo (e : k + j = n) (h : Pr k) : along h (pick z.neg (mpo (chain n P H) z 0 (k + r) X)) =
    ∑ g, ∑ b : L, ker H z j b.neg g h • pick b (mpo (chain n P H) z k r (along g X)) := by
  induction k generalizing j r with
  --> e : 0 + j = n;  h : Pr 0
  --> ⊢ (along h) ((pick z.neg) ((mpo (chain n P H) z 0 (0 + r)) X)) = ∑ g, ∑ b, ker H z j b.neg g h • (pick b) ((mpo (chain n P H) z 0 r) ((along g) X))
  | zero => simp [↓Pr.sum_zero, along, ker, L.neg_eq]
  | succ k ih =>
    --> ih : ∀ {r j : ℕ}, k + j = n → ∀ (h : Pr k), (along h) ((pick z.neg) ((mpo (chain n P H) z 0 (k + r)) X)) = ∑ g, ∑ b, ker H z j b.neg g h • (pick b) ((mpo (chain n P H) z k r) ((along g) X))
    --> e : k + 1 + j = n;  h : Pr (k + 1)
    --> ⊢ (along h) ((pick z.neg) ((mpo (chain n P H) z 0 (k + 1 + r)) X)) = ∑ g, ∑ b, ker H z j b.neg g h • (pick b) ((mpo (chain n P H) z (k + 1) r) ((along g) X))
    have : chain n P H k = mirror (H j) := by grind [chain]
    rw [show k + 1 + r = k + (r + 1) by omega, Pr.sum_succ, L.sum_neg, sum_comm, along, LinearMap.comp_apply,
      @ih _ (j + 1) (by omega)]
    --> ⊢ (pick h.hd.neg) (∑ g, ∑ b, ker H z (j + 1) b.neg g h.tl • (pick b) ((mpo (chain n P H) z k (r + 1)) ((along g) X))) = ∑ y, ∑ x, ∑ b, ker H z j b.neg (Pr.cons x.neg y) h • (pick b) ((mpo (chain n P H) z (k + 1) r) ((along (Pr.cons x.neg y)) X))
    simp [along, mpo, pick_gate, this, mirror, ker]
    --> ⊢ ∑ x, ∑ x_1, ker H z (j + 1) x_1.neg x h.tl • ∑ x_2, ∑ x_3, H j x_3.neg x_2.neg h.hd x_1.neg • (pick x_3) ((mpo (chain n P H) z (k + 1) r) ((pick x_2) ((along x) X))) = ∑ x, ∑ x_1, ∑ x_2, (∑ x_3, H j x_2.neg x_1.neg h.hd x_3 * ker H z (j + 1) x_3 x h.tl) • (pick x_2) ((mpo (chain n P H) z (k + 1) r) ((pick x_1) ((along x) X)))
    congr! 1; simp [L.sum]; /-> a✝ : x✝ ∈ univ  ⊢ (long) -/ module

theorem toTwo_mpo (x y) : toTwo m n (pick z.neg (mpo (chain n P H) z 0 (n + m) X)) x y =
    ∑ x', ∑ y', kern P H z x y x' y' * toTwo m n X x' y' := by
  have := @word_mpo m n 0
  --> this : ∀ {P H : ℕ → Gate} {z a : L} {X : V} (p : Pr m), (word p) ((pick a) ((mpo (chain n P H) z (n + 0) m) X)) = ∑ q, ker P z 0 a p q * (word q) X
  simp only [add_zero] at this
  --> this : ∀ {P H : ℕ → Gate} {z a : L} {X : V} (p : Pr m), (word p) ((pick a) ((mpo (chain n P H) z n m) X)) = ∑ q, ker P z 0 a p q * (word q) X
  simp [toTwo_apply, along_mpo n.add_zero, this, sum_sides, kern, sum_mul, mul_sum]
  --> ⊢ ∑ x_1, ∑ x_2, ∑ i, ker H z 0 x_2.neg x_1 (x.2, y.2) * (ker P z 0 x_2 (x.1, y.1) i * (word i) ((along x_1) X)) = ∑ x_1, ∑ x_2, ∑ x_3, ker P z 0 x_3 (x.1, y.1) x_2 * ker H z 0 x_3.neg x_1 (x.2, y.2) * (word x_2) ((along x_1) X)
  congr! 1; rw [sum_comm]; congr! 2; /-> x✝² : Pr n;  a✝² : x✝² ∈ univ;  x✝¹ : Pr m;  a✝¹ : x✝¹ ∈ univ;  a✝ : x✝ ∈ univ  ⊢ ker H z 0 x✝.neg x✝² (x.2, y.2) * (ker P z 0 x✝ (x.1, y.1) x✝¹ * (word x✝¹) ((along x✝²) X)) = ker P z 0 x✝ (x.1, y.1) x✝¹ * ker H z 0 x✝.neg x✝² (x.2, y.2) * (word x✝¹) ((along x✝²) X) -/ ring

/-! ### Norms -/

def chainWt (n Z : ℕ) (w : ℕ → LegW) : Wt where
  Z := Z
  next i N k := if i < n then N + (2 - k) else N - k
  w i N k z y := if i < n then w 1 (n - 1 - i) (N + (2 - k)) N y z else
    if k ≤ N then w 0 (i - n) N (N - k) z y else 0

variable {Z : ℕ} {w : ℕ → LegW}

theorem legAut_cons (w s z) (p : Pr m) : legAut Z w j (p.cons s).1 (p.cons s).2 z =
    ∑ y ∈ range Z, w j (p.pop + s.occ) p.pop z y * legAut Z w (j + 1) p.1 p.2 y := by
  rw [← Pr.pop_cons]; /-> ⊢ … = ∑ y ∈ range Z, w j (Pr.cons s p).pop p.pop z y * legAut Z w (j + 1) p.1 p.2 y -/ cases s <;> rfl

theorem dot_word {z} : dot (chainWt n Z w) default (n + j) N z m X Y =
    ∑ p : Pr m, if N = p.pop then legAut Z (w 0) j p.1 p.2 z * (word p X * word p Y) else 0 := by
  induction m generalizing j N z X Y with
  --> ⊢ ((dot (chainWt n Z w) default (n + j) N z 0) X) Y = …
  | zero => simp [↓Pr.sum_zero, dot, word, legAut, ite_and]; /-> ⊢ ((if N = 0 then if z = 0 then (ev default).smulRight (ev default) else 0 else 0) X) Y = if N = 0 then if z = 0 then (ev default) X * (ev default) Y else 0 else 0 -/ split_ifs <;> rfl
  | succ m ih =>
    --> ih : ∀ {j N : ℕ} {X Y : V} {z : ℕ}, ((dot (chainWt n Z w) default (n + j) N z m) X) Y = ∑ p, if N = p.pop then legAut Z (w 0) j p.1 p.2 z * ((word p) X * (word p) Y) else 0
    --> ⊢ ((dot (chainWt n Z w) default (n + j) N z (m + 1)) X) Y = …
    simp [dot, add_assoc, ih, Pr.sum_succ, legAut_cons, word, mul_sum, sum_mul]
    rw [← sum_comm_cycle]; congr! 2
    --> x✝¹ : L;  a✝¹ : x✝¹ ∈ univ;  x✝ : Pr m;  a✝ : x✝ ∈ univ
    --> ⊢ (∑ z_1 ∈ range (chainWt n Z w).Z, if (chainWt n Z w).next (n + j) N x✝¹.occ = x✝.pop then (chainWt n Z w).w (n + j) N x✝¹.occ z z_1 * (legAut Z (w 0) (j + 1) x✝.1 x✝.2 z_1 * ((word x✝) ((pick x✝¹) X) * (word x✝) ((pick x✝¹) Y))) else 0) = if N = x✝.pop + x✝¹.occ then ∑ i ∈ range Z, w 0 j (x✝.pop + x✝¹.occ) x✝.pop z i * legAut Z (w 0) (j + 1) x✝.1 x✝.2 i * ((word x✝) ((pick x✝¹) X) * (word x✝) ((pick x✝¹) Y)) else 0
    simp [chainWt, mul_assoc]; /-> ⊢ (if N - x✝¹.occ = x✝.pop then if x✝¹.occ ≤ N then ∑ x ∈ range Z, w 0 j N (N - x✝¹.occ) z x * (legAut Z (w 0) (j + 1) x✝.1 x✝.2 x * …) else 0 else 0) = if N = x✝.pop + x✝¹.occ then ∑ x ∈ range Z, w 0 j (x✝.pop + x✝¹.occ) x✝.pop z x * (legAut Z (w 0) (j + 1) x✝.1 x✝.2 x * …) else 0 -/ grind

theorem dot_along (hZ : 0 < Z) (e : k + j = n) : dot (chainWt n Z w) default 0 0 0 (k + r) X Y =
    ∑ h : Pr k, ∑ z ∈ range Z, legAut Z (w 1) j h.1 h.2 z *
      dot (chainWt n Z w) default k h.pop z r (along h X) (along h Y) := by
  induction k generalizing j r with
  --> e : 0 + j = n
  --> ⊢ ((dot (chainWt n Z w) default 0 0 0 (0 + r)) X) Y = ∑ h, ∑ z ∈ range Z, legAut Z (w 1) j h.1 h.2 z * ((dot (chainWt n Z w) default 0 h.pop z r) ((along h) X)) ((along h) Y)
  | zero => simp [↓Pr.sum_zero, along, legAut, hZ]
  | succ k ih =>
    --> ih : ∀ {r j : ℕ}, k + j = n → ((dot (chainWt n Z w) default 0 0 0 (k + r)) X) Y = ∑ h, ∑ z ∈ range Z, legAut Z (w 1) j h.1 h.2 z * ((dot (chainWt n Z w) default k h.pop z r) ((along h) X)) ((along h) Y)
    --> e : k + 1 + j = n
    --> ⊢ ((dot (chainWt n Z w) default 0 0 0 (k + 1 + r)) X) Y = ∑ h, ∑ z ∈ range Z, legAut Z (w 1) j h.1 h.2 z * ((dot (chainWt n Z w) default (k + 1) h.pop z r) ((along h) X)) ((along h) Y)
    have : k < n ∧ n - 1 - k = j := by omega
    rw [add_right_comm, add_assoc, @ih _ (j + 1) (by omega), Pr.sum_succ, L.sum_neg, sum_comm (γ := L)]
    --> ⊢ ∑ h, ∑ z ∈ range Z, legAut Z (w 1) (j + 1) h.1 h.2 z * ((dot (chainWt n Z w) default k h.pop z (r + 1)) ((along h) X)) ((along h) Y) = ∑ y, ∑ x, ∑ z ∈ range Z, legAut Z (w 1) j (Pr.cons x.neg y).1 (Pr.cons x.neg y).2 z * ((dot (chainWt n Z w) default (k + 1) (Pr.cons x.neg y).pop z r) ((along (Pr.cons x.neg y)) X)) ((along (Pr.cons x.neg y)) Y)
    simp [along, dot, legAut_cons, chainWt, this, L.occ_neg, mul_sum, sum_mul]
    congr! 1; rw [sum_comm, sum_comm_cycle]; congr! 3; /-> x✝³ : Pr k;  a✝³ : x✝³ ∈ univ;  x✝² : L;  a✝² : x✝² ∈ univ;  a✝¹ : x✝¹ ∈ range Z;  a✝ : x✝ ∈ range Z  ⊢ (long) -/ ring

theorem dot_toTwo (hZ : 0 < Z) (h : ∀ x y, x.1.pop ≠ x.2.pop → toTwo m n Y x y = 0 ∧ toTwo m n Y y x = 0) :
    dot (chainWt n Z w) default 0 0 0 (n + m) X Y =
      ∑ x, ∑ y, autWt Z w x y * (toTwo m n X x y * toTwo m n Y x y) := by
  have := @dot_word m n 0
  --> this : ∀ {N : ℕ} {X Y : V} {Z : ℕ} {w : ℕ → LegW} {z : ℕ}, ((dot (chainWt n Z w) default (n + 0) N z m) X) Y = ∑ p, if N = p.pop then legAut Z (w 0) 0 p.1 p.2 z * ((word p) X * (word p) Y) else 0
  simp only [add_zero] at this
  --> this : ∀ {N : ℕ} {X Y : V} {Z : ℕ} {w : ℕ → LegW} {z : ℕ}, ((dot (chainWt n Z w) default n N z m) X) Y = …
  simp only [dot_along hZ n.add_zero, sum_sides, this, mul_sum]
  --> ⊢ (∑ x, ∑ x_1 ∈ range Z, ∑ i, legAut Z (w 1) 0 x.1 x.2 x_1 * if x.pop = i.pop then legAut Z (w 0) 0 i.1 i.2 x_1 * ((word i) ((along x) X) * (word i) ((along x) Y)) else 0) = ∑ h, ∑ p, autWt Z w (p.1, h.1) (p.2, h.2) * ((toTwo m n) X (p.1, h.1) (p.2, h.2) * (toTwo m n) Y (p.1, h.1) (p.2, h.2))
  congr! 1 with g; rw [sum_comm]; congr! 1 with p
  --> g : Pr n;  a✝¹ : g ∈ univ;  p : Pr m;  a✝ : p ∈ univ
  --> ⊢ (∑ x ∈ range Z, legAut Z (w 1) 0 g.1 g.2 x * if g.pop = p.pop then legAut Z (w 0) 0 p.1 p.2 x * ((word p) ((along g) X) * (word p) ((along g) Y)) else 0) = autWt Z w (p.1, g.1) (p.2, g.2) * ((toTwo m n) X (p.1, g.1) (p.2, g.2) * (toTwo m n) Y (p.1, g.1) (p.2, g.2))
  by_cases e : g.pop = p.pop
  --> e : g.pop = p.pop
  · simp [e, autWt, sum_mul, toTwo_apply]; congr! 1; /-> a✝ : x✝ ∈ range Z  ⊢ legAut Z (w 1) 0 g.1 g.2 x✝ * (legAut Z (w 0) 0 p.1 p.2 x✝ * …) = legAut Z (w 0) 0 p.1 p.2 x✝ * legAut Z (w 1) 0 g.1 g.2 x✝ * ((word p) ((along g) X) * (word p) ((along g) Y)) -/ ring
  --> e : ¬g.pop = p.pop
  · have := h (p.1, g.1) (p.2, g.2)
    --> this : (p.1, g.1).1.pop ≠ (p.1, g.1).2.pop → (toTwo m n) Y (p.1, g.1) (p.2, g.2) = 0 ∧ (toTwo m n) Y (p.2, g.2) (p.1, g.1) = 0
    have := h (p.2, g.2) (p.1, g.1)
    --> this : (p.2, g.2).1.pop ≠ (p.2, g.2).2.pop → … ∧ (toTwo m n) Y (p.1, g.1) (p.2, g.2) = 0
    simp [e]; /-> ⊢ autWt Z w (p.1, g.1) (p.2, g.2) = 0 ∨ (toTwo m n) X (p.1, g.1) (p.2, g.2) = 0 ∨ (toTwo m n) Y (p.1, g.1) (p.2, g.2) = 0 -/ grind [Pr.pop]

/-! ### Supports -/

/-- The sites are counted from the far end. -/
def Pr.total (c : ℕ → L → ℝ) : ∀ {n}, Pr n → ℝ
  | 0, _ => 0
  | n + 1, p => total c p.tl + c n p.hd

variable {c cP cH : ℕ → L → ℝ}

theorem word_tot (p : Pr m) (h : ∀ i r, j ≤ i → i + r + 1 = j + m → c i = cP r) :
    word p (tot c j m X) = p.total cP * word p X := by
  induction m generalizing j X with
  --> p : Pr 0;  h : ∀ (i r : ℕ), j ≤ i → i + r + 1 = j + 0 → c i = cP r
  --> ⊢ (word p) ((tot c j 0) X) = Pr.total cP p * (word p) X
  | zero => simp [tot, Pr.total]
  --> ih : ∀ {j : ℕ} {X : V} (p : Pr m), (∀ (i r : ℕ), j ≤ i → i + r + 1 = j + m → c i = cP r) → (word p) ((tot c j m) X) = Pr.total cP p * (word p) X
  --> p : Pr (m + 1);  h : ∀ (i r : ℕ), j ≤ i → i + r + 1 = j + (m + 1) → c i = cP r
  --> ⊢ (word p) ((tot c j (m + 1)) X) = Pr.total cP p * (word p) X
  | succ m ih => simp [tot, Pr.total, word, @ih (j + 1) _ _ (by grind), h j m le_rfl rfl, add_mul]

theorem along_tot (p : Pr k) (h : ∀ i < k, ∀ s, c i s.neg = cH i s) :
    along p (tot c 0 (k + r) X) = tot c k r (along p X) + p.total cH • along p X := by
  induction k generalizing r with
  --> p : Pr 0;  h : ∀ i < 0, ∀ (s : L), c i s.neg = cH i s
  --> ⊢ (along p) ((tot c 0 (0 + r)) X) = (tot c 0 r) ((along p) X) + Pr.total cH p • (along p) X
  | zero => simp [along, Pr.total]
  | succ k ih =>
    --> ih : ∀ {r : ℕ} (p : Pr k), (∀ i < k, ∀ (s : L), c i s.neg = cH i s) → (along p) ((tot c 0 (k + r)) X) = (tot c k r) ((along p) X) + Pr.total cH p • (along p) X
    --> p : Pr (k + 1);  h : ∀ i < k + 1, ∀ (s : L), c i s.neg = cH i s
    --> ⊢ (along p) ((tot c 0 (k + 1 + r)) X) = (tot c (k + 1) r) ((along p) X) + Pr.total cH p • (along p) X
    rw [show k + 1 + r = k + (r + 1) by omega, along, LinearMap.comp_apply, ih _ (by grind)]
    --> ⊢ (pick p.hd.neg) ((tot c k (r + 1)) ((along p.tl) X) + Pr.total cH p.tl • (along p.tl) X) = (tot c (k + 1) r) ((pick p.hd.neg ∘ₗ along p.tl) X) + Pr.total cH p • (pick p.hd.neg ∘ₗ along p.tl) X
    simp [tot, Pr.total, h]; /-> ⊢ (tot c (k + 1) r) ((pick p.hd.neg) ((along p.tl) X)) + cH k p.hd • (pick p.hd.neg) ((along p.tl) X) + Pr.total cH p.tl • (pick p.hd.neg) ((along p.tl) X) = (tot c (k + 1) r) ((pick p.hd.neg) ((along p.tl) X)) + (Pr.total cH p.tl + cH k p.hd) • (pick p.hd.neg) ((along p.tl) X) -/ module

theorem toTwo_tot (cP cH) (e : tot c 0 (n + m) X = 0) {x y} (h : toTwo m n X x y ≠ 0)
    (hP : ∀ i r, n ≤ i → i + r + 1 = n + m → c i = cP r) (hH : ∀ i < n, ∀ s, c i s.neg = cH i s) :
    Pr.total cP (x.1, y.1) + Pr.total cH (x.2, y.2) = 0 := by
  have := congr(word (x.1, y.1) (along (x.2, y.2) $e))
  --> this : (word (x.1, y.1)) ((along (x.2, y.2)) ((tot c 0 (n + m)) X)) = (word (x.1, y.1)) ((along (x.2, y.2)) 0)
  rw [toTwo_apply] at h
  --> h : (word (x.1, y.1)) ((along (x.2, y.2)) X) ≠ 0
  simpa [along_tot _ hH, word_tot _ hP, ← add_mul, h] using this

theorem total_pop (u v : ℝ) (p q : Fk n) :
    Pr.total (fun _ s => u * s.fst.toNat + v * s.snd.toNat) (p, q) = u * p.pop + v * q.pop := by
  induction p <;> cases q <;> simp [Pr.total, Pr.tl, Pr.hd, *] <;> ring

theorem total_last (p q : Fk n) :
    Pr.total (fun r s => if r = 0 then s.occ else 0) (p, q) = p.last.toNat + q.last.toNat := by
  have (p : Fk 0) : p.last = false := by cases p; /-> p : Fk n  ⊢ Fk.nil.last = false -/ rfl
  induction n with
  --> p q : Fk 0
  | zero => simp [Pr.total, this]
  --> ih : ∀ (p q : Fk n), Pr.total (fun r s => if r = 0 then ↑s.occ else 0) (p, q) = ↑p.last.toNat + ↑q.last.toNat
  --> p q : Fk (n + 1)
  | succ n ih => cases p <;> cases q <;> simp [Pr.total, Pr.tl, Pr.hd, ih] <;> cases n <;> norm_num [this]

def occAt (n i : ℕ) (s : L) : ℝ := s.occ - (if i < n then 2 else 0 : ℕ)

def endsAt (N i : ℕ) (s : L) : ℝ := if i = 0 then s.neg.occ else if i + 1 = N then s.occ else 0

theorem toTwo_neutral (h : tot (occAt n) 0 (n + m) X = 0) {x y} (e : toTwo m n (syn (n + m) 1 X) x y ≠ 0) :
    x.1.pop = x.2.pop ∧ y.1.pop = y.2.pop := by
  have k (u : ℝ) (c) (h : tot c 0 _ _ = 0) := toTwo_tot (fun _ s => 1 * s.fst.toNat + u * s.snd.toNat)
    (fun _ s => -1 * s.fst.toNat + -u * s.snd.toNat) h e
  --> k : ∀ (u : ℝ) (c : ℕ → L → ℝ), (tot c 0 (n + m)) ((syn (n + m) 1) X) = 0 → (∀ (i r : ℕ), n ≤ i → i + r + 1 = n + m → c i = fun s => 1 * ↑s.fst.toNat + u * ↑s.snd.toNat) → (∀ i < n, ∀ (s : L), c i s.neg = -1 * ↑s.fst.toNat + -u * ↑s.snd.toNat) → Pr.total (fun x s => 1 * ↑s.fst.toNat + u * ↑s.snd.toNat) (x.1, y.1) + Pr.total (fun x s => -1 * ↑s.fst.toNat + -u * ↑s.snd.toNat) (x.2, y.2) = 0
  have h1 := k 1 (occAt n) (by rw [tot_syn fun _ => rfl, h, map_zero])
    (fun i r h _ => by ext ⟨⟩ <;> norm_num [occAt, h.not_gt]) fun i h s => by cases s <;> norm_num [occAt, h]
  --> h1 : Pr.total (fun x s => 1 * ↑s.fst.toNat + 1 * ↑s.snd.toNat) (x.1, y.1) + Pr.total (fun x s => -1 * ↑s.fst.toNat + -1 * ↑s.snd.toNat) (x.2, y.2) = 0
  have h2 := k (-1) (fun _ s => s.wt - 1) (by simp [← spin_eq, spin_syn])
    (fun i r h _ => by ext ⟨⟩ <;> norm_num) fun i h s => by cases s <;> norm_num
  --> h2 : Pr.total (fun x s => 1 * ↑s.fst.toNat + -1 * ↑s.snd.toNat) (x.1, y.1) + Pr.total (fun x s => -1 * ↑s.fst.toNat + - -1 * ↑s.snd.toNat) (x.2, y.2) = 0
  simp only [total_pop] at h1 h2
  --> h1 : 1 * ↑x.1.pop + 1 * ↑y.1.pop + (-1 * ↑x.2.pop + -1 * ↑y.2.pop) = 0
  --> h2 : 1 * ↑x.1.pop + -1 * ↑y.1.pop + (-1 * ↑x.2.pop + - -1 * ↑y.2.pop) = 0
  rify; /-> ⊢ ↑x.1.pop = ↑x.2.pop ∧ ↑y.1.pop = ↑y.2.pop -/ constructor <;> linarith

theorem toTwo_spare (hm : 0 < m) (hn : 0 < n) (h : tot (endsAt (n + m)) 0 (n + m) X = 0) :
    Spare (toTwo m n (syn (n + m) 1 X)) := by
  have k (x y) (e : toTwo m n (syn (n + m) 1 X) x y ≠ 0) := toTwo_tot (c := endsAt (n + m))
    (fun r s => if r = 0 then s.occ else 0) (fun r s => if r = 0 then s.occ else 0)
    (by rw [tot_syn fun _ => rfl, h, map_zero]) e (by grind [endsAt]) (by grind [endsAt, L.neg_neg])
  --> k : ∀ (x y : Side m n), (toTwo m n) ((syn (n + m) 1) X) x y ≠ 0 → Pr.total (fun r s => if r = 0 then ↑s.occ else 0) (x.1, y.1) + Pr.total (fun r s => if r = 0 then ↑s.occ else 0) (x.2, y.2) = 0
  simp only [total_last] at k
  --> k : ∀ (x y : Side m n), … → ↑x.1.last.toNat + ↑y.1.last.toNat + (↑x.2.last.toNat + ↑y.2.last.toNat) = 0
  norm_cast at k
  --> k : ∀ (x y : Side m n), ¬(toTwo m n) ((syn (n + m) 1) X) x y = 0 → x.1.last.toNat + y.1.last.toNat + (x.2.last.toNat + y.2.last.toNat) = 0
  intro x y
  --> x y : Side m n
  --> ⊢ x.1.last = true ∨ x.2.last = true → (toTwo m n) ((syn (n + m) 1) X) x y = 0 ∧ (toTwo m n) ((syn (n + m) 1) X) y x = 0
  have := k x y
  --> this : ¬(toTwo m n) ((syn (n + m) 1) X) x y = 0 → x.1.last.toNat + y.1.last.toNat + (x.2.last.toNat + y.2.last.toNat) = 0
  have := k y x
  --> this : ¬(toTwo m n) ((syn (n + m) 1) X) y x = 0 → y.1.last.toNat + x.1.last.toNat + (y.2.last.toNat + x.2.last.toNat) = 0
  grind

end

end SB.Mp

end

section -- SB.Gates



/-! The operators of the model as chains of gates. -/

namespace SB.Mp
open Finset Matrix Gen

noncomputable section
variable {m n j v : ℕ} (σ σP σH : ℕ → Site)

/-! ### The gates -/

/-- The channels `oo, dn, up, ii` are the hops, `ψ† ⊗ 1`, `1 ⊗ ψ†` and `1`. `d` is `1` at the site `d`. -/
def flowGate (x y d : ℝ) : Gate := fun a o t b =>
  if o = t then
    if a = b then
      if a.occ = 1 then if t = ii ∨ t = a.neg then d - 1 else 1 - d else 1
    else if a = oo ∧ b = ii then if t = oo then -d / 3 else -x * t.occ else 0
  else if a = oo ∧ b.occ = 1 ∧ (o = oo ∧ t = b.neg ∨ o = b ∧ t = ii) then -1
  else if a.occ = 1 ∧ b = ii then
    if t = oo ∧ o = a.neg ∨ t = a ∧ o = ii then y else if o = oo ∧ t = a ∨ o = a.neg ∧ t = ii then d else 0
  else 0

def num (a o t b : Bool) : ℕ := 8 * a.toNat + 4 * o.toNat + 2 * t.toNat + b.toNat

def sqGate (k : ℕ → ℝ) : Gate := fun a o t b => k (num a.fst o.fst t.fst b.fst) * k (num a.snd o.snd t.snd b.snd)

def half (v : ℕ) (s : Site) (x : ℕ) : ℝ :=
  if x = 0 then 1 else if v = 6 then if x = 6 then 1 else 0
  else if v = 1 then if x = 5 then s.ft else if x = 6 then s.ff else if x = 9 then s.tt
    else if x = 10 then s.tf else if x = 15 then s.det else 0
  else if x = 9 then s.mt else if x = 10 then s.mf else 0

def halfD (v x : ℕ) : ℝ := if x = 4 ∧ v < 5 ∨ x = 8 ∧ v ≠ 1 ∨ x = 13 ∧ v = 1 ∨ x = 14 ∧ v = 6 then 1 else 0

def legGate (v j : ℕ) : Gate := if v = 0 then flowGate (σ j).a ((σ j).a + (σ j).ν) 0 else sqGate (half v (σ j))

def legGateD (v j : ℕ) : Gate :=
  if j = 0 then if v = 0 then flowGate 2⁻¹ 0 1 else sqGate (halfD v) else legGate σ v (j - 1)

def tr (W : Gate) : Gate := fun a o t b => W a.neg t o b.neg

def baseGate (n v : ℕ) : ℕ → Gate := chain n (legGateD σP v) (legGate σH v)

def gates (n v i : ℕ) : Gate := if v / 2 = 1 then tr (baseGate σP σH n (v - 2) i) else baseGate σP σH n v i

def lastCh (v : ℕ) : L := if v = 0 ∨ v = 3 then ii else oo

def sideOp (v : ℕ) : Two (m + 1) n :=
  if v = 1 then gKick σP σH m n * sideOut m n else if v = 6 then 1
  else vecMulVec (if v < 5 then gMass σH m n else Pi.single 0 1) (Pi.single 0 1)

def lyap (A B M : Two m n) : Two m n := both A 1 M + both 1 A M - (3⁻¹ : ℝ) • both B B M

/-- `0, 1`: flow and kick. `2, 3`: their transposes. `4`: source. `5`: vacuum. `6`: identity. -/
def oper (v : ℕ) (M : Two (m + 1) n) : Two (m + 1) n :=
  if v = 0 then lyap (gHop σP σH m n) (vacant m n) M
  else if v = 2 then lyap (gHop σP σH m n)ᵀ (vacant m n)ᵀ M
  else if v = 3 then both (sideOp σP σH 1)ᵀ (sideOp σP σH 1)ᵀ M
  else both (sideOp σP σH v) (sideOp σP σH v) M

/-! ### Equivariance -/

theorem Eqv.mirror {W : Gate} (h : Eqv W) : Eqv (mirror W) where
  zero a o t b e := h.zero _ _ _ _ (by clear h; /-> ⊢ b.neg.wt + t.neg.wt ≠ o.neg.wt + a.neg.wt -/ decide +revert)
  swap a o t b := by
    --> ⊢ Mp.mirror W a o t b = Mp.mirror W a.swap o.swap t.swap b.swap
    rw [Mp.mirror, h.swap]; /-> ⊢ W b.neg.swap t.neg.swap o.neg.swap a.neg.swap = Mp.mirror W a.swap o.swap t.swap b.swap -/ simp only [Mp.mirror, show ∀ s : L, s.neg.swap = s.swap.neg by decide]
  det := by simp [Mp.mirror, h.orient, h.det]

theorem Eqv.tr {W : Gate} (h : Eqv W) : Eqv (tr W) where
  zero a o t b e := h.zero _ _ _ _ (by clear h; /-> ⊢ a.neg.wt + t.wt ≠ o.wt + b.neg.wt -/ decide +revert)
  swap a o t b := by
    --> ⊢ Mp.tr W a o t b = Mp.tr W a.swap o.swap t.swap b.swap
    rw [Mp.tr, h.swap]; /-> ⊢ W a.neg.swap t.swap o.swap b.neg.swap = Mp.tr W a.swap o.swap t.swap b.swap -/ simp only [Mp.tr, show ∀ s : L, s.neg.swap = s.swap.neg by decide]
  det := by simp [Mp.tr, h.orient, h.det]

theorem eqv_flow (x y d) : Eqv (flowGate x y d) where
  zero a o t b := by cases a <;> cases o <;> cases t <;> cases b <;> first | exact absurd rfl | exact fun _ => rfl
  swap a o t b := by cases a <;> cases o <;> cases t <;> cases b <;> rfl
  det := by simp [flowGate]

theorem eqv_sq {k : ℕ → ℝ} (c : ℕ)
    (h : ∀ a o t b : Bool, a.toNat + o.toNat ≠ t.toNat + b.toNat + c → k (num a o t b) = 0)
    (e : k 15 * k 0 = k 10 * k 5 - k 9 * k 6) : Eqv (sqGate k) where
  zero a o t b e := mul_eq_zero.2 <| .imp (h _ _ _ _) (h _ _ _ _) <| by
    --> ⊢ a.fst.toNat + o.fst.toNat ≠ t.fst.toNat + b.fst.toNat + c ∨ a.snd.toNat + o.snd.toNat ≠ t.snd.toNat + b.snd.toNat + c
    have k (s : L) : s.wt + s.snd.toNat = s.fst.toNat + 1 := by cases s <;> rfl
    have := k a; have := k o; have := k t; have := k b; /-> this✝² : a.wt + a.snd.toNat = a.fst.toNat + 1;  this✝¹ : o.wt + o.snd.toNat = o.fst.toNat + 1;  this✝ : t.wt + t.snd.toNat = t.fst.toNat + 1;  this : b.wt + b.snd.toNat = b.fst.toNat + 1 -/ omega
  swap a o t b := by
    --> ⊢ sqGate k a o t b = sqGate k a.swap o.swap t.swap b.swap
    simp only [sqGate, mul_comm, show ∀ s : L, s.swap.fst = s.snd ∧ s.swap.snd = s.fst by decide]
  det := e

theorem eqv_leg (h : ∀ j, (σ j).ν + 2⁻¹ ≠ 0) : Eqv (legGate σ v j) := by
  unfold legGate; split_ifs; /-> h✝ : v = 0  ⊢ Eqv (flowGate (σ j).a ((σ j).a + (σ j).ν) 0) -/ apply eqv_flow
  --> h✝ : ¬v = 0  ⊢ Eqv (sqGate (half v (σ j)))
  refine eqv_sq 0 (by simp [half, num]) ?_
  --> ⊢ half v (σ j) 15 * half v (σ j) 0 = half v (σ j) 10 * half v (σ j) 5 - half v (σ j) 9 * half v (σ j) 6
  have := h j
  --> this : (σ j).ν + 2⁻¹ ≠ 0
  simp [half]; /-> ⊢ (if v = 6 then 0 else if v = 1 then (σ j).det else 0) = (if v = 6 then 0 else if v = 1 then if v = 6 then 0 else if v = 1 then (σ j).tf * (σ j).ft else (σ j).mf * (σ j).ft else 0) - if v = 6 then if v = 6 then 0 else if v = 1 then (σ j).tt else (σ j).mt else if v = 1 then if v = 6 then 0 else if v = 1 then (σ j).tt * (σ j).ff else (σ j).mt * (σ j).ff else 0 -/ grind [Site.tf, Site.tt, Site.ff, Site.ft, Site.det]

theorem eqv_gates (hP : ∀ j, (σP j).ν + 2⁻¹ ≠ 0) (hH : ∀ j, (σH j).ν + 2⁻¹ ≠ 0) (i) : Eqv (gates σP σH n v i) := by
  have (v : ℕ) : Eqv (baseGate σP σH n v i) := by
    unfold baseGate chain legGateD; split_ifs
    --> h✝ : i < n  ⊢ Eqv (mirror (legGate σH v (n - 1 - i)))
    exacts [(eqv_leg _ hH).mirror, eqv_flow .., eqv_sq 1 (by simp [halfD, num]) (by simp [halfD]), eqv_leg _ hP]
  unfold gates; split_ifs; /-> h✝ : v / 2 = 1  ⊢ Eqv (tr (baseGate σP σH n (v - 2) i)) -/ exacts [(this _).tr, this _]

/-! ### The kernels -/

theorem ker_shift {z a} (p q : Pr n) : ker (legGateD σ v) z (j + 1) a p q = ker (legGate σ v) z j a p q := by
  induction n generalizing j a <;> simp [ker, legGateD, *]

theorem ker_tr {W : ℕ → Gate} {z a : L} (p q : Pr n) : ker (tr ∘ W) z.neg j a p q = ker W z j a.neg q p := by
  induction n generalizing j a with
  --> p q : Pr 0
  | zero => simp [ker, L.neg_eq]
  --> ih : ∀ {j : ℕ} {a : L} (p q : Pr n), ker (tr ∘ W) z.neg j a p q = ker W z j a.neg q p
  --> p q : Pr (n + 1)
  | succ n ih => rw [ker, L.sum_neg]; /-> ⊢ ∑ s, (tr ∘ W) j a p.hd q.hd s.neg * ker (tr ∘ W) z.neg (j + 1) s.neg p.tl q.tl = ker W z j a.neg q p -/ simp [ker, ih, tr]

theorem kern_tr {P H} {z : L} (x y x' y' : Side m n) :
    kern (tr ∘ P) (tr ∘ H) z.neg x y x' y' = kern P H z x' y' x y := by
  rw [kern, L.sum_neg]; /-> ⊢ ∑ s, ker (tr ∘ P) z.neg 0 s.neg (x.1, y.1) (x'.1, y'.1) * ker (tr ∘ H) z.neg 0 s.neg.neg (x'.2, y'.2) (x.2, y.2) = kern P H z x' y' x y -/ simp [kern, ker_tr]

def legOp (v j n : ℕ) (a : Bool) (p q : Fk n) : ℝ :=
  if v = 1 then gShift σ j n a p q else if v = 6 then bif a then 0 else (1 : Mat n n) p q
  else if p = 0 then bif a then gFirst σ j n q 0 else if q = 0 then 1 else 0 else 0

theorem legOp_succ (a p q) : legOp σ v j (n + 1) a p q =
    ∑ b, half v (σ j) (num a (bit p) (bit q) b) * legOp σ v (j + 1) n b p.tail q.tail := by
  obtain h | h | h : v = 1 ∨ v = 6 ∨ v ≠ 1 ∧ v ≠ 6 := by omega
  all_goals cases a <;> cases p <;> cases q <;>
    simp [legOp, half, h, num, gShift, gFirst, one_apply, vacOp, single_apply, eq_comm (a := (0 : Fk _))]

@[simp] theorem L.of_eq : ∀ a b, (L.of a b).fst = a ∧ (L.of a b).snd = b := by decide

theorem ker_sq (h : v ≠ 0) (a : L) (p q : Pr n) :
    ker (legGate σ v) oo j a p q = legOp σ v j n a.fst p.1 q.1 * legOp σ v j n a.snd p.2 q.2 := by
  induction n generalizing j a with
  --> p q : Pr 0
  --> ⊢ ker (legGate σ v) oo j a p q = legOp σ v j 0 a.fst p.1 q.1 * legOp σ v j 0 a.snd p.2 q.2
  | zero => cases Subsingleton.elim p 0; cases Subsingleton.elim q 0; /-> ⊢ ker (legGate σ v) oo j a 0 0 = legOp σ v j 0 a.fst 0.1 0.1 * legOp σ v j 0 a.snd 0.2 0.2 -/ cases a <;> simp [ker, legOp, gShift, gFirst]
  --> ih : ∀ {j : ℕ} (a : L) (p q : Pr n), ker (legGate σ v) oo j a p q = legOp σ v j n a.fst p.1 q.1 * legOp σ v j n a.snd p.2 q.2
  --> p q : Pr (n + 1)
  --> ⊢ ker (legGate σ v) oo j a p q = legOp σ v j (n + 1) a.fst p.1 q.1 * legOp σ v j (n + 1) a.snd p.2 q.2
  | succ n ih => simp [ker, ih, legOp_succ, legGate, h, sqGate, L.sum, Pr.hd, Pr.tl]; ring

theorem sideOp_apply (x y : Side (m + 1) n) : sideOp σP σH v x y = ∑ a, ∑ b,
    halfD v (num a (bit x.1) (bit y.1) b) * legOp σP v 0 m b x.1.tail y.1.tail * legOp σH v 0 n (!a) y.2 x.2 := by
  obtain h | h | h | h : v = 1 ∨ v = 6 ∨ v ≠ 1 ∧ v ≠ 6 ∧ v < 5 ∨ v ≠ 1 ∧ v ≠ 6 ∧ ¬v < 5 := by omega
  all_goals obtain ⟨_ | p | p, a⟩ := x <;> obtain ⟨_ | q | q, b⟩ := y <;>
    mat_simp [sideOp, legOp, halfD, h, num, gKick, injOf, sideOut, take0, gMass, vecMulVec, one_apply, vacOp,
      Pi.single_apply, single_apply, mul_apply, Fintype.sum_prod_type] <;> grind

theorem kern_sq (h : v ≠ 0) (x y x' y' : Side (m + 1) n) :
    kern (legGateD σP v) (legGate σH v) oo x y x' y' = sideOp σP σH v x x' * sideOp σP σH v y y' := by
  simp [kern, ker, ker_shift, ker_sq, h, sideOp_apply, legGateD, sqGate, L.sum, Pr.hd, Pr.tl]; ring

/-- `simp` doesn't look into the arguments of a numeral. -/
def del {α : Type} [DecidableEq α] (p q : α) : ℝ := if p = q then 1 else 0

theorem one_del {α : Type} [DecidableEq α] (p q : α) : (1 : Matrix α α ℝ) p q = del p q := rfl

theorem del_comm {α : Type} [DecidableEq α] (p q : α) : del p q = del q p := if_congr eq_comm rfl rfl

def flowOp (j : ℕ) (p p' q q' : Fk n) : L → ℝ
  | oo => gCas σ j n p q * (1 : Mat n n) p' q' + (1 : Mat n n) p q * gCas σ j n p' q'
  | dn => gPsi σ j n p q * (1 : Mat n n) p' q'
  | up => (1 : Mat n n) p q * gPsi σ j n p' q'
  | ii => (1 : Mat n n) p q * (1 : Mat n n) p' q'

theorem ker_flow (a : L) (p p' q q' : Fk n) : ker (legGate σ 0) ii j a (p, p') (q, q') = flowOp σ j p p' q q' a := by
  induction n generalizing j a with
  --> p p' q q' : Fk 0
  | zero => cases p; cases p'; cases q; cases q'; /-> ⊢ ker (legGate σ 0) ii j a (Fk.nil, Fk.nil) (Fk.nil, Fk.nil) = flowOp σ j Fk.nil Fk.nil Fk.nil Fk.nil a -/ cases a <;> simp [ker, flowOp, gCas, gPsi]
  | succ n ih =>
    --> ih : ∀ {j : ℕ} (a : L) (p p' q q' : Fk n), ker (legGate σ 0) ii j a (p, p') (q, q') = flowOp σ j p p' q q' a
    --> p p' q q' : Fk (n + 1)
    simp only [ker, Pr.hd, Pr.tl, ih, legGate, if_true, L.sum]
    cases p <;> cases p' <;> cases q <;> cases q' <;> cases a <;>
      simp [flowGate, flowOp, one_blk, gCas, gPsi, @one_del (Fk n)] <;> ring

theorem kern_flow (x y x' y' : Side (m + 1) n) : kern (legGateD σP 0) (legGate σH 0) ii x y x' y' =
    gHop σP σH m n x x' * (1 : Two _ _) y y' + (1 : Two _ _) x x' * gHop σP σH m n y y' -
      3⁻¹ * (vacant m n x x' * vacant m n y y') := by
  simp only [kern, ker, ker_shift, ker_flow, legGateD, if_true, L.sum, L.neg, Pr.hd, Pr.tl,
    ← one_kronecker_one, one_blk, gHop, vacant, cre0]
  obtain ⟨_ | _ | _, _⟩ := x <;> obtain ⟨_ | _ | _, _⟩ := y <;> obtain ⟨_ | _ | _, a⟩ := x' <;>
    obtain ⟨_ | _ | _, b⟩ := y' <;> simp [flowGate, flowOp, one_del, del_comm a, del_comm b] <;> ring

theorem both_entry (A B M : Two m n) (x y) : both A B M x y = ∑ x', ∑ y', A x x' * B y y' * M x' y' := by
  rw [sum_comm]; /-> ⊢ (both A B) M x y = ∑ y_1, ∑ x_1, A x x_1 * B y y_1 * M x_1 y_1 -/ simp [both_def, mul_apply, sum_mul, mul_right_comm _ (B _ _)]

theorem toTwo_gates (X) : toTwo (m + 1) n (pick (lastCh v).neg (mpo (gates σP σH n v) (lastCh v) 0 (n + (m + 1)) X)) =
    oper σP σH v (toTwo _ _ X) := by
  have e (P H) : (fun i => tr (chain n P H i)) = chain n (tr ∘ P) (tr ∘ H) := by
    ext1; unfold chain; /-> ⊢ tr (if x✝ < n then mirror (H (n - 1 - x✝)) else P (x✝ - n)) = if x✝ < n then mirror ((tr ∘ H) (n - 1 - x✝)) else (tr ∘ P) (x✝ - n) -/ split_ifs <;> rfl
  have l : lastCh 0 = ii ∧ lastCh 2 = ii.neg ∧ lastCh 3 = oo.neg := ⟨rfl, rfl, rfl⟩
  ext x y
  --> x y : Side (m + 1) n  ⊢ (toTwo (m + 1) n) … x y = oper σP σH v ((toTwo (m + 1) n) X) x y
  unfold gates baseGate
  --> ⊢ (toTwo (m + 1) n) ((pick (lastCh v).neg) ((mpo (fun i => if v / 2 = 1 then tr (chain n (legGateD σP (v - 2)) (legGate σH (v - 2)) i) else chain n (legGateD σP v) (legGate σH v) i) (lastCh v) 0 (n + (m + 1))) X)) x y = …
  obtain h | h | h | h : v = 0 ∨ v = 2 ∨ v = 3 ∨ v ≠ 0 ∧ v ≠ 2 ∧ v ≠ 3 ∧ v / 2 ≠ 1 ∧ lastCh v = oo := by grind [lastCh]
  all_goals
    simp +decide only [h, l, if_true, if_false, e, toTwo_mpo, kern_tr]
    simp [oper, h, lyap, both_entry, kern_flow, kern_sq, add_mul, sub_mul, sum_add_distrib, mul_sum, mul_assoc,
      one_del, del_comm x, del_comm y]

/-! ### Neutrality -/

def Neutral (M : Two m n) : Prop := ∀ x y, M x y ≠ 0 → x.1.pop = x.2.pop ∧ y.1.pop = y.2.pop

def Keeps (A : Two m n) : Prop := ∀ x y, A x y ≠ 0 → charge y = charge x

theorem Keeps.tr {A : Two m n} (h : Keeps A) : Keeps Aᵀ := fun x y e => (h y x e).symm

theorem keeps_one : Keeps (1 : Two m n) := fun x y => by simp +contextual [one_apply]

theorem Neutral.both {A B M : Two m n} (h : Neutral M) (a : Keeps A) (b : Keeps B) : Neutral (both A B M) := by
  intro x y e
  --> x y : Side m n;  e : (Gen.both A B) M x y ≠ 0  ⊢ x.1.pop = x.2.pop ∧ y.1.pop = y.2.pop
  rw [both_entry, ← Fintype.sum_prod_type'] at e
  --> e : ∑ x_1, A x x_1.1 * B y x_1.2 * M x_1.1 x_1.2 ≠ 0
  obtain ⟨⟨u, v⟩, -, e⟩ := exists_ne_zero_of_sum_ne_zero e
  --> u v : Side m n;  e : A x (u, v).1 * B y (u, v).2 * M (u, v).1 (u, v).2 ≠ 0
  have := a x u; have := b y v; have := h u v
  --> this✝¹ : A x u ≠ 0 → charge u = charge x;  this✝ : B y v ≠ 0 → charge v = charge y
  --> this : M u v ≠ 0 → u.1.pop = u.2.pop ∧ v.1.pop = v.2.pop
  grind [charge]

theorem Neutral.lyap {A B M : Two m n} (h : Neutral M) (a : Keeps A) (b : Keeps B) : Neutral (lyap A B M) := by
  intro x y
  --> x y : Side m n  ⊢ Mp.lyap A B M x y ≠ 0 → x.1.pop = x.2.pop ∧ y.1.pop = y.2.pop
  have := h.both a keeps_one x y; have := h.both keeps_one a x y; have := h.both b b x y
  --> this✝¹ : (Gen.both A 1) M x y ≠ 0 → x.1.pop = x.2.pop ∧ y.1.pop = y.2.pop
  --> this✝ : (Gen.both 1 A) M x y ≠ 0 → x.1.pop = x.2.pop ∧ y.1.pop = y.2.pop
  --> this : (Gen.both B B) M x y ≠ 0 → x.1.pop = x.2.pop ∧ y.1.pop = y.2.pop
  simp only [Mp.lyap, Matrix.sub_apply, Matrix.add_apply, Matrix.smul_apply, smul_eq_mul]; /-> ⊢ (Gen.both A 1) M x y + (Gen.both 1 A) M x y - 3⁻¹ * (Gen.both B B) M x y ≠ 0 → … -/ grind

theorem legOp_ne (a p q) : legOp σ v j n a p q ≠ 0 → q.pop = p.pop + a.toNat := by
  induction p generalizing j a <;> cases q <;> cases a
  --> ⊢ legOp σ v j 0 false Fk.nil Fk.nil ≠ 0 → Fk.nil.pop = Fk.nil.pop + false.toNat
  iterate 2 simp [legOp, gShift, gFirst]
  --> p✝¹ : Fk n✝
  --> p_ih✝ : ∀ {j : ℕ} (a : Bool) (q : Fk n✝), legOp σ v j n✝ a p✝¹ q ≠ 0 → q.pop = p✝¹.pop + a.toNat
  --> p✝ : Fk n✝  ⊢ legOp σ v j (n✝ + 1) false p✝¹.o p✝.o ≠ 0 → p✝.o.pop = p✝¹.o.pop + false.toNat
  all_goals simp [legOp_succ, half, num, -ite_mul] <;> grind

theorem keeps_sideOp : Keeps (sideOp σP σH v : Two (m + 1) n) := by
  intro x y e
  --> x y : Side (m + 1) n;  e : sideOp σP σH v x y ≠ 0  ⊢ charge y = charge x
  rw [sideOp_apply, ← Fintype.sum_prod_type'] at e
  --> e : ∑ x_1, halfD v (num x_1.1 (bit x.1) (bit y.1) x_1.2) * legOp σP v 0 m x_1.2 x.1.tail y.1.tail * legOp σH v 0 n (!x_1.1) y.2 x.2 ≠ 0
  obtain ⟨⟨a, b⟩, -, e⟩ := exists_ne_zero_of_sum_ne_zero e
  --> a b : Bool
  --> e : halfD v (num (a, b).1 (bit x.1) (bit y.1) (a, b).2) * legOp σP v 0 m (a, b).2 x.1.tail y.1.tail * legOp σH v 0 n (!(a, b).1) y.2 x.2 ≠ 0
  simp only [mul_ne_zero_iff] at e
  --> e : (halfD v (num a (bit x.1) (bit y.1) b) ≠ 0 ∧ legOp σP v 0 m b x.1.tail y.1.tail ≠ 0) ∧ legOp σH v 0 n (!a) y.2 x.2 ≠ 0
  have h : ∀ a o t b, halfD v (num a o t b) ≠ 0 → o.toNat = t.toNat + b.toNat + (!a).toNat := by simp [halfD, num]
  have k (p : Fk (m + 1)) : p.pop = p.tail.pop + (bit p).toNat := by cases p <;> rfl
  have := legOp_ne _ _ _ _ e.2; have := legOp_ne _ _ _ _ e.1.2; have := h _ _ _ _ e.1.1
  --> this✝¹ : x.2.pop = y.2.pop + (!a).toNat;  this✝ : y.1.tail.pop = x.1.tail.pop + b.toNat
  --> this : (bit x.1).toNat = (bit y.1).toNat + b.toNat + (!a).toNat
  simp only [charge, k]; /-> ⊢ ↑(y.1.tail.pop + (bit y.1).toNat) - ↑y.2.pop = ↑(x.1.tail.pop + (bit x.1).toNat) - ↑x.2.pop -/ omega

theorem Neutral.oper {M : Two (m + 1) n} (h : Neutral M) : Neutral (oper σP σH v M) := by
  have a : Keeps (gHop σP σH m n) := fun x y k => by
    --> x y : Side (m + 1) n;  k : gHop σP σH m n x y ≠ 0  ⊢ charge y = charge x
    obtain rfl | e := eq_or_ne y x; /-> k : gHop σP σH m n y y ≠ 0  ⊢ charge y = charge y -/ exacts [rfl, (gHop_ne e k).1]
  have b : Keeps (vacant m n) := fun x y => by simp +contextual [vacant_eq, diagonal_apply]
  have c := @keeps_sideOp
  --> c : ∀ {m n v : ℕ} (σP σH : ℕ → Site), Keeps (sideOp σP σH v)
  unfold Mp.oper; split_ifs
  --> h✝ : v = 0  ⊢ Neutral (Mp.lyap (gHop σP σH m n) (vacant m n) M)
  exacts [h.lyap a b, h.lyap a.tr b.tr, h.both (c _ _).tr (c _ _).tr, h.both (c _ _) (c _ _)]

/-! ### The homogeneous form -/

theorem oper_src (M : Two (m + 1) n) : oper σP σH 4 M = M 0 0 • vecMulVec (gMass σH m n) (gMass σH m n) ∧
    oper σP σH 5 M = M 0 0 • single 0 0 1 ∧ oper σP σH 6 M = M := by
  and_intros <;> ext <;> simp [oper, sideOp, both_entry, vecMulVec, Pi.single_apply, single_apply, one_apply] <;> grind

def homForm (Z : ℕ) (wp wd : ℕ → LegW) (κp κd s τ : ℝ) (M F : Two (m + 1) n) : ℝ :=
  let R := (3 : ℝ) • oper σP σH 2 F + oper σP σH 3 F + (3 : ℝ) • oper σP σH 4 M
  3 * s * gDot (R - (3 * τ) • oper σP σH 5 M) (oper σP σH 6 M) +
    κp * autNorm Z wp ((3 : ℝ) • oper σP σH 0 M + oper σP σH 1 M) + κd * autNorm Z wd (R - (3 : ℝ) • oper σP σH 5 F)

variable {σP σH} {Z : ℕ} {wp wd : ℕ → LegW} {κp κd s τ : ℝ} {M F : Two (m + 1) n}

theorem homForm_smul (c : ℝ) (h : M 0 0 = 1) : homForm σP σH Z wp wd κp κd s τ (c • M) (c • F) = (3 * c) ^ 2 *
    (s * (gCross σP σH M F - τ) + κp * autNorm Z wp (primalRes σP σH M) +
      κd * autNorm Z wd (dualRes σP σH F - F 0 0 • single 0 0 1)) := by
  have k (w) {A B : Two (m + 1) n} (e : A = (3 * c) • B) : autNorm Z w A = (3 * c) ^ 2 * autNorm Z w B := by
    simp [e, autNorm, mul_sum, mul_pow (3 * c), mul_left_comm]
  rw [homForm, k wp (B := primalRes σP σH M), k wd (B := dualRes σP σH F - F 0 0 • single 0 0 1)]
  --> ⊢ 3 * s * gDot (3 • oper σP σH 2 (c • F) + oper σP σH 3 (c • F) + 3 • oper σP σH 4 (c • M) - (3 * τ) • oper σP σH 5 (c • M)) (oper σP σH 6 (c • M)) + κp * ((3 * c) ^ 2 * autNorm Z wp (primalRes σP σH M)) + κd * ((3 * c) ^ 2 * …) = (3 * c) ^ 2 * (s * (gCross σP σH M F - τ) + κp * autNorm Z wp (primalRes σP σH M) + κd * autNorm Z wd (dualRes σP σH F - F 0 0 • single 0 0 1))
  · have (o : Side (m + 1) n → ℝ) : (vecMulVec o o * M).trace = o ⬝ᵥ M *ᵥ o := by
      rw [trace_mul_comm, mul_vecMulVec, trace_vecMulVec, dotProduct_comm]
    have e (A B : Two (m + 1) n) : gDot A B = (Aᵀ * B).trace := by rw [gDot, sum_comm]; /-> ⊢ ∑ y, ∑ x, A x y * B x y = (Aᵀ * B).trace -/ rfl
    have b (A B : Two (m + 1) n) : ((both A B F)ᵀ * M).trace = (Fᵀ * both Aᵀ Bᵀ M).trace := by
      mat_simp [both_def, trace_mul_comm B]
    simp only [oper_src]
    --> ⊢ 3 * s * gDot (… + 3 • (c • M) 0 0 • vecMulVec (gMass σH m n) (gMass σH m n) - (3 * τ) • (c • M) 0 0 • single 0 0 1) (c • M) + … + … = …
    mat_simp [oper, lyap, sideOp, gCross, primalRes, boxStep_eq, gFlow_eq, twoOut_eq, e, b, this, trace_single_mul, h]
    ring
  --> ⊢ 3 • oper σP σH 2 (c • F) + oper σP σH 3 (c • F) + 3 • oper σP σH 4 (c • M) - 3 • oper σP σH 5 (c • F) = (3 * c) • …
  · simp only [oper_src]
    --> ⊢ … + 3 • (c • M) 0 0 • vecMulVec (gMass σH m n) (gMass σH m n) - 3 • (c • F) 0 0 • single 0 0 1 = …
    mat_eq [oper, lyap, sideOp, dualRes, both_def, twoOut, ← out_out, h, -smul_single]
  --> ⊢ 3 • oper σP σH 0 (c • M) + oper σP σH 1 (c • M) = (3 * c) • primalRes σP σH M
  · mat_eq [oper, lyap, sideOp, primalRes, boxStep_eq, gFlow_eq, twoOut_eq]

theorem certified_of_neg (sM : Spare M) (sF : Spare F) (hM : Neutral M) (h : homForm σP σH Z wp wd κp κd s τ M F < 0) :
    Certified σP σH m n Z wp wd κp κd s τ := by
  wlog h0 : M 0 0 ≠ 0 generalizing M
  --> this : ∀ {M : Two (m + 1) n}, Spare M → Neutral M → homForm σP σH Z wp wd κp κd s τ M F < 0 → M 0 0 ≠ 0 → Certified σP σH m n Z wp wd κp κd s τ
  --> h0 : ¬M 0 0 ≠ 0
  · have c (v) : Continuous (@oper m n σP σH v) := by
      unfold oper lyap; simp only [both_def]; /-> ⊢ Continuous fun M => if v = 0 then gHop σP σH m n * M * 1ᵀ + 1 * M * (gHop σP σH m n)ᵀ - 3⁻¹ • (vacant m n * M * (vacant m n)ᵀ) else if v = 2 then (gHop σP σH m n)ᵀ * M * 1ᵀ + 1 * M * (gHop σP σH m n)ᵀᵀ - 3⁻¹ • ((vacant m n)ᵀ * M * (vacant m n)ᵀᵀ) else if v = 3 then (sideOp σP σH 1)ᵀ * M * (sideOp σP σH 1)ᵀᵀ else sideOp σP σH v * M * (sideOp σP σH v)ᵀ -/ split_ifs <;> fun_prop
    have c : Continuous fun ε : ℝ => homForm σP σH Z wp wd κp κd s τ (M + ε • single 0 0 1) F := by
      unfold homForm autNorm gDot; dsimp only; fun_prop
    obtain ⟨ε, hε, k⟩ := ((c.tendsto 0).eventually_lt_const (u := 0) (by simpa)).exists_gt
    --> ε : ℝ;  hε : 0 < ε;  k : homForm σP σH Z wp wd κp κd s τ (M + ε • single 0 0 1) F < 0
    have l (n) : (0 : Fk n).last = false := by induction n; rfl; /-> M F : Two (m + 1) n;  this : ∀ {M : Two (m + 1) n}, Spare M → Neutral M → … → M 0 0 ≠ 0 → Certified σP σH m n Z wp wd κp κd s τ;  a✝ : Fk.last 0 = false -/ assumption
    refine this (fun x y e => ?_) (fun x y => ?_) k (by simp [not_not.1 h0, hε.ne'])
    --> x y : Side (m + 1) n;  e : x.1.last = true ∨ x.2.last = true
    --> ⊢ (M + ε • single 0 0 1) x y = 0 ∧ (M + ε • single 0 0 1) y x = 0
    · simp [sM x y e, show 0 ≠ x by rintro rfl; /-> e : 0.1.last = true ∨ 0.2.last = true  ⊢ False -/ simp [l] at e]
    --> x y : Side (m + 1) n  ⊢ (M + ε • single 0 0 1) x y ≠ 0 → x.1.pop = x.2.pop ∧ y.1.pop = y.2.pop
    · by_cases e : 0 = x ∧ 0 = y; simp [← e.1, ← e.2]; /-> e : ¬(0 = x ∧ 0 = y) -/ simpa [e] using hM x y
  --> h0 : M 0 0 ≠ 0
  have e : ((M 0 0)⁻¹ • M) 0 0 = 1 := inv_mul_cancel₀ h0
  rw [← smul_inv_smul₀ h0 M, ← smul_inv_smul₀ h0 F, homForm_smul _ e, smul_single] at h
  --> h : (3 * M 0 0) ^ 2 * (s * (gCross σP σH ((M 0 0)⁻¹ • M) ((M 0 0)⁻¹ • F) - τ) + κp * autNorm Z wp (primalRes σP σH ((M 0 0)⁻¹ • M)) + κd * autNorm Z wd (dualRes σP σH ((M 0 0)⁻¹ • F) - single 0 0 (((M 0 0)⁻¹ • F) 0 0 • 1))) < 0
  refine ⟨_, _, _, fun x y e => ?_, fun x y e => ?_, ⟨e, fun x y e => ?_⟩, neg_of_mul_neg_right h (sq_nonneg _)⟩
  --> x y : Side (m + 1) n;  e : x.1.last = true ∨ x.2.last = true
  --> ⊢ ((M 0 0)⁻¹ • M) x y = 0 ∧ ((M 0 0)⁻¹ • M) y x = 0
  · simp [sM x y e]
  --> x y : Side (m + 1) n;  e : x.1.last = true ∨ x.2.last = true
  --> ⊢ ((M 0 0)⁻¹ • F) x y = 0 ∧ ((M 0 0)⁻¹ • F) y x = 0
  · simp [sF x y e]
  --> x y : Side (m + 1) n;  e : x.1.pop ≠ x.2.pop  ⊢ ((M 0 0)⁻¹ • M) x y = 0 ∧ ((M 0 0)⁻¹ • M) y x = 0
  · simp [not_not.1 fun h => e (hM x y h).1, not_not.1 fun h => e (hM y x h).2]

end

end SB.Mp

end

section -- SB.Gram


/-! The interface between the model and the numerical engine. -/

namespace SB
open Finset

/-- Site `i < N` lies between the bonds `i` and `i + 1`. Bond `i` has keys `k < nk i`, each in a group `p i k`
and with a sector `q i k`. `u i` joins groups, and `c i` joins keys. -/
structure Auto where
  N : ℕ
  nk : ℕ → ℕ
  (p q : ℕ → ℕ → ℕ)
  (u c : ℕ → ℕ → ℕ → ℝ)

namespace Auto
variable (A : Auto)

def w (i k k' l l' : ℕ) : ℝ :=
  if A.p i k = A.p i k' ∧ A.p (i + 1) l = A.p (i + 1) l' then
    A.u i (A.p i k) (A.p (i + 1) l) * A.c i k l * A.c i k' l' else 0

/-- `G i k k'` is a matrix of size `dim i (q i k)` by `dim i (q i k')`. -/
structure IsGram (dim : ℕ → ℕ → ℕ) (T G : ℕ → ℕ → ℕ → ℕ → ℕ → ℝ) : Prop where
  last : ∀ k < A.nk A.N, ∀ k' < A.nk A.N, A.p A.N k = A.p A.N k' → G A.N k k' 0 0 = 1
  step : ∀ i < A.N, ∀ k < A.nk i, ∀ k' < A.nk i, A.p i k = A.p i k' →
    ∀ a < dim i (A.q i k), ∀ a' < dim i (A.q i k'), G i k k' a a' =
      ∑ l ∈ range (A.nk (i + 1)), ∑ l' ∈ range (A.nk (i + 1)), A.w i k k' l l' *
        ∑ b ∈ range (dim (i + 1) (A.q (i + 1) l)), ∑ b' ∈ range (dim (i + 1) (A.q (i + 1) l')),
          T i (A.q i k) (A.q (i + 1) l) a b * T i (A.q i k') (A.q (i + 1) l') a' b' * G (i + 1) l l' b b'

/-- What the engine proves. -/
def Bounded (ω : ℕ → ℕ → ℝ) (r : ℝ) : Prop :=
  ∃ dim T, (∀ q, dim 0 q = 1 ∧ dim A.N q = 1) ∧ ∀ G, A.IsGram dim T G →
    ∑ k ∈ range (A.nk 0), ∑ k' ∈ range (A.nk 0), (if A.p 0 k = A.p 0 k' then ω k k' * G 0 k k' 0 0 else 0) ≤ r

end Auto
end SB

end

section -- SB.Keys



/-! A key is a channel of an operator, applied to a sector of a matrix product state. Its group is a
state of the automaton `pdot`. If the keys are closed under the transitions, their inner products
satisfy the engine's recursion. The `nd i` keys after the first `nk i` must be null vectors. -/

namespace SB.Mp
open Finset

noncomputable section

structure Keys extends Auto where
  nd : ℕ → ℕ
  /-- The operator and the channel of a key. -/
  v : ℕ → ℕ → ℕ
  a : ℕ → ℕ → L
  /-- The gates and the last channel of an operator. -/
  W : ℕ → ℕ → Gate
  z : ℕ → L
  /-- A sector's multiplicity, the sector behind a letter, and the scale of that block. -/
  qd : ℕ → ℕ
  nq : ℕ → ℕ → L → ℕ
  sc : ℕ → ℕ → L → ℝ
  /-- The norms, the parts of a group, the next group, and the letter between two groups. -/
  ω : ℕ → Wt
  (pf pd pn pz : ℕ → ℕ)
  np : ℕ → ℕ → ℕ → L → ℕ
  out : ℕ → ℕ → ℕ → L

namespace Keys
variable (K : Keys) (dim : ℕ → ℕ → ℕ) (T : ℕ → ℕ → ℕ → ℕ → ℕ → ℝ) {i n k y : ℕ} {o : L}

def coef (i k : ℕ) (o t b : L) : ℝ := K.sc i (K.q i k) t * red (K.W (K.v i k) i) (K.qd (K.q i k)) (K.a i k) o t b

def wt (i g y : ℕ) (o : L) : ℝ := len (K.pd g) o * (K.ω (K.pf g)).w i (K.pn g) o.occ (K.pz g) y

def key (i k : ℕ) := (K.p i k, K.v i k, K.q i k, K.a i k)

def next (i k y : ℕ) (o t b : L) := (K.np i (K.p i k) y o, K.v i k, K.nq i (K.q i k) t, b)

def Follows (i g y : ℕ) (o : L) (h : ℕ) : Prop := K.out i g h = o ∧ K.pf h = K.pf g ∧
  K.pd h = o.far (K.pd g) ∧ K.pn h = (K.ω (K.pf g)).next i (K.pn g) o.occ ∧ K.pz h = y

structure Ok : Prop where
  c (i k l) : K.c i k l = if K.v (i + 1) l = K.v i k then ∑ t, if K.q (i + 1) l = K.nq i (K.q i k) t then
    K.coef i k (K.out i (K.p i k) (K.p (i + 1) l)) t (K.a (i + 1) l) else 0 else 0
  u (i g h) : K.u i g h = ∑ y ∈ range (K.ω (K.pf g)).Z, ∑ o, if h = K.np i g y o then K.wt i g y o else 0
  step : ∀ i < K.N, ∀ k < K.nk i + K.nd i, ∀ y < (K.ω (K.pf (K.p i k))).Z, ∀ o, K.wt i (K.p i k) y o = 0 ∨
    K.Follows i (K.p i k) y o (K.np i (K.p i k) y o) ∧ ∀ t b, K.coef i k o t b = 0 ∨
      K.qd (K.nq i (K.q i k) t) = t.far (K.qd (K.q i k)) ∧
      (k < K.nk i ∧ #{l ∈ range (K.nk (i + 1)) | K.key (i + 1) l = K.next i k y o t b} = 1 ∨
        ∃ l < K.nd (i + 1), K.key (i + 1) (K.nk (i + 1) + l) = K.next i k y o t b)
  last : ∀ k < K.nk K.N + K.nd K.N, k < K.nk K.N ↔
    K.a K.N k = K.z (K.v K.N k) ∧ K.pd (K.p K.N k) = 1 ∧ K.pn (K.p K.N k) = 0 ∧ K.pz (K.p K.N k) = 0

def state (i q α : ℕ) : ℕ → V
  | 0 => 1
  | n + 1 => ∑ t, pre t (K.sc i q t •
    ∑ β ∈ range (dim (i + 1) (K.nq i q t)), T i q (K.nq i q t) α β • state (i + 1) (K.nq i q t) β n)

theorem pick_state (q α t) : pick t (K.state dim T i q α (n + 1)) = K.sc i q t •
    ∑ β ∈ range (dim (i + 1) (K.nq i q t)), T i q (K.nq i q t) α β • K.state dim T (i + 1) (K.nq i q t) β n := by
  rw [state, map_sum]; /-> ⊢ ∑ x, (pick t) ((pre x) (K.sc i q x • ∑ β ∈ range (dim (i + 1) (K.nq i q x)), T i q (K.nq i q x) α β • K.state dim T (i + 1) (K.nq i q x) β n)) = … -/ simp only [pick_pre, Fintype.sum_ite_eq]

theorem tot_state {Q : ℕ} (c : ℕ → L → ℝ) (f : ℕ → ℝ) (h : ∀ i < K.N, ∀ q < Q, ∀ t, K.sc i q t = 0 ∨
    K.nq i q t < Q ∧ f q = f (K.nq i q t) + c i t ∧ (i + 1 = K.N → f (K.nq i q t) = 0))
    (e : i + n = K.N) {q α} (hq : q < Q) (h0 : i = K.N → f q = 0) :
    tot c i n (K.state dim T i q α n) = f q • K.state dim T i q α n := by
  induction n generalizing i q α with
  --> e : i + 0 = K.N  ⊢ (tot c i 0) (K.state dim T i q α 0) = f q • K.state dim T i q α 0
  | zero => simp [tot, h0 e]
  | succ n ih =>
    --> ih : ∀ {i : ℕ}, i + n = K.N → ∀ {q α : ℕ}, q < Q → (i = K.N → f q = 0) → (tot c i n) (K.state dim T i q α n) = f q • K.state dim T i q α n
    --> e : i + (n + 1) = K.N
    --> ⊢ (tot c i (n + 1)) (K.state dim T i q α (n + 1)) = f q • K.state dim T i q α (n + 1)
    refine pick_ext fun t => ?_
    --> t : L
    --> ⊢ (pick t) ((tot c i (n + 1)) (K.state dim T i q α (n + 1))) = (pick t) (f q • K.state dim T i q α (n + 1))
    obtain h | ⟨h1, h2, h3⟩ := h i (by omega) q hq t
    --> h : K.sc i q t = 0
    · simp [tot, pick_state, h]
    --> h1 : K.nq i q t < Q;  h2 : f q = f (K.nq i q t) + c i t;  h3 : i + 1 = K.N → f (K.nq i q t) = 0
    · simp [tot, pick_state, h2, ih (by omega) h1 h3, smul_comm _ (f _), ← smul_sum]; /-> ⊢ f (K.nq i q t) • K.sc i q t • ∑ β ∈ range (dim (i + 1) (K.nq i q t)), T i q (K.nq i q t) α β • K.state dim T (i + 1) (K.nq i q t) β n + c i t • K.sc i q t • ∑ β ∈ range (dim (i + 1) (K.nq i q t)), T i q (K.nq i q t) α β • K.state dim T (i + 1) (K.nq i q t) β n = (f (K.nq i q t) + c i t) • K.sc i q t • ∑ β ∈ range (dim (i + 1) (K.nq i q t)), T i q (K.nq i q t) α β • K.state dim T (i + 1) (K.nq i q t) β n -/ module

def vec (i n : ℕ) (x : ℕ × ℕ × ℕ × L) (α : ℕ) : V :=
  pick x.2.2.2 (act (K.W x.2.1) (K.z x.2.1) i (K.qd x.2.2.1) n (K.state dim T i x.2.2.1 α n))

def tvec (i n q α : ℕ) (x : ℕ × ℕ × ℕ × L) : V :=
  ∑ β ∈ range (dim (i + 1) x.2.2.1), T i q x.2.2.1 α β • K.vec dim T (i + 1) n x β

theorem pick_vec {R : L → L → Prop}
    (h : ∀ t b, K.coef i k o t b = 0 ∨ K.qd (K.nq i (K.q i k) t) = t.far (K.qd (K.q i k)) ∧ R t b) (y α) :
    pick o (K.vec dim T i (n + 1) (K.key i k) α) =
      ∑ t, ∑ b, K.coef i k o t b • K.tvec dim T i n (K.q i k) α (K.next i k y o t b) := by
  simp [vec, tvec, key, next, act, pick_gate, pick_state, smul_smul, mul_comm _ (K.sc ..), ← coef.eq_1]
  congr! 2 with t _ b
  --> t : L;  a✝¹ : t ∈ univ;  b : L;  a✝ : b ∈ univ  ⊢ (long)
  obtain h | h := h t b <;> simp [h]

def form (i n g : ℕ) : Form := pdot (K.ω (K.pf g)) i (K.pd g) (K.pn g) (K.pz g) n

variable {K} (h : K.Ok)
include h

theorem form_succ (hi : i < K.N) (hk : k < K.nk i + K.nd i) (X Y) : K.form i (n + 1) (K.p i k) X Y =
    ∑ y ∈ range (K.ω (K.pf (K.p i k))).Z, ∑ o,
      K.wt i (K.p i k) y o * K.form (i + 1) n (K.np i (K.p i k) y o) (pick o X) (pick o Y) := by
  simp [form, pdot, ← wt.eq_1]
  congr! 2 with y hy o
  --> y : ℕ;  hy : y ∈ range (K.ω (K.pf (K.p i k))).Z;  o : L;  a✝ : o ∈ univ
  --> ⊢ K.wt i (K.p i k) y o * ((pdot (K.ω (K.pf (K.p i k))) (i + 1) (L.far (K.pd (K.p i k)) o) ((K.ω (K.pf (K.p i k))).next i (K.pn (K.p i k)) o.occ) y n) ((pick o) X)) ((pick o) Y) = K.wt i (K.p i k) y o * ((pdot (K.ω (K.pf (K.np i (K.p i k) y o))) (i + 1) (K.pd (K.np i (K.p i k) y o)) (K.pn (K.np i (K.p i k) y o)) (K.pz (K.np i (K.p i k) y o)) n) ((pick o) X)) ((pick o) Y)
  obtain e | ⟨⟨-, e⟩, -⟩ := h.step i hi k hk y (mem_range.1 hy) o <;> simp [e]

theorem dead (e : i + n = K.N) (hk : k < K.nd i) (α Y) :
    K.form i n (K.key i (K.nk i + k)).1 (K.vec dim T i n (K.key i (K.nk i + k)) α) Y = 0 := by
  induction n generalizing i k α Y with
  | zero =>
    --> e : i + 0 = K.N
    --> ⊢ ((K.form i 0 (K.key i (K.nk i + k)).1) (K.vec dim T i 0 (K.key i (K.nk i + k)) α)) Y = 0
    obtain rfl : i = K.N := e
    --> ⊢ ((K.form K.N 0 (K.key K.N (K.nk K.N + k)).1) (K.vec dim T K.N 0 (K.key K.N (K.nk K.N + k)) α)) Y = 0
    have := h.last (K.nk K.N + k) (by omega)
    --> this : K.nk K.N + k < K.nk K.N ↔ K.a K.N (K.nk K.N + k) = K.z (K.v K.N (K.nk K.N + k)) ∧ K.pd (K.p K.N (K.nk K.N + k)) = 1 ∧ K.pn (K.p K.N (K.nk K.N + k)) = 0 ∧ K.pz (K.p K.N (K.nk K.N + k)) = 0
    rw [form, pdot, dot]
    --> ⊢ ((if K.pd (K.key K.N (K.nk K.N + k)).1 = 1 then if K.pn (K.key K.N (K.nk K.N + k)).1 = 0 ∧ K.pz (K.key K.N (K.nk K.N + k)).1 = 0 then (ev default).smulRight (ev default) else 0 else 0) …) Y = 0
    split_ifs <;> simp_all [vec, act, key]
  | succ n ih =>
    --> ih : ∀ {i k : ℕ}, i + n = K.N → k < K.nd i → ∀ (α : ℕ) (Y : V), ((K.form i n (K.key i (K.nk i + k)).1) (K.vec dim T i n (K.key i (K.nk i + k)) α)) Y = 0
    --> e : i + (n + 1) = K.N
    --> ⊢ ((K.form i (n + 1) (K.key i (K.nk i + k)).1) (K.vec dim T i (n + 1) (K.key i (K.nk i + k)) α)) Y = 0
    refine (form_succ h (by omega) (by omega) _ _).trans (sum_eq_zero fun y hy => sum_eq_zero fun o _ => ?_)
    --> y : ℕ;  hy : y ∈ range (K.ω (K.pf (K.p i (K.nk i + k)))).Z;  o : L;  x✝ : o ∈ univ
    --> ⊢ K.wt i (K.p i (K.nk i + k)) y o * ((K.form (i + 1) n (K.np i (K.p i (K.nk i + k)) y o)) ((pick o) …)) ((pick o) Y) = 0
    refine mul_eq_zero.2 ((h.step i (by omega) _ (by omega) y (mem_range.1 hy) o).imp_right fun s => ?_)
    --> s : K.Follows i (K.p i (K.nk i + k)) y o (K.np i (K.p i (K.nk i + k)) y o) ∧ ∀ (t b : L), K.coef i (K.nk i + k) o t b = 0 ∨ K.qd (K.nq i (K.q i (K.nk i + k)) t) = L.far (K.qd (K.q i (K.nk i + k))) t ∧ (K.nk i + k < K.nk i ∧ #({l ∈ range (K.nk (i + 1)) | K.key (i + 1) l = K.next i (K.nk i + k) y o t b}) = 1 ∨ ∃ l < K.nd (i + 1), K.key (i + 1) (K.nk (i + 1) + l) = K.next i (K.nk i + k) y o t b)
    --> ⊢ ((K.form (i + 1) n (K.np i (K.p i (K.nk i + k)) y o)) ((pick o) (K.vec dim T i (n + 1) (K.key i (K.nk i + k)) α))) ((pick o) Y) = 0
    simp only [K.pick_vec dim T s.2 y, map_sum, LinearMap.sum_apply]
    --> ⊢ ∑ x, ∑ d, (… (K.coef i (K.nk i + k) o x d • K.tvec dim T i n (K.q i (K.nk i + k)) α (K.next i (K.nk i + k) y o x d))) ((pick o) Y) = 0
    refine sum_eq_zero fun t _ => sum_eq_zero fun b _ => ?_
    --> t : L;  x✝¹ : t ∈ univ;  b : L;  x✝ : b ∈ univ
    --> ⊢ (… (K.coef i (K.nk i + k) o t b • K.tvec dim T i n (K.q i (K.nk i + k)) α (K.next i (K.nk i + k) y o t b))) ((pick o) Y) = 0
    obtain s | ⟨-, s | ⟨l, hl, s⟩⟩ := s.2 t b
    --> s : K.coef i (K.nk i + k) o t b = 0
    · simp [s]
    --> s : K.nk i + k < K.nk i ∧ #({l ∈ range (K.nk (i + 1)) | K.key (i + 1) l = K.next i (K.nk i + k) y o t b}) = 1
    · omega
    --> l : ℕ;  hl : l < K.nd (i + 1);  s : K.key (i + 1) (K.nk (i + 1) + l) = K.next i (K.nk i + k) y o t b
    · have := s ▸ ih (by omega) hl
      --> this : ∀ (α : ℕ) (Y : V), ((K.form (i + 1) n (K.next i (K.nk i + k) y o t b).1) (K.vec dim T (i + 1) n (K.next i (K.nk i + k) y o t b) α)) Y = 0
      simp_all [tvec, next]

theorem form_pick (e : i + 1 + n = K.N) (hk : k < K.nk i) (hy : y < (K.ω (K.pf (K.p i k))).Z)
    (hw : K.wt i (K.p i k) y o ≠ 0) (α Y) :
    K.form (i + 1) n (K.np i (K.p i k) y o) Y (pick o (K.vec dim T i (n + 1) (K.key i k) α)) =
      ∑ l ∈ range (K.nk (i + 1)), if K.p (i + 1) l = K.np i (K.p i k) y o then K.c i k l *
        K.form (i + 1) n (K.np i (K.p i k) y o) (K.tvec dim T i n (K.q i k) α (K.key (i + 1) l)) Y else 0 := by
  obtain ⟨⟨ho, -⟩, s⟩ := (h.step i (by omega) k (by omega) y hy o).resolve_left hw
  --> s : ∀ (t b : L), K.coef i k o t b = 0 ∨ K.qd (K.nq i (K.q i k) t) = L.far (K.qd (K.q i k)) t ∧ (k < K.nk i ∧ #({l ∈ range (K.nk (i + 1)) | K.key (i + 1) l = K.next i k y o t b}) = 1 ∨ ∃ l < K.nd (i + 1), K.key (i + 1) (K.nk (i + 1) + l) = K.next i k y o t b)
  --> ho : K.out i (K.p i k) (K.np i (K.p i k) y o) = o
  refine pdot_comm.trans ?_
  --> ⊢ ((pdot (K.ω (K.pf (K.np i (K.p i k) y o))) (i + 1) (K.pd (K.np i (K.p i k) y o)) (K.pn (K.np i (K.p i k) y o)) (K.pz (K.np i (K.p i k) y o)) n) …) Y = …
  simp only [← form.eq_1, K.pick_vec dim T s y, map_sum, LinearMap.sum_apply]
  --> ⊢ ∑ x, ∑ d, (… (K.coef i k o x d • K.tvec dim T i n (K.q i k) α (K.next i k y o x d))) Y = ∑ l ∈ range (K.nk (i + 1)), if K.p (i + 1) l = K.np i (K.p i k) y o then K.c i k l * ((K.form (i + 1) n (K.np i (K.p i k) y o)) …) Y else 0
  trans ∑ t, ∑ b, ∑ l ∈ range (K.nk (i + 1)), if K.key (i + 1) l = K.next i k y o t b then K.coef i k o t b *
    K.form (i + 1) n (K.np i (K.p i k) y o) (K.tvec dim T i n (K.q i k) α (K.next i k y o t b)) Y else 0
  --> ⊢ … = ∑ t, ∑ b, ∑ l ∈ range (K.nk (i + 1)), if K.key (i + 1) l = K.next i k y o t b then K.coef i k o t b * (… (K.tvec dim T i n (K.q i k) α (K.next i k y o t b))) Y else 0
  · congr! 2 with t _ b
    --> t : L;  a✝¹ : t ∈ univ;  b : L;  a✝ : b ∈ univ
    --> ⊢ (… (K.coef i k o t b • K.tvec dim T i n (K.q i k) α (K.next i k y o t b))) Y = …
    obtain s | ⟨-, s | ⟨l, hl, s⟩⟩ := s t b
    --> s : K.coef i k o t b = 0
    · simp [s]
    --> s : k < K.nk i ∧ #({l ∈ range (K.nk (i + 1)) | K.key (i + 1) l = K.next i k y o t b}) = 1
    · simp [← sum_filter, s]
    --> l : ℕ;  hl : l < K.nd (i + 1);  s : K.key (i + 1) (K.nk (i + 1) + l) = K.next i k y o t b
    · have := s ▸ dead dim T h e hl
      --> this : ∀ (α : ℕ) (Y : V), ((K.form (i + 1) n (K.next i k y o t b).1) (K.vec dim T (i + 1) n (K.next i k y o t b) α)) Y = 0
      simp only [next] at this
      --> this : ∀ (α : ℕ) (Y : V), ((K.form (i + 1) n (K.np i (K.p i k) y o)) (K.vec dim T (i + 1) n (K.np i (K.p i k) y o, K.v i k, K.nq i (K.q i k) t, b) α)) Y = 0
      simp [tvec, next, this]
  --> ⊢ (∑ t, ∑ b, ∑ l ∈ range (K.nk (i + 1)), if K.key (i + 1) l = K.next i k y o t b then K.coef i k o t b * (… (K.tvec dim T i n (K.q i k) α (K.next i k y o t b))) Y else 0) = …
  · rw [sum_comm_cycle]; congr! 1 with l
    --> l : ℕ;  a✝ : l ∈ range (K.nk (i + 1))
    --> ⊢ (∑ x, ∑ y_1, if K.key (i + 1) l = K.next i k y o x y_1 then K.coef i k o x y_1 * (… (K.tvec dim T i n (K.q i k) α (K.next i k y o x y_1))) Y else 0) = …
    simp +contextual [key, next, ite_and, h.c, sum_mul, ho]

theorem isGram : K.IsGram dim T fun i k k' α β =>
    K.form i (K.N - i) (K.p i k) (K.vec dim T i (K.N - i) (K.key i k) α) (K.vec dim T i (K.N - i) (K.key i k') β) where
  last k hk l hl _ := by
    --> ⊢ ((K.form K.N (K.N - K.N) (K.p K.N k)) (K.vec dim T K.N (K.N - K.N) (K.key K.N k) 0)) (K.vec dim T K.N (K.N - K.N) (K.key K.N l) 0) = 1
    simp [form, pdot, dot, vec, act, key, state, (h.last k (by omega)).1 hk, (h.last l (by omega)).1 hl]
  step i hi k hk k' hk' e α _ β _ := by
    obtain ⟨n, hn⟩ := Nat.le.dest hi
    --> n : ℕ;  hn : i.succ + n = K.N  ⊢ (long)
    rw [show K.N - i = n + 1 by omega, show K.N - (i + 1) = n by omega, form_succ h hi (by omega)]
    trans ∑ y ∈ range (K.ω (K.pf (K.p i k))).Z, ∑ o, ∑ l' ∈ range (K.nk (i + 1)), ∑ l ∈ range (K.nk (i + 1)),
      (if K.p (i + 1) l = K.p (i + 1) l' then
        (if K.p (i + 1) l = K.np i (K.p i k) y o then K.wt i (K.p i k) y o else 0) * K.c i k l * K.c i k' l' else 0) *
      K.form (i + 1) n (K.p (i + 1) l) (K.tvec dim T i n (K.q i k) α (K.key (i + 1) l))
        (K.tvec dim T i n (K.q i k') β (K.key (i + 1) l'))
    · congr! 2 with y hy o
      --> y : ℕ;  hy : y ∈ range (K.ω (K.pf (K.p i k))).Z;  o : L;  a✝ : o ∈ univ  ⊢ (long)
      by_cases hw : K.wt i (K.p i k) y o = 0; /-> hw : K.wt i (K.p i k) y o = 0  ⊢ (long) -/ simp [hw]
      --> hw : ¬K.wt i (K.p i k) y o = 0  ⊢ (long)
      have := @form_pick K dim T i n k' y o h hn hk'
      --> this : y < (K.ω (K.pf (K.p i k'))).Z → K.wt i (K.p i k') y o ≠ 0 → ∀ (α : ℕ) (Y : V), ((K.form (i + 1) n (K.np i (K.p i k') y o)) Y) ((pick o) (K.vec dim T i (n + 1) (K.key i k') α)) = ∑ l ∈ range (K.nk (i + 1)), if K.p (i + 1) l = K.np i (K.p i k') y o then K.c i k' l * ((K.form (i + 1) n (K.np i (K.p i k') y o)) (K.tvec dim T i n (K.q i k') α (K.key (i + 1) l))) Y else 0
      --> ⊢ (long)
      rw [← e] at this
      --> this : y < (K.ω (K.pf (K.p i k))).Z → K.wt i (K.p i k) y o ≠ 0 → ∀ (α : ℕ) (Y : V), ((K.form (i + 1) n (K.np i (K.p i k) y o)) Y) … = ∑ l ∈ range (K.nk (i + 1)), if K.p (i + 1) l = K.np i (K.p i k) y o then K.c i k' l * ((K.form (i + 1) n (K.np i (K.p i k) y o)) …) Y else 0
      --> ⊢ (long)
      simp only [this (mem_range.1 hy) hw, form_pick dim T h hn hk (mem_range.1 hy) hw, mul_sum, ite_sum_zero]
      congr! 2; /-> a✝¹ : x✝¹ ∈ range (K.nk (i + 1));  a✝ : x✝ ∈ range (K.nk (i + 1))  ⊢ (long) -/ grind
    · rw [sum_congr rfl fun _ _ => sum_comm_cycle, sum_comm]; congr! 1
      --> a✝ : x✝ ∈ range (K.nk (i + 1))  ⊢ (long)
      rw [sum_comm_cycle]; congr! 1
      --> a✝¹ : x✝¹ ∈ range (K.nk (i + 1))  ⊢ (long)
      simp only [← sum_mul, sum_ite_irrel, sum_const_zero, Auto.w, ← e, h.u, true_and, tvec, map_sum,
        LinearMap.sum_apply]
      congr 1; rw [sum_comm]; congr! 2; simp [key]; /-> a✝³ : x✝³ ∈ range (K.nk (i + 1));  a✝² : x✝² ∈ range (K.nk (i + 1));  a✝¹ : x✝¹ ∈ range (dim (i + 1) (K.q (i + 1) x✝³));  a✝ : x✝ ∈ range (dim (i + 1) (K.q (i + 1) x✝²))  ⊢ (long) -/ ring

end Keys

end

end SB.Mp

end

section -- SB.AutCheck




/-! The numerics define the keys, and the engine's bound on them gives `Certified`. -/

namespace SB.Mp
open Finset Numerics

noncomputable section

def enc : L → ℕ | oo => 0 | dn => 1 | up => 2 | ii => 3

def dec : ℕ → L | 0 => oo | 1 => dn | 2 => up | _ => ii

theorem enc_dec : ∀ x < 4, enc (dec x) = x := by decide

theorem enc_inj : ∀ s t, enc s = enc t ↔ s = t := by decide

theorem enc_simp (s : L) : dec (enc s) = s ∧ auOcc (enc s) = s.occ ∧ 3 - enc s = enc s.neg ∧
    enc s / 2 = s.fst.toNat ∧ enc s % 2 = s.snd.toNat ∧ (∀ d, auFar d (enc s) = s.far d) ∧
    (enc s = 0 ↔ s = oo) ∧ (enc s = 1 ↔ s = dn) ∧ (enc s = 2 ↔ s = up) ∧ (enc s = 3 ↔ s = ii) := by
  cases s <;> simp [enc, dec, auOcc, auFar]

theorem sum_enc (f : ℕ → ℝ) : ∑ t ∈ range 4, f t = ∑ t, f (enc t) := by simp [L.sum, sum_range_succ, enc]

theorem all_enc (P : ℕ → Prop) : (∀ t < 4, P t) ↔ ∀ t, P (enc t) :=
  ⟨fun h t => h _ (by cases t <;> decide), fun h t e => enc_dec t e ▸ h _⟩

def sites (leg j : ℕ) : Site := ⟨nmA leg j, nmNu leg j⟩

theorem auGate_eq (v i a o t b) :
    auGate v i (enc a) (enc o) (enc t) (enc b) = gates (sites 0) (sites 1) nmH v i a o t b := by
  have h1 (x y d : ℝ) (a o t b) : auFlow x y d (enc a) (enc o) (enc t) (enc b) = flowGate x y d a o t b := by
    simp only [auFlow, flowGate, enc_simp, enc_inj]
  have h2 (v : ℕ) (a ν x) : auHalf v a ν x = half v ⟨a, ν⟩ x := by rw [auHalf, one_div (2 : ℝ)]; /-> ⊢ (if x = 0 then 1 else if v = 6 then if x = 6 then 1 else 0 else if v = 1 then if x = 5 then (ν + a) / (ν + 2⁻¹) else if x = 6 then (ν - 2⁻¹) / (ν + 2⁻¹) else if x = 9 then (2⁻¹ - a) / (ν + 2⁻¹) else if x = 10 then 1 / (ν + 2⁻¹) else if x = 15 then (a + 2⁻¹) / (ν + 2⁻¹) else 0 else if x = 9 then (2⁻¹ - ν) / (a + 2⁻¹) else if x = 10 then (a + ν) / (a + 2⁻¹) else 0) = half v { a := a, ν := ν } x -/ rfl
  have h3 (v : ℕ) (a o t b) : auBase v i (enc a) (enc o) (enc t) (enc b) = baseGate (sites 0) (sites 1) nmH v i a o t b := by
    simp only [auBase, auLeg, auFst, auSnd, enc_simp, h1, h2, baseGate, chain, legGateD, legGate, ite_apply, mirror, one_div]
    rfl
  simp only [auGate, gates, enc_simp, h3, ite_apply, tr]

def keys : Keys where
  toAuto := ⟨auN, auNK, auP, auQ, auU, auC⟩
  nd := auND
  v := auV
  a i k := dec (auA i k)
  W v := gates (sites 0) (sites 1) nmH (auOp v)
  z v := lastCh (auOp v)
  qd := auQD
  nq i q t := auNQ i q (enc t)
  sc i q t := auScale i q (enc t)
  ω f := chainWt nmH nmZ (auLegW f)
  pf := auPF
  pd := auPD
  pn := auPN
  pz := auPZ
  np i p y o := auNP i p y (enc o)
  out i p h := dec (auOut i p h)

theorem auA_eq (i k) : auA i k = enc (keys.a i k) := (enc_dec _ (Nat.mod_lt _ four_pos)).symm

theorem auOut_eq (i p h) : auOut i p h = enc (keys.out i p h) := (enc_dec _ (by grind [auOut])).symm

theorem auLast_eq (v) : auLast v = enc (lastCh v) := (apply_ite enc _ ii oo).symm

theorem auCoef_eq (i k o t b) : auCoef i k (enc o) (enc t) (enc b) = keys.coef i k o t b := by
  have h1 (v d : ℕ) (a o) : auTwist v i d (enc a) (enc o) (enc t) (enc b) =
      twist (gates (sites 0) (sites 1) nmH v i) d a o t b := by
    simp only [auTwist, twist, enc_simp, ← auGate_eq]; /-> ⊢ (if t = dn ∧ b = up then auGate v i (enc a) (enc o) (enc t) (enc b) + auGate v i (enc a) (enc o) 2 1 / ↑d else auGate v i (enc a) (enc o) (enc t) (enc b)) = if t = dn ∧ b = up then auGate v i (enc a) (enc o) (enc t) (enc b) + auGate v i (enc a) (enc o) (enc up) (enc dn) / ↑d else auGate v i (enc a) (enc o) (enc t) (enc b) -/ rfl
  simp only [auCoef, auRed, Keys.coef, red, auA_eq, enc_simp]
  simp only [keys, ← h1]; rfl

theorem auWt_eq (i p y o) : auWt i p y (enc o) = keys.wt i p y o := by simp only [auWt, enc_simp]; /-> ⊢ ((if auPD p = 0 then 0 else if o = dn then (↑(auPD p) + 1) / ↑(auPD p) else 1) * if i < nmH then auLegW (auPF p) 1 (nmH - 1 - i) (auPN p + (2 - o.occ)) (auPN p) y (auPZ p) else if o.occ ≤ auPN p then auLegW (auPF p) 0 (i - nmH) (auPN p) (auPN p - o.occ) (auPZ p) y else 0) = keys.wt i p y o -/ rfl

theorem auCount_eq (i s n p v q a) : auCount i s n p v q (enc a) = #{l ∈ range n | keys.key i (s + l) = (p, v, q, a)} := by
  simp only [auCount, card_filter, Keys.key, Prod.mk.injEq, auA_eq, enc_inj]; /-> ⊢ (∑ x ∈ range n, if auP i (s + x) = p ∧ auV i (s + x) = v ∧ auQ i (s + x) = q ∧ keys.a i (s + x) = a then 1 else 0) = ∑ i_1 ∈ range n, if keys.p i (s + i_1) = p ∧ keys.v i (s + i_1) = v ∧ keys.q i (s + i_1) = q ∧ keys.a i (s + i_1) = a then 1 else 0 -/ rfl

theorem keys_ok (h : H5.Num.Facts) : keys.Ok where
  c i k l := by
    --> ⊢ keys.c i k l = if keys.v (i + 1) l = keys.v i k then ∑ t, if keys.q (i + 1) l = keys.nq i (keys.q i k) t then keys.coef i k (keys.out i (keys.p i k) (keys.p (i + 1) l)) t (keys.a (i + 1) l) else 0 else 0
    change auC i k l = _
    --> ⊢ auC i k l = …
    simp only [auC, sum_enc, auOut_eq, auA_eq, auCoef_eq]; /-> ⊢ (if auV (i + 1) l = auV i k then ∑ x, if auQ (i + 1) l = auNQ i (auQ i k) (enc x) then keys.coef i k (keys.out i (auP i k) (auP (i + 1) l)) x (keys.a (i + 1) l) else 0 else 0) = … -/ rfl
  u i g h := by
    --> ⊢ keys.u i g h = ∑ y ∈ range (keys.ω (keys.pf g)).Z, ∑ o, if h = keys.np i g y o then keys.wt i g y o else 0
    change auU i g h = _
    --> ⊢ auU i g h = ∑ y ∈ range (keys.ω (keys.pf g)).Z, ∑ o, if h = keys.np i g y o then keys.wt i g y o else 0
    simp only [auU, sum_enc, auWt_eq]; /-> ⊢ (∑ x ∈ range nmZ, ∑ x_1, if h = auNP i g x (enc x_1) then keys.wt i g x x_1 else 0) = … -/ rfl
  step := by
    have h := h.1
    simp only [all_enc, auWt_eq, auCoef_eq, auCount_eq, auFollows, auOut_eq, enc_simp, enc_inj, zero_add,
      one_ne_zero.ite_eq_left_iff, card_ne_zero, filter_nonempty_iff, mem_range] at h
    exact h
  last k hk := by
    --> ⊢ k < keys.nk keys.N ↔ keys.a keys.N k = keys.z (keys.v keys.N k) ∧ keys.pd (keys.p keys.N k) = 1 ∧ keys.pn (keys.p keys.N k) = 0 ∧ keys.pz (keys.p keys.N k) = 0
    have h := h.2.1 k hk
    --> h : if auA auN k = auLast (auOp (auV auN k)) ∧ auPD (auP auN k) = 1 ∧ auPN (auP auN k) = 0 ∧ auPZ (auP auN k) = 0 then k < auNK auN else auNK auN ≤ k
    simp only [auA_eq, auLast_eq, enc_inj] at h
    --> h : if keys.a auN k = lastCh (auOp (auV auN k)) ∧ … then k < auNK auN else auNK auN ≤ k
    dsimp only [keys] at h ⊢
    --> h : if dec (auA auN k) = lastCh (auOp (auV auN k)) ∧ … then k < auNK auN else auNK auN ≤ k
    --> ⊢ k < auNK auN ↔ dec (auA auN k) = lastCh (auOp (auV auN k)) ∧ auPD (auP auN k) = 1 ∧ auPN (auP auN k) = 0 ∧ auPZ (auP auN k) = 0
    grind

theorem autWt_plain {m n} (h : 0 < nmZ) (x y : Side m n) : autWt nmZ (auLegW 2) x y = 1 := by
  have (leg n j z : ℕ) (p q : Fk n) : legAut nmZ (auLegW 2 leg) j p q z = if z = 0 then 1 else 0 := by
    induction n generalizing j z <;> simp [legAut, auLegW, ite_and, -mul_ite, *]
  simp [autWt, this, h]

theorem certified (h : H5.Num.Facts) {N N'} (hP : IsLeg (sites 0) N) (hH : IsLeg (sites 1) N') {r : ℝ}
    (hB : Auto.Bounded ⟨auN, auNK, auP, auQ, auU, auC⟩ auW r) (hr : r < 0) :
    Certified (sites 0) (sites 1) nmP nmH nmZ (nmW 0) (nmW 1) nmKp nmKd nmS nmTau := by
  obtain ⟨dim, T, -, hB⟩ := hB
  --> dim : ℕ → ℕ → ℕ;  T : ℕ → ℕ → ℕ → ℕ → ℕ → ℝ
  --> hB : ∀ (G : ℕ → ℕ → ℕ → ℕ → ℕ → ℝ), ….IsGram dim T G → (∑ k ∈ range ({ N := auN, nk := auNK, p := auP, q := auQ, u := auU, c := auC }.nk 0), ∑ k' ∈ range ({ N := auN, nk := auNK, p := auP, q := auQ, u := auU, c := auC }.nk 0), if { N := auN, nk := auNK, p := auP, q := auQ, u := auU, c := auC }.p 0 k = { N := auN, nk := auNK, p := auP, q := auQ, u := auU, c := auC }.p 0 k' then auW k k' * G 0 k k' 0 0 else 0) ≤ r
  replace hB := (hB _ (Keys.isGram dim T (keys_ok h))).trans_lt hr
  --> hB : (∑ k ∈ …, ∑ k' ∈ …, if … then auW k k' * ((keys.form 0 (keys.N - 0) (keys.p 0 k)) (keys.vec dim T 0 (keys.N - 0) (keys.key 0 k) 0)) (keys.vec dim T 0 (keys.N - 0) (keys.key 0 k') 0) else 0) < 0
  obtain ⟨-, -, hs, h0, ⟨hk, hn, hZ⟩, -⟩ := h
  --> hs : ∀ i < auN, ∀ q < 128, ∀ t < 4, auScale i q t = 0 ∨ auNQ i q t < 128 ∧ (auQN q + if i < nmH then 2 else 0) = auQN (auNQ i q t) + auOcc t ∧ (i ≠ 0 ∨ t = 3) ∧ (i + 1 ≠ auN ∨ t = 0 ∧ auQN (auNQ i q t) = 0)
  --> h0 : ∀ k < 11, auV 0 k = k ∧ (auQ 0 k = if k / 2 % 2 = 1 ∧ k < 8 ∨ k = 5 then 64 else 0) ∧ auA 0 k = 3 - auLast (auOp k) ∧ auP 0 k = if k < 2 then 4 else if k < 6 then 5 else 6
  --> hk : auNK 0 = 11;  hn : 0 < nmH;  hZ : 0 < nmZ
  simp only [all_enc, enc_simp] at hs
  --> hs : ∀ i < auN, ∀ q < 128, ∀ (t : L), auScale i q (enc t) = 0 ∨ auNQ i q (enc t) < 128 ∧ (auQN q + if i < nmH then 2 else 0) = auQN (auNQ i q (enc t)) + t.occ ∧ (i ≠ 0 ∨ t = ii) ∧ (i + 1 ≠ auN ∨ t = oo ∧ auQN (auNQ i q (enc t)) = 0)
  let X (q) := keys.state dim T 0 q 0 auN
  let M (q) := toTwo (nmP + 1) nmH (syn auN 1 (X q))
  have root (q : ℕ) (e : q = 0 ∨ q = 64) : auQN q = 0 ∧ auQD q = 1 := by rcases e with rfl | rfl <;> decide
  have sp (q : ℕ) (e : q < 128) : Spare (M q) := by
    refine toTwo_spare nmP.succ_pos hn ((keys.tot_state dim T (endsAt auN) 0 (fun i hi q hq t => ?_) (zero_add _) e
      fun _ => rfl).trans (zero_smul _ _))
    --> e : q✝ < 128;  i : ℕ;  hi : i < keys.N;  hq : q < 128;  t : L
    --> ⊢ keys.sc i q t = 0 ∨ keys.nq i q t < 128 ∧ 0 q = 0 (keys.nq i q t) + endsAt auN i t ∧ (i + 1 = keys.N → 0 (keys.nq i q t) = 0)
    refine (hs i hi q hq t).imp_right fun ⟨a, _, b, c⟩ => ⟨a, ?_, fun _ => rfl⟩
    --> x✝ : auNQ i q (enc t) < 128 ∧ (auQN q + if i < nmH then 2 else 0) = auQN (auNQ i q (enc t)) + t.occ ∧ (i ≠ 0 ∨ t = ii) ∧ (i + 1 ≠ auN ∨ t = oo ∧ auQN (auNQ i q (enc t)) = 0)
    --> a : auNQ i q (enc t) < 128
    --> left✝ : (auQN q + if i < nmH then 2 else 0) = auQN (auNQ i q (enc t)) + t.occ;  b : i ≠ 0 ∨ t = ii
    --> c : i + 1 ≠ auN ∨ t = oo ∧ auQN (auNQ i q (enc t)) = 0  ⊢ 0 q = 0 (keys.nq i q t) + endsAt auN i t
    unfold endsAt; split_ifs with k k
    --> k : i = 0  ⊢ 0 q = 0 (keys.nq i q t) + ↑t.neg.occ
    exacts [by simp [b.neg_resolve_left k], by simp [(c.neg_resolve_left k).1], by simp]
  have ne (q : ℕ) (e : q = 0 ∨ q = 64) : Neutral (M q) := fun x y => by
    --> q : ℕ;  e : q = 0 ∨ q = 64;  x y : Side (nmP + 1) nmH
    --> ⊢ M q x y ≠ 0 → x.1.pop = x.2.pop ∧ y.1.pop = y.2.pop
    refine toTwo_neutral ((keys.tot_state dim T (Q := 128) _ (auQN ·) (fun i hi q hq t => ?_) (zero_add _) (by omega)
      (by simp [root q e])).trans (by simp [root q e]))
    --> e : q✝ = 0 ∨ q✝ = 64;  i : ℕ;  hi : i < keys.N;  hq : q < 128;  t : L
    --> ⊢ keys.sc i q t = 0 ∨ keys.nq i q t < 128 ∧ ↑(auQN q) = ↑(auQN (keys.nq i q t)) + occAt nmH i t ∧ (i + 1 = keys.N → ↑(auQN (keys.nq i q t)) = 0)
    refine (hs i hi q hq t).imp_right fun ⟨a, b, _, c⟩ => ⟨a, ?_, fun k => Nat.cast_eq_zero.2 (c.neg_resolve_left k).2⟩
    --> x✝ : auNQ i q (enc t) < 128 ∧ (auQN q + if i < nmH then 2 else 0) = auQN (auNQ i q (enc t)) + t.occ ∧ (i ≠ 0 ∨ t = ii) ∧ (i + 1 ≠ auN ∨ t = oo ∧ auQN (auNQ i q (enc t)) = 0)
    --> a : auNQ i q (enc t) < 128;  b : (auQN q + if i < nmH then 2 else 0) = auQN (auNQ i q (enc t)) + t.occ
    --> left✝ : i ≠ 0 ∨ t = ii;  c : i + 1 ≠ auN ∨ t = oo ∧ auQN (auNQ i q (enc t)) = 0
    --> ⊢ ↑(auQN q) = ↑(auQN (keys.nq i q t)) + occAt nmH i t
    rw [occAt, ← add_sub_assoc, eq_sub_iff_add_eq]; /-> ⊢ ↑(auQN q) + ↑(if i < nmH then 2 else 0) = ↑(auQN (keys.nq i q t)) + ↑t.occ -/ exact_mod_cast b
  have hq (k : ℕ) (e : k < 11) : auQ 0 k = 0 ∨ auQ 0 k = 64 := by rw [(h0 k e).2.1]; /-> ⊢ (if k / 2 % 2 = 1 ∧ k < 8 ∨ k = 5 then 64 else 0) = 0 ∨ (if k / 2 % 2 = 1 ∧ k < 8 ∨ k = 5 then 64 else 0) = 64 -/ split_ifs <;> simp
  have hv (k : ℕ) (e : k < 11) : toTwo _ _ (syn auN 1 (keys.vec dim T 0 auN (keys.key 0 k) 0)) =
      oper (sites 0) (sites 1) (auOp k) (M (auQ 0 k)) := by
    have l : lastCh (auOp k) = ii ∨ lastCh (auOp k) = oo := ite_eq_or_eq ..
    rw [← toTwo_gates, ← auN, mpo_syn (by rcases l with l | l <;> simp [l])
      (eqv_gates _ _ (fun j => (hP.pos j).2.ne') fun j => (hH.pos j).2.ne')]
    --> ⊢ … = (toTwo (nmP + 1) nmH) ((pick (lastCh (auOp k)).neg) ((syn (auN + 1) 1) ((act (gates (sites 0) (sites 1) nmH (auOp k)) (lastCh (auOp k)) 0 1 auN) (X (auQ 0 k)))))
    simp only [Keys.vec, Keys.key, X, keys, (h0 k e).1, (h0 k e).2.2.1, root _ (hq k e), auLast_eq, enc_simp]
    rcases l with l | l <;> simp [l, syn]
  --> hv : ∀ k < 11, (toTwo (nmP + 1) nmH) ((syn auN 1) (keys.vec dim T 0 auN (keys.key 0 k) 0)) = oper (sites 0) (sites 1) (auOp k) (M (auQ 0 k))
  have hG (k : ℕ) (e : k < 11) (l : ℕ) (f : l < 11) :=
    dot_syn.symm.trans (dot_toTwo (w := auLegW (auPF (auP 0 k))) (X := syn auN 1 (keys.vec dim T 0 auN (keys.key 0 k) 0)) hZ
      fun x y e => have := hv l f ▸ (ne _ (hq l f)).oper _ _
        ⟨not_not.1 fun h => e (this x y h).1, not_not.1 fun h => e (this y x h).2⟩)
  --> hG : ∀ k < 11, ∀ l < 11, ((pdot (chainWt nmH nmZ (auLegW (auPF (auP 0 k)))) 0 1 0 0 (nmH + (nmP + 1))) (keys.vec dim T 0 auN (keys.key 0 k) 0)) (keys.vec dim T 0 auN (keys.key 0 l) 0) = ∑ x, ∑ y, autWt nmZ (auLegW (auPF (auP 0 k))) x y * ((toTwo (nmP + 1) nmH) ((syn auN 1) (keys.vec dim T 0 auN (keys.key 0 k) 0)) x y * (toTwo (nmP + 1) nmH) ((syn (nmH + (nmP + 1)) 1) (keys.vec dim T 0 auN (keys.key 0 l) 0)) x y)
  refine certified_of_neg (sp 0 (by simp)) (sp 64 (by simp)) (ne 0 (by simp)) (Eq.trans_lt ?_ hB)
  trans ∑ k ∈ range 11, ∑ l ∈ range 11, if auP 0 k = auP 0 l then auW k l * ∑ x, ∑ y,
    autWt nmZ (auLegW (auPF (auP 0 k))) x y * (oper (sites 0) (sites 1) (auOp k) (M (auQ 0 k)) x y *
      oper (sites 0) (sites 1) (auOp l) (M (auQ 0 l)) x y) else 0
  --> ⊢ homForm (sites 0) (sites 1) nmZ (nmW 0) (nmW 1) nmKp nmKd nmS nmTau (M 0) (M 64) = ∑ k ∈ range 11, ∑ l ∈ range 11, if auP 0 k = auP 0 l then auW k l * ∑ x, ∑ y, autWt nmZ (auLegW (auPF (auP 0 k))) x y * (oper (sites 0) (sites 1) (auOp k) (M (auQ 0 k)) x y * oper (sites 0) (sites 1) (auOp l) (M (auQ 0 l)) x y) else 0
  · clear_value M
    have : auLegW 0 = nmW 0 ∧ auLegW 1 = nmW 1 := ⟨rfl, rfl⟩
    simp [↓sum_range_succ, h0, auW, auMix, auOp, auPF, this, homForm, autNorm, gDot, autWt_plain hZ, -neg_mul, -mul_neg]
    simp only [mul_sum, ← sum_add_distrib]
    congr! 2; /-> x✝¹ : Side (nmP + 1) nmH;  a✝¹ : x✝¹ ∈ univ;  x✝ : Side (nmP + 1) nmH;  a✝ : x✝ ∈ univ  ⊢ (long) -/ ring
  · refine sum_congr (by simp [hk]) fun k e => sum_congr (by simp [hk]) fun l f => ?_
    --> k : ℕ;  e : k ∈ range ({ N := auN, nk := auNK, p := auP, q := auQ, u := auU, c := auC }.nk 0);  l : ℕ
    --> f : l ∈ range ({ N := auN, nk := auNK, p := auP, q := auQ, u := auU, c := auC }.nk 0)  ⊢ (long)
    simp only [hk, mem_range] at e f
    --> e : k < 11;  f : l < 11  ⊢ (long)
    rw [← hv k e, ← hv l f]
    erw [← hG k e l f]
    have : auPD (auP 0 k) = 1 ∧ auPN (auP 0 k) = 0 ∧ auPZ (auP 0 k) = 0 := by
      rw [(h0 k e).2.2.2]; /-> ⊢ auPD (if k < 2 then 4 else if k < 6 then 5 else 6) = 1 ∧ auPN (if k < 2 then 4 else if k < 6 then 5 else 6) = 0 ∧ auPZ (if k < 2 then 4 else if k < 6 then 5 else 6) = 0 -/ split_ifs <;> decide
    simp only [Keys.form, keys, this]; rfl

end

end SB.Mp

end

section -- En.Num


def En.Num.Facts : Prop :=
  (((0 : ℕ) < Numerics.«enMid») ∧ ((Numerics.«enMid» < Numerics.«auN») ∧ (∀ «s» : ℕ, «s» < (Numerics.«auN» + (2 : ℕ)) → (∀ «k» : ℕ, «k» < (Numerics.«enKeys» «s») → ((Numerics.«enBondDim» (Numerics.«enBond» «s») (Numerics.«auQ» (Numerics.«enBond» «s») «k»)) = … (the rest restates the numerics in Lean)

theorem En.Num.facts (h : _root_.Facts) : En.Num.Facts :=
  And.intro h.2.2.2.2.2.2.2.2.2.2.2.2.2.2.2.2.2.1 <| And.intro h.2.2.2.2.2.2.2.2.2.2.2.2.2.2.2.2.2.2.1 <| And.intro h.2.2.2.2.2.2.2.2.2.2.2.2.2.2.2.2.2.2.2.1 <| And.intro h.2.2.2.2.2.2.2.2.2.2.2.2.2.2.2.2.2.2.2.2.1 <| And.intro h.2.2.2.2.2.2.2.2.2.2.2.2.2.2.2.2.2.2.2.2.2.1 <| And.intro h.2.2.2.2.2.2.2.2.2.2.2.2.2.2.2.2.2.2.2.2.2.2.1 <| And.intro h.2.2.2.2.2.2.2.2.2.2.2.2.2.2.2.2.2.2.2.2.2.2.2.1 <| And.intro h.2.2.2.2.2.2.2.2.2.2.2.2.2.2.2.2.2.2.2.2.2.2.2.2.1 <| And.intro h.2.2.2.2.2.2.2.2.2.2.2.2.2.2.2.2.2.2.2.2.2.2.2.2.2.1 <| And.intro h.2.2.2.2.2.2.2.2.2.2.2.2.2.2.2.2.2.2.2.2.2.2.2.2.2.2.1 <| And.intro h.2.2.2.2.2.2.2.2.2.2.2.2.2.2.2.2.2.2.2.2.2.2.2.2.2.2.2.1 <| And.intro h.2.2.2.2.2.2.2.2.2.2.2.2.2.2.2.2.2.2.2.2.2.2.2.2.2.2.2.2.1 <| And.intro h.2.2.2.2.2.2.2.2.2.2.2.2.2.2.2.2.2.2.2.2.2.2.2.2.2.2.2.2.2.1 <| trivial

end

section -- En.Digits


/-! Signed numbers on the tape, and the digits of an integer times a power of two or a real coefficient. -/

namespace SB.En
open Numerics Finset
noncomputable section

theorem ok_iff {P : Prop} [Decidable P] : (if P then 1 else 0 : ℕ) = 1 ↔ P := by simp

theorem sum_sum_range {M} [AddCommMonoid M] (f : ℕ → M) (m n : ℕ) :
    ∑ i ∈ range m, ∑ j ∈ range n, f (i * n + j) = ∑ k ∈ range (m * n), f k := by
  induction m with
  --> ⊢ ∑ i ∈ range 0, ∑ j ∈ range n, f (i * n + j) = ∑ k ∈ range (0 * n), f k
  | zero => simp
  --> ih : ∑ i ∈ range m, ∑ j ∈ range n, f (i * n + j) = ∑ k ∈ range (m * n), f k
  --> ⊢ ∑ i ∈ range (m + 1), ∑ j ∈ range n, f (i * n + j) = ∑ k ∈ range ((m + 1) * n), f k
  | succ m ih => rw [sum_range_succ, ih, Nat.succ_mul, sum_range_add]

theorem sum_eq {M} [AddCommMonoid M] {n} {f g : ℕ → M} (h : ∀ i < n, f i = g i) :
    ∑ i ∈ range n, f i = ∑ i ∈ range n, g i := sum_congr rfl (by simpa)

theorem sum_near {n} {f g e : ℕ → ℝ} (h : ∀ i < n, |f i - g i| ≤ e i) :
    |∑ i ∈ range n, f i - ∑ i ∈ range n, g i| ≤ ∑ i ∈ range n, e i := by
  grw [← sum_sub_distrib, abs_sum_le_sum_abs]; exact sum_le_sum (by simpa)

theorem half_pos' (n) : 0 < enHalf n := by unfold enHalf; positivity

theorem half_add (m n) : enHalf (m + n) = enHalf m * enHalf n := by unfold enHalf; ring1

theorem half_le {m n} (k) (h : n ≤ m + k) : enHalf m ≤ 2 ^ k * enHalf n := by
  unfold enHalf
  --> ⊢ 1 / 2 ^ m ≤ 2 ^ k * (1 / 2 ^ n)
  grw [h]; /-> ⊢ 1 / 2 ^ m ≤ 2 ^ k * (1 / 2 ^ (m + k)) -/ exacts [le_of_eq (by field), one_le_two]

/-- The word `v` holds `z`, with bias `B`, unless it signals failure. -/
def Rep (B v : ℕ) (z : ℤ) : Prop := v < 2 ^ 64 → (v : ℤ) = B + z

variable {B v s n w : ℕ} {z : ℤ}

theorem sub_ok (h : enSub s n < 2 ^ 64) : s < 2 ^ 64 ∧ enSub s n + n = s := by
  unfold enSub at *; /-> h : (if n ≤ s ∧ s ≤ 18446744073709551615 then s - n else 18446744073709551615 + 1) < 2 ^ 64  ⊢ s < 2 ^ 64 ∧ (if n ≤ s ∧ s ≤ 18446744073709551615 then s - n else 18446744073709551615 + 1) + n = s -/ split_ifs at * <;> omega

theorem Rep.bad : Rep B (2 ^ 64) z := fun h => h.false.elim

theorem Rep.sum {f : ℕ → ℕ} {z : ℕ → ℤ} (h : ∀ i < n, Rep B (f i) (z i)) :
    Rep (n * B) (∑ i ∈ range n, f i) (∑ i ∈ range n, z i) := fun e => by
  --> ⊢ ↑(∑ i ∈ range n, f i) = ↑(n * B) + ∑ i ∈ range n, z i
  push_cast
  --> ⊢ ∑ x ∈ range n, ↑(f x) = ↑n * ↑B + ∑ i ∈ range n, z i
  rw [sum_eq fun i hi => h i hi ((single_le_sum (fun _ _ => Nat.zero_le _) (mem_range.2 hi)).trans_lt e)]
  --> ⊢ ∑ i ∈ range n, (↑B + z i) = ↑n * ↑B + ∑ i ∈ range n, z i
  simp [sum_add_distrib]

def total (B n : ℕ) (f : ℕ → ℕ) : ℕ := enSub (2 ^ 60 + ∑ i ∈ range n, f i) (n * B)

theorem Rep.total {f} {z : ℕ → ℤ} (h : ∀ i < n, Rep B (f i) (z i)) :
    Rep (2 ^ 60) (total B n f) (∑ i ∈ range n, z i) := fun e => by
  --> ⊢ ↑(En.total B n f) = ↑(2 ^ 60) + ∑ i ∈ range n, z i
  have := sub_ok e
  --> this : 2 ^ 60 + ∑ i ∈ range n, f i < 2 ^ 64 ∧ enSub (2 ^ 60 + ∑ i ∈ range n, f i) (n * B) + n * B = 2 ^ 60 + ∑ i ∈ range n, f i
  have := Rep.sum h (by omega)
  --> this : ↑(∑ i ∈ range n, f i) = ↑(n * B) + ∑ i ∈ range n, z i
  rw [En.total]; /-> ⊢ ↑(enSub (2 ^ 60 + ∑ i ∈ range n, f i) (n * B)) = ↑(2 ^ 60) + ∑ i ∈ range n, z i -/ omega

/-- Digit `j` of a number whose `j`-th rounding is `S j`. -/
def diff (S : ℕ → ℤ) (j : ℕ) : ℤ := S j - (if j = 0 then 0 else 2 ^ 30) * S (j - 1)

theorem sum_diff (S n) : ∑ j ∈ range (n + 1), diff S j * enHalf (30 * j) = S n * enHalf (30 * n) := by
  induction n with
  --> ⊢ ∑ j ∈ range (0 + 1), ↑(diff S j) * enHalf (30 * j) = ↑(S 0) * enHalf (30 * 0)
  | zero => simp [diff]
  --> ih : ∑ j ∈ range (n + 1), ↑(diff S j) * enHalf (30 * j) = ↑(S n) * enHalf (30 * n)
  --> ⊢ ∑ j ∈ range (n + 1 + 1), ↑(diff S j) * enHalf (30 * j) = ↑(S (n + 1)) * enHalf (30 * (n + 1))
  | succ n ih => rw [sum_range_succ, ih]; simp [diff, enHalf]; /-> ⊢ ↑(S n) * (2 ^ (30 * n))⁻¹ + (↑(S (n + 1)) - 1073741824 * ↑(S n)) * (2 ^ (30 * (n + 1)))⁻¹ = ↑(S (n + 1)) * (2 ^ (30 * (n + 1)))⁻¹ -/ ring1

theorem diff_sum (S : ℕ → ℕ → ℤ) (j) : diff (∑ i ∈ range n, S i ·) j = ∑ i ∈ range n, diff (S i) j := by
  simp only [diff, mul_sum, sum_sub_distrib]

def rnd (z : ℤ) (s : ℕ) : ℤ := round (z * 2 ^ (290 - s : ℤ) : ℝ)

theorem rnd_up (h : s + n = 290) : rnd z s = z * 2 ^ n := by
  rw [rnd, show (290 - s : ℤ) = n by omega]; /-> ⊢ round (↑z * 2 ^ ↑n) = z * 2 ^ n -/ exact_mod_cast round_intCast (α := ℝ) (z * 2 ^ n)

theorem rnd_down (hz : z ∈ Ico (-2 ^ 61) (2 ^ 61)) (h : 290 ≤ s) : rnd z s = (z + enUnit s / 2) / enUnit s := by
  have e {k : ℤ} (n : ℕ) (h : 2 * k * 2 ^ n ≤ 2 * z + 2 ^ n ∧ 2 * z < (2 * k + 1) * 2 ^ n) :
      round (z * 2 ^ (-n : ℤ) : ℝ) = k := by
    rify at h
    --> h : 2 * ↑k * 2 ^ n ≤ 2 * ↑z + 2 ^ n ∧ 2 * ↑z < (2 * ↑k + 1) * 2 ^ n
    rw [round_eq, Int.floor_eq_iff, zpow_neg, zpow_natCast]
    --> ⊢ ↑k ≤ ↑z * (2 ^ n)⁻¹ + 1 / 2 ∧ ↑z * (2 ^ n)⁻¹ + 1 / 2 < ↑k + 1
    field_simp
    --> ⊢ ↑k * 2 ^ n * 2 ≤ ↑z * 2 + 2 ^ n ∧ ↑z * 2 + 2 ^ n < 2 ^ n * 2 * (↑k + 1)
    constructor <;> linarith
  rw [rnd, show (290 - s : ℤ) = -enDist s 290 by rw [enDist]; omega, enUnit]
  --> ⊢ round (↑z * 2 ^ (-↑(enDist s 290))) = (z + ↑(2 ^ min (enDist s 290) 62) / 2) / ↑(2 ^ min (enDist s 290) 62)
  generalize enDist s 290 = n
  --> n : ℕ  ⊢ round (↑z * 2 ^ (-↑n)) = (z + ↑(2 ^ min n 62) / 2) / ↑(2 ^ min n 62)
  apply e
  --> ⊢ 2 * ((z + ↑(2 ^ min n 62) / 2) / ↑(2 ^ min n 62)) * 2 ^ n ≤ 2 * z + 2 ^ n ∧ 2 * z < (2 * ((z + ↑(2 ^ min n 62) / 2) / ↑(2 ^ min n 62)) + 1) * 2 ^ n
  rw [Nat.cast_pow, Nat.cast_ofNat]
  --> ⊢ 2 * ((z + 2 ^ min n 62 / 2) / 2 ^ min n 62) * 2 ^ n ≤ 2 * z + 2 ^ n ∧ 2 * z < (2 * ((z + 2 ^ min n 62 / 2) / 2 ^ min n 62) + 1) * 2 ^ n
  rcases le_total n 62 with e | e <;> simp only [e, min_eq_left, min_eq_right]
  --> e : n ≤ 62
  --> ⊢ 2 * ((z + 2 ^ n / 2) / 2 ^ n) * 2 ^ n ≤ 2 * z + 2 ^ n ∧ 2 * z < (2 * ((z + 2 ^ n / 2) / 2 ^ n) + 1) * 2 ^ n
  · have p : (0 : ℤ) < 2 ^ n := by positivity
    generalize (2 : ℤ) ^ n = u at p
    --> u : ℤ;  p : 0 < u  ⊢ 2 * ((z + u / 2) / u) * u ≤ 2 * z + u ∧ 2 * z < (2 * ((z + u / 2) / u) + 1) * u
    have := Int.ediv_mul_le (z + u / 2) p.ne'
    --> this : (z + u / 2) / u * u ≤ z + u / 2
    have := Int.lt_ediv_add_one_mul_self (z + u / 2) p
    --> this : z + u / 2 < ((z + u / 2) / u + 1) * u
    have : 2 * (u / 2) ≤ u ∧ u < 2 * (u / 2) + 2 := by omega
    constructor <;> linarith
  --> e : 62 ≤ n
  --> ⊢ 2 * ((z + 2 ^ 62 / 2) / 2 ^ 62) * 2 ^ n ≤ 2 * z + 2 ^ n ∧ 2 * z < (2 * ((z + 2 ^ 62 / 2) / 2 ^ 62) + 1) * 2 ^ n
  · have : (2 : ℤ) ^ 62 ≤ 2 ^ n := pow_le_pow_right₀ one_le_two e
    rw [mem_Ico] at hz
    --> hz : -2 ^ 61 ≤ z ∧ z < 2 ^ 61
    rw [show (z + 2 ^ 62 / 2) / 2 ^ 62 = 0 by omega]; /-> ⊢ 2 * 0 * 2 ^ n ≤ 2 * z + 2 ^ n ∧ 2 * z < (2 * 0 + 1) * 2 ^ n -/ omega

theorem unit_pos (s) : 0 < enUnit s := Nat.two_pow_pos _

theorem unit_dvd (s) : enUnit s ∣ 2 ^ 62 := pow_dvd_pow _ (min_le_right ..)

def shift (v s : ℕ) : ℕ := let u := enUnit s
  if s < 290 then enSub (v + 2 ^ 60 / u) (2 ^ 62) * u else enSub ((v + u / 2) / u + 2 ^ 60) (2 ^ 62 / u)

theorem Rep.shift (hv : v = z + (2 ^ 62 : ℕ)) (hz : z ∈ Ico (-2 ^ 61) (2 ^ 61)) (h : 230 ≤ s) :
    Rep (2 ^ 60) (shift v s) (rnd z s) := by
  rw [En.shift]
  --> ⊢ Rep (2 ^ 60) (if s < 290 then enSub (v + 2 ^ 60 / enUnit s) (2 ^ 62) * enUnit s else enSub ((v + enUnit s / 2) / enUnit s + 2 ^ 60) (2 ^ 62 / enUnit s)) (rnd z s)
  split <;> intro e
  --> h✝ : s < 290;  e : enSub (v + 2 ^ 60 / enUnit s) (2 ^ 62) * enUnit s < 2 ^ 64
  --> ⊢ ↑(enSub (v + 2 ^ 60 / enUnit s) (2 ^ 62) * enUnit s) = ↑(2 ^ 60) + rnd z s
  · have u : enUnit s = 2 ^ (290 - s) := by rw [enUnit, enDist]; congr 1; /-> ⊢ min (s - 290 + (290 - s)) 62 = 290 - s -/ omega
    have := congr($((sub_ok ((Nat.le_mul_of_pos_right _ (unit_pos s)).trans_lt e)).2) * enUnit s)
    --> this : (enSub (v + 2 ^ 60 / enUnit s) (2 ^ 62) + 2 ^ 62) * enUnit s = (v + 2 ^ 60 / enUnit s) * enUnit s
    rw [add_mul v, Nat.div_mul_cancel (u ▸ pow_dvd_pow _ (by omega))] at this
    --> this : (enSub (v + 2 ^ 60 / enUnit s) (2 ^ 62) + 2 ^ 62) * enUnit s = v * enUnit s + 2 ^ 60
    generalize enSub _ _ = x at this
    --> x : ℕ;  this : (x + 2 ^ 62) * enUnit s = v * enUnit s + 2 ^ 60
    --> ⊢ ↑(x * enUnit s) = ↑(2 ^ 60) + rnd z s
    zify [hv, u, rnd_up (s := s) (n := 290 - s) (by omega)] at this ⊢
    --> this : (↑x + 2 ^ 62) * 2 ^ (290 - s) = (z + 2 ^ 62) * 2 ^ (290 - s) + 2 ^ 60
    --> ⊢ ↑x * 2 ^ (290 - s) = 2 ^ 60 + z * 2 ^ (290 - s)
    linear_combination this
  --> h✝ : ¬s < 290;  e : enSub ((v + enUnit s / 2) / enUnit s + 2 ^ 60) (2 ^ 62 / enUnit s) < 2 ^ 64
  --> ⊢ ↑(enSub ((v + enUnit s / 2) / enUnit s + 2 ^ 60) (2 ^ 62 / enUnit s)) = ↑(2 ^ 60) + rnd z s
  · have := (sub_ok e).2
    --> this : enSub ((v + enUnit s / 2) / enUnit s + 2 ^ 60) (2 ^ 62 / enUnit s) + 2 ^ 62 / enUnit s = (v + enUnit s / 2) / enUnit s + 2 ^ 60
    have d := Int.add_ediv_of_dvd_right (a := z + enUnit s / 2) (Int.ofNat_dvd.2 (unit_dvd s))
    --> d : (z + ↑(enUnit s) / 2 + ↑(2 ^ 62)) / ↑(enUnit s) = (z + ↑(enUnit s) / 2) / ↑(enUnit s) + ↑(2 ^ 62) / ↑(enUnit s)
    rw [add_right_comm, ← hv, ← rnd_down hz (by omega)] at d
    --> d : (↑v + ↑(enUnit s) / 2) / ↑(enUnit s) = rnd z s + ↑(2 ^ 62) / ↑(enUnit s)
    generalize enSub _ _ = x at this
    --> x : ℕ;  this : x + 2 ^ 62 / enUnit s = (v + enUnit s / 2) / enUnit s + 2 ^ 60
    --> ⊢ ↑x = ↑(2 ^ 60) + rnd z s
    zify at this d ⊢
    --> this : ↑x + 2 ^ 62 / ↑(enUnit s) = (↑v + ↑(enUnit s) / 2) / ↑(enUnit s) + 2 ^ 60
    --> d : (↑v + ↑(enUnit s) / 2) / ↑(enUnit s) = rnd z s + 2 ^ 62 / ↑(enUnit s)  ⊢ ↑x = 2 ^ 60 + rnd z s
    linear_combination this + d

theorem low_eq (hv : v = z + (2 ^ 62 : ℕ)) (hz : z ∈ Ico (-2 ^ 61) (2 ^ 61)) (h : 260 ≤ s) :
    ∃ y : ℤ, enLow v s = y + (2 ^ 62 : ℕ) ∧ y ∈ Ico (-2 ^ 61) (2 ^ 61) ∧
      rnd y s = rnd z s - 2 ^ 30 * rnd z (s + 30) := by
  have r := rnd_down (s := s + 30) hz (by omega)
  --> r : rnd z (s + 30) = (z + ↑(enUnit (s + 30)) / 2) / ↑(enUnit (s + 30))
  have ⟨k, d⟩ := unit_dvd (s + 30)
  --> k : ℕ;  d : 2 ^ 62 = enUnit (s + 30) * k
  have := Nat.le_of_dvd (by simp) (unit_dvd (s + 30))
  --> this : enUnit (s + 30) ≤ 2 ^ 62
  have := Nat.mod_lt (v + enUnit (s + 30) / 2) (unit_pos (s + 30))
  --> this : (v + enUnit (s + 30) / 2) % enUnit (s + 30) < enUnit (s + 30)
  have : ((v + enUnit (s + 30) / 2) % enUnit (s + 30) : ℕ) =
      z + enUnit (s + 30) / 2 - enUnit (s + 30) * rnd z (s + 30) := by
    rw [r, ← Int.emod_def, Int.natCast_mod, Nat.cast_add, hv, d, add_right_comm]; /-> ⊢ (z + ↑(enUnit (s + 30) / 2) + ↑(enUnit (s + 30) * k)) % ↑(enUnit (s + 30)) = (z + ↑(enUnit (s + 30)) / 2) % ↑(enUnit (s + 30)) -/ simp
  refine ⟨z - enUnit (s + 30) * rnd z (s + 30), by rw [enLow]; omega, by rw [mem_Ico]; omega, ?_⟩
  --> ⊢ rnd (z - ↑(enUnit (s + 30)) * rnd z (s + 30)) s = rnd z s - 2 ^ 30 * rnd z (s + 30)
  by_cases e : s < 322
  --> e : s < 322
  · obtain ⟨n, rfl⟩ := exists_add_of_le h
    --> n : ℕ;  h : 260 ≤ 260 + n
    --> r : rnd z (260 + n + 30) = (z + ↑(enUnit (260 + n + 30)) / 2) / ↑(enUnit (260 + n + 30))
    --> d : 2 ^ 62 = enUnit (260 + n + 30) * k;  this✝¹ : enUnit (260 + n + 30) ≤ 2 ^ 62
    --> this✝ : (v + enUnit (260 + n + 30) / 2) % enUnit (260 + n + 30) < enUnit (260 + n + 30)
    --> this : ↑((v + enUnit (260 + n + 30) / 2) % enUnit (260 + n + 30)) = z + ↑(enUnit (260 + n + 30)) / 2 - ↑(enUnit (260 + n + 30)) * rnd z (260 + n + 30)
    --> e : 260 + n < 322
    --> ⊢ rnd (z - ↑(enUnit (260 + n + 30)) * rnd z (260 + n + 30)) (260 + n) = rnd z (260 + n) - 2 ^ 30 * rnd z (260 + n + 30)
    generalize rnd z (_ + 30) = y
    --> y : ℤ  ⊢ rnd (z - ↑(enUnit (260 + n + 30)) * y) (260 + n) = rnd z (260 + n) - 2 ^ 30 * y
    rw [rnd, rnd, ← round_sub_intCast, enUnit, enDist, show min _ 62 = n by omega]
    --> ⊢ round (↑(z - ↑(2 ^ n) * y) * 2 ^ (290 - ↑(260 + n))) = round (↑z * 2 ^ (290 - ↑(260 + n)) - ↑(2 ^ 30 * y))
    congr 1
    --> ⊢ ↑(z - ↑(2 ^ n) * y) * 2 ^ (290 - ↑(260 + n)) = ↑z * 2 ^ (290 - ↑(260 + n)) - ↑(2 ^ 30 * y)
    push_cast [← sub_sub, zpow_sub₀ (two_ne_zero' ℝ), zpow_natCast]; /-> ⊢ (↑z - 2 ^ n * ↑y) * (2 ^ 30 / 2 ^ n) = ↑z * (2 ^ 30 / 2 ^ n) - 1073741824 * ↑y -/ field
  --> e : ¬s < 322
  · rw [enUnit, enDist, min_eq_right (by omega)] at r
    --> r : rnd z (s + 30) = (z + ↑(2 ^ 62) / 2) / ↑(2 ^ 62)
    rw [mem_Ico] at hz
    --> hz : -2 ^ 61 ≤ z ∧ z < 2 ^ 61
    simp [show rnd z (s + 30) = 0 by omega]

def window (v s lead l : ℕ) : ℕ :=
  if 2 ^ 61 ≤ v ∧ v < 3 * 2 ^ 61 then shift (if lead ≤ l then v else enLow v s) s else 2 ^ 64

theorem Rep.window {P : Prop} [Decidable P] {l} (h : Rep (2 ^ 62) v z) (p : P → z = 0) (hs : n ≤ l → 230 ≤ s) :
    Rep (2 ^ 60) (if P ∨ l < n ∧ s ≤ 260 then 2 ^ 60 else window v s n l)
      (rnd z s - if l < n then 2 ^ 30 * rnd z (s + 30) else 0) := by
  split
  --> h✝ : P ∨ l < n ∧ s ≤ 260
  --> ⊢ Rep (2 ^ 60) (2 ^ 60) (rnd z s - if l < n then 2 ^ 30 * rnd z (s + 30) else 0)
  · obtain e | ⟨e, u⟩ := ‹_ ∨ _›
    --> e : P
    · simp [Rep, p e, rnd]
    --> e : l < n;  u : s ≤ 260
    · rw [if_pos e, rnd_up (n := 260 - s + 30) (by omega), rnd_up (n := 260 - s) (by omega)]
      --> ⊢ Rep (2 ^ 60) (2 ^ 60) (z * 2 ^ (260 - s + 30) - 2 ^ 30 * (z * 2 ^ (260 - s)))
      intro; /-> a✝ : 2 ^ 60 < 2 ^ 64  ⊢ ↑(2 ^ 60) = ↑(2 ^ 60) + (z * 2 ^ (260 - s + 30) - 2 ^ 30 * (z * 2 ^ (260 - s))) -/ ring1
  --> h✝ : ¬(P ∨ l < n ∧ s ≤ 260)
  --> ⊢ Rep (2 ^ 60) (En.window v s n l) (rnd z s - if l < n then 2 ^ 30 * rnd z (s + 30) else 0)
  rw [En.window]; split
  swap; /-> h✝ : ¬(2 ^ 61 ≤ v ∧ v < 3 * 2 ^ 61)  ⊢ Rep (2 ^ 60) (2 ^ 64) (rnd z s - if l < n then 2 ^ 30 * rnd z (s + 30) else 0) -/ exact .bad
  --> h✝ : 2 ^ 61 ≤ v ∧ v < 3 * 2 ^ 61  ⊢ Rep (2 ^ 60) (En.shift (if n ≤ l then v else enLow v s) s) …
  replace h := (h (by omega)).trans (add_comm ..)
  --> h : ↑v = z + ↑(2 ^ 62)
  have hz : z ∈ Ico (-2 ^ 61) (2 ^ 61) := by rw [mem_Ico]; /-> ⊢ -2 ^ 61 ≤ z ∧ z < 2 ^ 61 -/ omega
  split
  --> h✝ : n ≤ l  ⊢ Rep (2 ^ 60) (En.shift v s) (rnd z s - if l < n then 2 ^ 30 * rnd z (s + 30) else 0)
  · rw [if_neg (by omega), sub_zero]; /-> ⊢ Rep (2 ^ 60) (En.shift v s) (rnd z s) -/ exact .shift h hz (hs ‹_›)
  --> h✝ : ¬n ≤ l
  --> ⊢ Rep (2 ^ 60) (En.shift (enLow v s) s) (rnd z s - if l < n then 2 ^ 30 * rnd z (s + 30) else 0)
  · have := (not_or.1 ‹_›).2
    --> this : ¬(l < n ∧ s ≤ 260)
    obtain ⟨y, a, b, c⟩ := low_eq (s := s) h hz (by omega)
    --> y : ℤ;  a : ↑(enLow v s) = y + ↑(2 ^ 62);  b : y ∈ Ico (-2 ^ 61) (2 ^ 61)
    --> c : rnd y s = rnd z s - 2 ^ 30 * rnd z (s + 30)
    rw [if_pos (by omega), ← c]; /-> ⊢ Rep (2 ^ 60) (En.shift (enLow v s) s) (rnd y s) -/ exact .shift a b (by omega)

/-- Digit `s` of the coefficient at `w`. -/
def win (w s : ℕ) : ℤ := (enWin (w + s + 2) % 2 ^ 32 : ℕ) - 2 ^ 31

/-- The coefficient times `2 ^ (30 * s)`, rounded. -/
def whole (w : ℕ) : ℕ → ℤ
  | 0 => 0
  | s + 1 => win w (s + 1) + 2 ^ 30 * whole w s

def limbs (f : ℕ → ℤ) (z : ℤ) (s : ℕ) : ℤ :=
  (z + 2 ^ 29) / 2 ^ 30 * f s + ((z + 2 ^ 29) % 2 ^ 30 - 2 ^ 29) * f (s - 1) + 2 ^ 29

/-- The coefficient times `z * 2 ^ (30 * (s - 2))`, rounded. -/
def times (w : ℕ) (z : ℤ) (s : ℕ) : ℤ := limbs (whole w) z s / 2 ^ 30

theorem whole_eq (w s) : enWhole w s = whole w s := by
  induction s <;> rw [enWhole] <;> simp [*, win, whole]
  --> a✝ : enWhole w n✝ = ↑(whole w n✝)
  --> ⊢ ↑(enWin (w + (n✝ + 1 + 2)) % 4294967296) = ↑(↑(enWin (w + (n✝ + 1) + 2)) % 4294967296)
  norm_cast

def limbsCode (y k : ℕ) : ℕ :=
  let u := enWin k % 2 ^ 32
  let v := enWin (k - 1) % 2 ^ 32
  y / 2 ^ 30 % 2 ^ 30 * u + y % 2 ^ 30 * v + (2 ^ 63 + 3 * 2 ^ 59 + 2 ^ 29 -
    2 ^ 31 * (y / 2 ^ 30 % 2 ^ 30) - 2 ^ 31 * (y % 2 ^ 30) - 2 ^ 28 * u - 2 ^ 29 * v)

def timesCode (B y k j : ℕ) : ℕ := enSub (limbsCode y k / 2 ^ 30 +
  if j = 0 then limbsCode y (k - 1) else limbsCode y (k - 1) % 2 ^ 30 + 2 ^ 63) (2 ^ 63 + 2 ^ 33 + 2 ^ 29 - B)

variable {x : ℝ} (h : enWindowsOk w n x = 1)
include h

theorem Rep.times (hv : v = z + 2 ^ 58 + 2 ^ 29) (hz : z < 2 ^ 58) (hB : B ≤ 2 ^ 60) (j l) :
    Rep B (timesCode B v (w + (j + 2 - l) + 2) j) (diff (fun j => times w z (j + 2 - l)) j) := by
  replace h := (ok_iff.1 h).1
  --> h : ∀ s < 3, enWin (w + s) = 2147483648
  have k (s) : enWin (w + s + 2 - 1) = enWin (w + (s - 1) + 2) ∧
      enWin (w + s + 2 - 1 - 1) = enWin (w + (s - 1) + 2 - 1) := by
    have := h 0
    --> this : 0 < 3 → enWin (w + 0) = 2147483648
    cases s <;> simp_all [← add_assoc]
  have a (s) : limbsCode v (w + s + 2) = limbs (win w) z s + 2 ^ 63 := by
    simp only [limbsCode, limbs, win, k]
    rw [Nat.cast_add, Nat.sub_sub, Nat.sub_sub, Nat.sub_sub, Nat.cast_sub (by omega),
      show (z + 2 ^ 29) / 2 ^ 30 = v / 2 ^ 30 % 2 ^ 30 - 2 ^ 28 by omega,
      show (z + 2 ^ 29) % 2 ^ 30 = v % 2 ^ 30 by omega]
    push_cast; ring1
  have b (s) : limbs (whole w) z s = limbs (win w) z s + 2 ^ 30 * (limbs (whole w) z (s - 1) - 2 ^ 29) := by
    have e (s) : whole w s = win w s + 2 ^ 30 * whole w (s - 1) := by cases s <;> simp [whole, win, h]
    unfold limbs
    --> ⊢ (z + 2 ^ 29) / 2 ^ 30 * whole w s + ((z + 2 ^ 29) % 2 ^ 30 - 2 ^ 29) * whole w (s - 1) + 2 ^ 29 = (z + 2 ^ 29) / 2 ^ 30 * win w s + ((z + 2 ^ 29) % 2 ^ 30 - 2 ^ 29) * win w (s - 1) + 2 ^ 29 + 2 ^ 30 * ((z + 2 ^ 29) / 2 ^ 30 * whole w (s - 1) + ((z + 2 ^ 29) % 2 ^ 30 - 2 ^ 29) * whole w (s - 1 - 1) + 2 ^ 29 - 2 ^ 29)
    linear_combination (z + 2 ^ 29) / 2 ^ 30 * e s + ((z + 2 ^ 29) % 2 ^ 30 - 2 ^ 29) * e (s - 1)
  have c (s) : limbsCode v (w + s + 2 - 1) = limbsCode v (w + (s - 1) + 2) := by simp only [limbsCode, k]
  have d : j ≠ 0 → j - 1 + 2 - l = j + 2 - l - 1 := by omega
  simp only [timesCode, c, diff, En.times]
  --> ⊢ Rep B (enSub (limbsCode v (w + (j + 2 - l) + 2) / 2 ^ 30 + if j = 0 then limbsCode v (w + (j + 2 - l - 1) + 2) else limbsCode v (w + (j + 2 - l - 1) + 2) % 2 ^ 30 + 2 ^ 63) (2 ^ 63 + 2 ^ 33 + 2 ^ 29 - B)) (limbs (whole w) z (j + 2 - l) / 2 ^ 30 - (if j = 0 then 0 else 2 ^ 30) * (limbs (whole w) z (j - 1 + 2 - l) / 2 ^ 30))
  generalize hs : j + 2 - l = s at d
  --> s : ℕ;  hs : j + 2 - l = s;  d : j ≠ 0 → j - 1 + 2 - l = s - 1
  --> ⊢ Rep B (enSub (limbsCode v (w + s + 2) / 2 ^ 30 + if j = 0 then limbsCode v (w + (s - 1) + 2) else limbsCode v (w + (s - 1) + 2) % 2 ^ 30 + 2 ^ 63) (2 ^ 63 + 2 ^ 33 + 2 ^ 29 - B)) (limbs (whole w) z s / 2 ^ 30 - …)
  have o : j = 0 → limbs (whole w) z (s - 1 - 1) = 2 ^ 29 := fun _ => by
    --> x✝ : j = 0  ⊢ limbs (whole w) z (s - 1 - 1) = 2 ^ 29
    simp [show s - 1 - 1 = 0 by omega, limbs, whole]
  intro e
  --> e : enSub (limbsCode v (w + s + 2) / 2 ^ 30 + if j = 0 then limbsCode v (w + (s - 1) + 2) else limbsCode v (w + (s - 1) + 2) % 2 ^ 30 + 2 ^ 63) (2 ^ 63 + 2 ^ 33 + 2 ^ 29 - B) < 2 ^ 64
  --> ⊢ ↑(enSub (limbsCode v (w + s + 2) / 2 ^ 30 + if j = 0 then limbsCode v (w + (s - 1) + 2) else limbsCode v (w + (s - 1) + 2) % 2 ^ 30 + 2 ^ 63) (2 ^ 63 + 2 ^ 33 + 2 ^ 29 - B)) = ↑B + (limbs (whole w) z s / 2 ^ 30 - (if j = 0 then 0 else 2 ^ 30) * (limbs (whole w) z (j - 1 + 2 - l) / 2 ^ 30))
  replace e := (sub_ok e).2
  --> e : … + (2 ^ 63 + 2 ^ 33 + 2 ^ 29 - B) = limbsCode v (w + s + 2) / 2 ^ 30 + if j = 0 then limbsCode v (w + (s - 1) + 2) else limbsCode v (w + (s - 1) + 2) % 2 ^ 30 + 2 ^ 63
  have := a s; have := a (s - 1); have := b s; have := b (s - 1)
  --> this✝² : ↑(limbsCode v (w + s + 2)) = limbs (win w) z s + 2 ^ 63
  --> this✝¹ : ↑(limbsCode v (w + (s - 1) + 2)) = limbs (win w) z (s - 1) + 2 ^ 63
  --> this✝ : limbs (whole w) z s = limbs (win w) z s + 2 ^ 30 * (limbs (whole w) z (s - 1) - 2 ^ 29)
  --> this : limbs (whole w) z (s - 1) = limbs (win w) z (s - 1) + 2 ^ 30 * (limbs (whole w) z (s - 1 - 1) - 2 ^ 29)
  split_ifs at e ⊢ with j
  --> hs : j✝ + 2 - l = s;  d : j✝ ≠ 0 → j✝ - 1 + 2 - l = s - 1
  --> o : j✝ = 0 → limbs (whole w) z (s - 1 - 1) = 2 ^ 29;  j : j✝ = 0
  --> e : enSub (limbsCode v (w + s + 2) / 2 ^ 30 + limbsCode v (w + (s - 1) + 2)) (2 ^ 63 + 2 ^ 33 + 2 ^ 29 - B) + (2 ^ 63 + 2 ^ 33 + 2 ^ 29 - B) = limbsCode v (w + s + 2) / 2 ^ 30 + limbsCode v (w + (s - 1) + 2)
  --> ⊢ ↑(enSub (limbsCode v (w + s + 2) / 2 ^ 30 + limbsCode v (w + (s - 1) + 2)) (2 ^ 63 + 2 ^ 33 + 2 ^ 29 - B)) = ↑B + (limbs (whole w) z s / 2 ^ 30 - 0 * (limbs (whole w) z (j✝ - 1 + 2 - l) / 2 ^ 30))
  · omega
  --> hs : j✝ + 2 - l = s;  d : j✝ ≠ 0 → j✝ - 1 + 2 - l = s - 1
  --> o : j✝ = 0 → limbs (whole w) z (s - 1 - 1) = 2 ^ 29;  j : ¬j✝ = 0
  --> e : enSub (limbsCode v (w + s + 2) / 2 ^ 30 + (… + 2 ^ 63)) (2 ^ 63 + 2 ^ 33 + 2 ^ 29 - B) + (2 ^ 63 + 2 ^ 33 + 2 ^ 29 - B) = limbsCode v (w + s + 2) / 2 ^ 30 + (… + 2 ^ 63)
  --> ⊢ ↑(enSub (limbsCode v (w + s + 2) / 2 ^ 30 + (… + 2 ^ 63)) (2 ^ 63 + 2 ^ 33 + 2 ^ 29 - B)) = ↑B + (limbs (whole w) z s / 2 ^ 30 - 2 ^ 30 * (limbs (whole w) z (j✝ - 1 + 2 - l) / 2 ^ 30))
  · rw [d j]; /-> ⊢ … = ↑B + (limbs (whole w) z s / 2 ^ 30 - 2 ^ 30 * (limbs (whole w) z (s - 1) / 2 ^ 30)) -/ omega

theorem whole_near (e : s < n + 2) (k) : |whole w (s - k) - x * 2 ^ (30 * s) * enHalf (30 * k)| ≤ 2 := by
  have h := (ok_iff.1 h).2 (s - k) (by omega)
  --> h : |enWhole w (s - k) - x * 1073741824 ^ (s - k)| ≤ 2
  norm_num [whole_eq, enHalf, pow_mul] at h ⊢
  --> h : |↑(whole w (s - k)) - x * 1073741824 ^ (s - k)| ≤ 2
  --> ⊢ |↑(whole w (s - k)) - x * 1073741824 ^ s * (1073741824 ^ k)⁻¹| ≤ 2
  rcases le_total k s with e | e
  --> e : k ≤ s
  · rwa [pow_sub₀ _ (by simp) e, ← mul_assoc] at h
  --> e : s ≤ k
  · refine le_trans ?_ h
    --> ⊢ … ≤ |↑(whole w (s - k)) - x * 1073741824 ^ (s - k)|
    simp [e, whole, mul_inv_le_iff₀]
    --> ⊢ |x| * 1073741824 ^ s ≤ |x| * 1073741824 ^ k
    gcongr; /-> ⊢ 1 ≤ 1073741824 -/ simp

theorem times_near {j} (e : j < n) (hz : |z| ≤ 2 ^ 58 + 2 ^ 15) (l) :
    |times w z (j + 2 - l) * enHalf (30 * j) - x * (z * enHalf (30 * l))| ≤ 2 * enHalf (30 * j) := by
  have hi : |(((z + 2 ^ 29) / 2 ^ 30 : ℤ) : ℝ)| ≤ 2 ^ 28 := by norm_cast; /-> ⊢ |(z + ↑(2 ^ 29)) / ↑(2 ^ 30)| ≤ ↑(2 ^ 28) -/ grind
  have lo : |(((z + 2 ^ 29) % 2 ^ 30 - 2 ^ 29 : ℤ) : ℝ)| ≤ 2 ^ 29 := by norm_cast; /-> ⊢ |(z + ↑(2 ^ 29)) % ↑(2 ^ 30) - ↑(2 ^ 29)| ≤ ↑(2 ^ 29) -/ grind
  have a := mul_le_mul hi (whole_near h (s := j + 2) (by omega) l) (by simp) (by simp)
  --> a : |↑((z + 2 ^ 29) / 2 ^ 30)| * |↑(whole w (j + 2 - l)) - x * 2 ^ (30 * (j + 2)) * enHalf (30 * l)| ≤ 2 ^ 28 * 2
  have b := mul_le_mul lo (whole_near h (s := j + 2) (by omega) (l + 1)) (by simp) (by simp)
  --> b : |↑((z + 2 ^ 29) % 2 ^ 30 - 2 ^ 29)| * |↑(whole w (j + 2 - (l + 1))) - x * 2 ^ (30 * (j + 2)) * enHalf (30 * (l + 1))| ≤ 2 ^ 29 * 2
  have c (s) : |(2 ^ 30 * times w z s + 2 ^ 29 - limbs (whole w) z s : ℝ)| ≤ 2 ^ 29 := by
    norm_cast; /-> ⊢ |↑(2 ^ 30) * times w z s + ↑(2 ^ 29) - limbs (whole w) z s| ≤ ↑(2 ^ 29) -/ grind [times]
  have c := c (j + 2 - l)
  --> c : |2 ^ 30 * ↑(times w z (j + 2 - l)) + 2 ^ 29 - ↑(limbs (whole w) z (j + 2 - l))| ≤ 2 ^ 29
  suffices |times w z (j + 2 - l) - x * z * 2 ^ (30 * j) * enHalf (30 * l)| ≤ 2 by
    --> this : |↑(times w z (j + 2 - l)) - x * ↑z * 2 ^ (30 * j) * enHalf (30 * l)| ≤ 2
    grw [← abs_of_pos (half_pos' (30 * j)), ← this, ← abs_mul, abs_of_pos (half_pos' _), enHalf]
    --> ⊢ |↑(times w z (j + 2 - l)) * (1 / 2 ^ (30 * j)) - x * (↑z * enHalf (30 * l))| ≤ |(↑(times w z (j + 2 - l)) - x * ↑z * 2 ^ (30 * j) * enHalf (30 * l)) * (1 / 2 ^ (30 * j))|
    exact le_of_eq (by congr 1; /-> ⊢ ↑(times w z (j + 2 - l)) * (1 / 2 ^ (30 * j)) - x * (↑z * enHalf (30 * l)) = (↑(times w z (j + 2 - l)) - x * ↑z * 2 ^ (30 * j) * enHalf (30 * l)) * (1 / 2 ^ (30 * j)) -/ field)
  rw [show (z : ℝ) = 2 ^ 30 * ((z + 2 ^ 29) / 2 ^ 30 : ℤ) + ((z + 2 ^ 29) % 2 ^ 30 - 2 ^ 29 : ℤ) by norm_cast; /-> ⊢ z = ↑(2 ^ 30) * ((z + ↑(2 ^ 29)) / ↑(2 ^ 30)) + ((z + ↑(2 ^ 29)) % ↑(2 ^ 30) - ↑(2 ^ 29)) -/ omega]
  --> ⊢ |↑(times w z (j + 2 - l)) - x * (2 ^ 30 * ↑((z + 2 ^ 29) / 2 ^ 30) + ↑((z + 2 ^ 29) % 2 ^ 30 - 2 ^ 29)) * 2 ^ (30 * j) * enHalf (30 * l)| ≤ 2
  simp only [← abs_mul, abs_le, limbs, Nat.sub_sub, Nat.mul_add, enHalf, pow_add, one_div, mul_inv] at a b c ⊢
  --> a : -(2 ^ 28 * 2) ≤ ↑((z + 2 ^ 29) / 2 ^ 30) * (↑(whole w (j + 2 - l)) - x * (2 ^ (30 * j) * 2 ^ (30 * 2)) * (2 ^ (30 * l))⁻¹) ∧ ↑((z + 2 ^ 29) / 2 ^ 30) * (↑(whole w (j + 2 - l)) - x * (2 ^ (30 * j) * 2 ^ (30 * 2)) * (2 ^ (30 * l))⁻¹) ≤ 2 ^ 28 * 2
  --> b : -(2 ^ 29 * 2) ≤ ↑((z + 2 ^ 29) % 2 ^ 30 - 2 ^ 29) * (↑(whole w (j + 2 - (l + 1))) - x * (2 ^ (30 * j) * 2 ^ (30 * 2)) * ((2 ^ (30 * l))⁻¹ * (2 ^ (30 * 1))⁻¹)) ∧ ↑((z + 2 ^ 29) % 2 ^ 30 - 2 ^ 29) * (↑(whole w (j + 2 - (l + 1))) - x * (2 ^ (30 * j) * 2 ^ (30 * 2)) * ((2 ^ (30 * l))⁻¹ * (2 ^ (30 * 1))⁻¹)) ≤ 2 ^ 29 * 2
  --> c : -2 ^ 29 ≤ … - ↑((z + 2 ^ 29) / 2 ^ 30 * whole w (j + 2 - l) + ((z + 2 ^ 29) % 2 ^ 30 - 2 ^ 29) * whole w (j + 2 - (l + 1)) + 2 ^ 29) ∧ 2 ^ 30 * ↑(times w z (j + 2 - l)) + 2 ^ 29 - ↑((z + 2 ^ 29) / 2 ^ 30 * whole w (j + 2 - l) + ((z + 2 ^ 29) % 2 ^ 30 - 2 ^ 29) * whole w (j + 2 - (l + 1)) + 2 ^ 29) ≤ 2 ^ 29
  --> ⊢ -2 ≤ ↑(times w z (j + 2 - l)) - … * (2 ^ (30 * l))⁻¹ ∧ ↑(times w z (j + 2 - l)) - x * (2 ^ 30 * ↑((z + 2 ^ 29) / 2 ^ 30) + ↑((z + 2 ^ 29) % 2 ^ 30 - 2 ^ 29)) * 2 ^ (30 * j) * (2 ^ (30 * l))⁻¹ ≤ 2
  push_cast at a b c ⊢
  --> a : -(2 ^ 28 * 2) ≤ ↑((z + 536870912) / 1073741824) * (↑(whole w (j + 2 - l)) - x * (2 ^ (30 * j) * 2 ^ 60) * (2 ^ (30 * l))⁻¹) ∧ ↑((z + 536870912) / 1073741824) * (↑(whole w (j + 2 - l)) - x * (2 ^ (30 * j) * 2 ^ 60) * (2 ^ (30 * l))⁻¹) ≤ 2 ^ 28 * 2
  --> b : -(2 ^ 29 * 2) ≤ (↑((z + 536870912) % 1073741824) - 536870912) * (↑(whole w (j + 1 - l)) - x * (2 ^ (30 * j) * 2 ^ 60) * ((2 ^ (30 * l))⁻¹ * (2 ^ 30)⁻¹)) ∧ (↑((z + 536870912) % 1073741824) - 536870912) * (↑(whole w (j + 1 - l)) - x * (2 ^ (30 * j) * 2 ^ 60) * ((2 ^ (30 * l))⁻¹ * (2 ^ 30)⁻¹)) ≤ 2 ^ 29 * 2
  --> c : -2 ^ 29 ≤ … - (↑((z + 536870912) / 1073741824) * ↑(whole w (j + 2 - l)) + (↑((z + 536870912) % 1073741824) - 536870912) * ↑(whole w (j + 1 - l)) + 536870912) ∧ … - (↑((z + 536870912) / 1073741824) * ↑(whole w (j + 2 - l)) + (↑((z + 536870912) % 1073741824) - 536870912) * ↑(whole w (j + 1 - l)) + 536870912) ≤ 2 ^ 29
  --> ⊢ -2 ≤ ↑(times w z (j + 2 - l)) - x * (2 ^ 30 * ↑((z + 536870912) / 1073741824) + (↑((z + 536870912) % 1073741824) - 536870912)) * 2 ^ (30 * j) * (2 ^ (30 * l))⁻¹ ∧ ↑(times w z (j + 2 - l)) - x * (2 ^ 30 * ↑((z + 536870912) / 1073741824) + (↑((z + 536870912) % 1073741824) - 536870912)) * 2 ^ (30 * j) * (2 ^ (30 * l))⁻¹ ≤ 2
  constructor <;> linarith

end
end SB.En

end

section -- En.Code


/-! The code of a cell, without the hints for the compiler. -/

namespace SB.En
open Numerics Finset
noncomputable section

def tape (r q : ℕ) : ℕ → ℕ := if q = 0 then enValue.tape (enTile0 r 0) else enValue.inner (enTile0 r 0) (enTile0 r q)

def guarded (P : Prop) [Decidable P] (f : ℕ → ℕ) (g : (ℕ → ℕ) → ℕ) : ℕ :=
  if P then g fun k => if P then f k else 0 else 2 ^ 64

def four (f : ℕ → ℕ) (a w : ℕ) : ℕ :=
  f (a - 1) * (enW w / 2 ^ 48 % 65536) + f (a - 1 - 1) * (enW (w - 8) / 2 ^ 32 % 65536) +
    (f (a - 1 - 1 - 1) * (enW (w - 8 - 8) / 65536 % 65536) + f (a - 1 - 1 - 1 - 1) * (enW (w - 8 - 8 - 8) % 65536))

def stride (a w : ℕ) (f : ℕ → ℕ) : ℕ :=
  enSub (∑ k ∈ range 7, four (f · / 2 ^ 21) (a - 4 * (k % 8)) (w - k % 8 - 1) + enW w) (f a)

def kernel (P : ℕ → Prop) [DecidablePred P] (f : ℕ → ℕ) (row col n : ℕ) : ℕ :=
  (total (2 ^ 58) n fun k => let a := max (row % 2 ^ 40) 28 + 116 * (k % 256)
    guarded (P a) f (stride a (max (col % 2 ^ 40) 31 + 8 * (k % 256)))) + 3 * 2 ^ 60

variable (r q p c : ℕ)

def productCode (row col n : ℕ) : ℕ :=
  if q ≠ 0 ∧ enKind c = 1 then kernel (fun _ => True) (tape r 0) row col n else kernel (· < p) (tape r q) row col n

def linkStrip (t A l : ℕ) : ℕ := enS (enLink c t / 2 ^ 35 + A % 2 ^ 32 * (enLink c t % 8) + l)

def dotCode (A i b j digits : ℕ) : ℕ :=
  total (2 ^ 60) (enNT c % 8) fun t => let t := t % 8
  total (2 ^ 60) (enPieces (enExtra c t + b % 2 ^ 32)) fun m =>
  total (2 ^ 60) (min digits (enLink c t % 8) % 8 % 8) fun l =>
    let z := enPart (enExtra c t + b % 2 ^ 32) (m % 8)
    let x := linkStrip c t A l
    let n := min (x % 256) (enStop z)
    let s := enPoint z + (enDelta c t + 30 * (7 - j % 8)) + 30 * (l % 8)
    let lead := if j = 0 then 0 else j % 8 + enCut c
    if n ≤ enFirst z ∨ l < lead ∧ s ≤ 260 then 2 ^ 60 else
      window (productCode r q p c (116 * (x / 2 ^ 36 + enFirst z) + i) (8 * enAddress z + 31) ((n - enFirst z) % 64)) s lead l

def mixCode (a b j l : ℕ) : ℕ :=
  let B := if enNT c < 14 then 2 ^ 60 else 2 ^ 58
  total B (enNT c) fun t =>
    let x := linkStrip c t (b / 4) l
    let k := 116 * (x / 2 ^ 36) + (116 * (a / 28) + 29 * (b % 4) + a % 28)
    if a / 28 < x % 256 ∧ l < enLink c t % 8 then guarded (k < p) (tape r q) fun f =>
      timesCode B (if enKind c = 2 then f k / 32 + 536838144 else f k / 2 ^ 21 * 65536 + 2 ^ 29)
        (enExtra c t + (j % 8 + 2 - l) % 2 ^ 32 + 2) j
    else B

def sumCode (A i b j t layers : ℕ) : ℕ :=
  if j ≠ 0 ∧ t < 30 * j + 128 then 2 ^ 60
  else if enKind c < 2 ∧ t < 30 * j + 158 then dotCode r q p c A (29 * i + 28) b j ((t + enUse c - 128) / 30 + 1)
  else if enKind c < 2 then dotCode r q p c A (29 * i + 28) b j (j + 1 + enCut c)
  else if layers = 1 then mixCode r q p c (4 * A + i) b j 0
  else total (2 ^ 60) layers (mixCode r q p c (4 * A + i) b j)

def finish (j k s : ℕ) : ℕ :=
  let v := enSub (s + if j = 0 then if enKind c = 3 ∧ enNT c = 0 then 2 ^ 57 + 2 ^ 45 else 2 ^ 45
    else if enCut c = 1 then guarded (k < p) (tape r q) (· k / 32 % 65536 * 2 ^ 30) else 2 ^ 45) 864726312827191296
  if j = 0 ∨ enCut c = 0 ∨ 288194642023809024 ≤ v ∧ v ≤ 2 ^ 58 + 65 * 2 ^ 39 then v * 32 else 2 ^ 64

theorem tape_eq : tape r q p =
    let line := p % 2 ^ 32 / 29
    let d := enD (enTile0 r q + line / 4)
    let c := d / 274877906944
    let b := 28 * (d % 64) + p % 2 ^ 32 % 29
    let g := enG (enNode c / 65536 % 4194304 + b) % 256
    if d / 64 % 4 < line % 4 then 0
    else if p % 2 ^ 32 % 29 < 28 then
      if g = 0 then 2 ^ 63 else finish r q p c (d / 256 % 8) (p - 116 * (d / 16384 % 64))
        (sumCode r q p c (d / 536870912 % 512) (line % 4 % 4) b (d / 256 % 8) (d / 1048576 % 512 + g) (d / 2048 % 8))
    else if enCut c = 1 then 28 * 2 ^ 57 + 32768 * ∑ i ∈ range 7, ∑ k ∈ range 4,
      guarded (p - 28 + (i * 4 + k) < p) (tape r q) (· (p - 28 + (i * 4 + k)) / 2 ^ 21)
    else 0 := by
  have g (a) : (a < p ∨ a < p / 2 ∨ a < p / 4) ↔ a < p := by omega
  conv_lhs => rw [tape]
  --> ⊢ (if q = 0 then enValue.tape (enTile0 r 0) else enValue.inner (enTile0 r 0) (enTile0 r q)) p = …
  by_cases h : q = 0 <;> [rw [if_pos h, enValue.tape]; rw [if_neg h, enValue.inner]] <;>
  simp only [lt_irrefl, false_and, true_and, ↓reduceIte, g, h, Nat.one_pos, ne_eq, not_true, not_false_iff, tape, finish,
    sumCode, mixCode, dotCode, linkStrip, productCode, kernel, stride, four, guarded, total, window, shift, timesCode,
    limbsCode, enKind, enCut, enNT, enUse, enLink, enExtra, enDelta, enPieces, enPart, enFirst, enStop, enPoint, enAddress,
    Nat.reducePow, Nat.reduceMul, Nat.reduceAdd]
  --> h : ¬q = 0  ⊢ (long)
  all_goals rfl

variable {P : Prop} [Decidable P] {f : ℕ → ℕ}

theorem guarded_eq (g) : guarded P f g = if P then g f else 2 ^ 64 := by
  rw [guarded]; /-> ⊢ (if P then g fun k => if P then f k else 0 else 2 ^ 64) = if P then g f else 2 ^ 64 -/ split <;> rfl

theorem Rep.guarded {B z} {g : (ℕ → ℕ) → ℕ} (h : Rep B (g f) z) : Rep B (guarded P f g) z := by
  rw [guarded_eq]; split; /-> h✝ : P  ⊢ Rep B (g f) z -/ exacts [h, .bad]

def high (v : ℕ) : ℤ := (v / 2 ^ 21 : ℕ) - 2 ^ 42

/-- The 28 words from `a` on are followed by their sum. -/
def Summed (f : ℕ → ℕ) (a : ℕ) : Prop := f (a + 28) = 28 * 2 ^ 57 + 32768 * ∑ i ∈ range 28, f (a + i) / 2 ^ 21

theorem sum_four (a s) : ∑ k ∈ range 7, four f (a + 28 - 4 * (k % 8)) (8 * s + 31 - k % 8 - 1) =
    ∑ i ∈ range 28, f (a + i) * enRaw s i := by
  simp only [sum_range_succ, sum_range_zero, Nat.reduceMod, Nat.reduceMul]
  simp -dsimp -implicitDefEqProofs only [four, enRaw, enPow, mul_add, Nat.add_assoc (8 * s), Nat.reduceMod, Nat.reduceMul, Nat.reduceDiv,
    Nat.reduceAdd, Nat.reducePow, Nat.reduceSubDiff, Nat.sub_zero, Nat.add_sub_cancel, Nat.div_one, add_zero]
  ring1

theorem Rep.kernel {P} [DecidablePred P] {a s n} (ha : 0 < n → a < 2 ^ 39) (hs : s < 2 ^ 32) (hn : n < 64)
    (hx : ∀ k < n, Summed f (a + 116 * k))
    (hw : ∀ k < n, enW (8 * (s + k) + 31) + 2 ^ 42 * ∑ i ∈ range 28, enRaw (s + k) i = 29 * 2 ^ 58) :
    Rep (2 ^ 62) (kernel P f (a + 28) (8 * s + 31) n)
      (∑ k ∈ range n, ∑ i ∈ range 28, high (f (a + 116 * k + i)) * (enRaw (s + k) i - 32768)) := by
  have e {v z} : Rep (2 ^ 60) v z → Rep (2 ^ 62) (v + 3 * 2 ^ 60) z := by unfold Rep; /-> ⊢ (v < 2 ^ 64 → ↑v = ↑(2 ^ 60) + z) → v + 3 * 2 ^ 60 < 2 ^ 64 → ↑(v + 3 * 2 ^ 60) = ↑(2 ^ 62) + z -/ omega
  refine e (.total fun k hk => .guarded ?_)
  --> k : ℕ;  hk : k < n
  --> ⊢ Rep (2 ^ 58) (stride (max ((a + 28) % 2 ^ 40) 28 + 116 * (k % 256)) (max ((8 * s + 31) % 2 ^ 40) 31 + 8 * (k % 256)) f) (∑ i ∈ range 28, …)
  rw [show max _ 28 + _ = a + 116 * k + 28 by omega, show max _ 31 + _ = 8 * (s + k) + 31 by omega,
    stride, sum_four, hx k hk]
  --> ⊢ Rep (2 ^ 58) (enSub (∑ i ∈ range 28, f (a + 116 * k + i) / 2 ^ 21 * enRaw (s + k) i + enW (8 * (s + k) + 31)) (28 * 2 ^ 57 + 32768 * ∑ i ∈ range 28, f (a + 116 * k + i) / 2 ^ 21)) …
  intro e
  --> e : enSub (∑ i ∈ range 28, f (a + 116 * k + i) / 2 ^ 21 * enRaw (s + k) i + enW (8 * (s + k) + 31)) (28 * 2 ^ 57 + 32768 * ∑ i ∈ range 28, f (a + 116 * k + i) / 2 ^ 21) < 2 ^ 64
  --> ⊢ ↑… = ↑(2 ^ 58) + ∑ i ∈ range 28, …
  replace e := (sub_ok e).2
  --> e : … + (28 * 2 ^ 57 + 32768 * ∑ i ∈ range 28, f (a + 116 * k + i) / 2 ^ 21) = ∑ i ∈ range 28, f (a + 116 * k + i) / 2 ^ 21 * enRaw (s + k) i + enW (8 * (s + k) + 31)
  replace hw := hw k hk
  --> hw : enW (8 * (s + k) + 31) + 2 ^ 42 * ∑ i ∈ range 28, enRaw (s + k) i = 29 * 2 ^ 58
  generalize enSub _ _ = v at e
  --> v : ℕ
  --> e : v + (28 * 2 ^ 57 + 32768 * ∑ i ∈ range 28, f (a + 116 * k + i) / 2 ^ 21) = ∑ i ∈ range 28, f (a + 116 * k + i) / 2 ^ 21 * enRaw (s + k) i + enW (8 * (s + k) + 31)
  --> ⊢ ↑v = ↑(2 ^ 58) + ∑ i ∈ range 28, high (f (a + 116 * k + i)) * (↑(enRaw (s + k) i) - 32768)
  simp only [high, sub_mul, mul_sub, sum_sub_distrib, ← mul_sum, ← sum_mul, sum_const, card_range]
  --> ⊢ ↑v = ↑(2 ^ 58) + (∑ x ∈ range 28, ↑(f (a + 116 * k + x) / 2 ^ 21) * ↑(enRaw (s + k) x) - 2 ^ 42 * ∑ i ∈ range 28, ↑(enRaw (s + k) i) - ((∑ i ∈ range 28, ↑(f (a + 116 * k + i) / 2 ^ 21)) * 32768 - 2 ^ 42 * 28 • 32768))
  zify at e hw ⊢
  --> e : ↑v + (28 * 2 ^ 57 + 32768 * ∑ x ∈ range 28, ↑(f (a + 116 * k + x)) / 2 ^ 21) = ∑ x ∈ range 28, ↑(f (a + 116 * k + x)) / 2 ^ 21 * ↑(enRaw (s + k) x) + ↑(enW (8 * (s + k) + 31))
  --> hw : ↑(enW (8 * (s + k) + 31)) + 2 ^ 42 * ∑ x ∈ range 28, ↑(enRaw (s + k) x) = 29 * 2 ^ 58
  --> ⊢ ↑v = 2 ^ 58 + (∑ x ∈ range 28, ↑(f (a + 116 * k + x)) / 2 ^ 21 * ↑(enRaw (s + k) x) - … - ((∑ x ∈ range 28, ↑(f (a + 116 * k + x)) / 2 ^ 21) * 32768 - 2 ^ 42 * 28 • 32768))
  linear_combination e + hw

end
end SB.En

end

section -- En.Cell


/-! The integers that the cells of a node hold, in terms of earlier nodes. -/

namespace SB.En
open Numerics Finset
noncomputable section

def Passed (r q : ℕ) : Prop := ∀ p < 116 * enTiles r q, tape r q p < 2 ^ 64

/-- A node whose tapes didn't fail. -/
structure Ok (c : ℕ) : Prop where
  facts : En.Num.Facts
  lt : c < enNodes
  outer : Passed (enRun c) 0
  passed : Passed (enRun c) (enJob c)

structure Entry (c a b : ℕ) : Prop extends Ok c where
  row : a < enDim (enU c)
  col : b < enDim (enV c)

section
variable (c l a b : ℕ)

def word : ℕ := tape (enRun c) (enJob c) (enLine c a l + 116 * (b / 28) + b % 28)

def last : ℕ := enLast c (a / 4) (b / 28)

def level : ℕ := enLevel c (a / 4) + enBit (enV c) b

def signed (v : ℕ) : ℤ := (v / 32 : ℕ) - (2 ^ 58 + 2 ^ 15)

def content (v : ℕ) : ℤ := if enCut c = 1 then 65536 * high v else signed v

def digit : ℤ := if l ≤ last c a b then content c (word c l a b) else 0

def unit : ℤ := if enKind c = 3 ∧ enNT c = 0 then 2 ^ 57 else 0

def product (z : ℕ) : ℤ := ∑ k ∈ range (enDim (enV c)), digit c l a k / 65536 * (enDigit z k - 32768)

def dotSum (n j : ℕ) : ℤ := ∑ t ∈ range (enNT c), ∑ m ∈ range (enPieces (enExtra c t + b)),
  ∑ l ∈ range (min n (enPlanes (enSource c t))), let z := enPart (enExtra c t + b) m
    rnd (product (enSource c t) l a z) (enPoint z + (enDelta c t + 30 * (7 - j)) + 30 * l)

/-- How many digits of its sources an entry uses. -/
def used : ℕ := (level c a b + enUse c - 128) / 30 + 1

def rounded (j : ℕ) : ℤ :=
  if enKind c < 2 then dotSum c a b (if level c a b < 30 * j + 158 then used c a b else j + 1 + enCut c) j
  else ∑ t ∈ range (enNT c), ∑ l ∈ range (enPlanes (enSource c t)),
    times (enExtra c t) (digit (enSource c t) l b a) (j + 2 - l)

end

variable {c t a b l j k m n z : ℕ}

theorem Ok.term (h : Ok c) (ht : t < enNT c) : enTermOk c t = 1 := h.facts.2.2.2.2.2.2.2.2.2.1 c h.lt t ht

theorem Ok.source_lt (h : Ok c) (ht : t < enNT c) : enSource c t < c := (ok_iff.1 (h.term ht)).1

theorem Ok.source (h : Ok c) (ht : t < enNT c) : Ok (enSource c t) := by
  obtain ⟨s, r, q, -⟩ := ok_iff.1 (h.term ht)
  --> s : enSource c t < c;  r : enRun (enSource c t) = enRun c
  --> q : enJob (enSource c t) = if enKind c = 1 then 0 else enJob c
  refine ⟨h.facts, s.trans h.lt, r ▸ h.outer, ?_⟩
  --> ⊢ Passed (enRun (enSource c t)) (enJob (enSource c t))
  rw [r, q]; split; /-> h✝ : enKind c = 1  ⊢ Passed (enRun c) 0 -/ exacts [h.outer, h.passed]

theorem Ok.dot (h : Ok c) (hc : enKind c < 2) (ht : t < enNT c) :
    enDotOk c (enSource c t) (enExtra c t) (enDelta c t) = 1 :=
  (if_pos hc).symm.trans (ok_iff.1 (h.term ht)).2.2.2.2.2.2

theorem Ok.mix (h : Ok c) (hc : ¬enKind c < 2) (ht : t < enNT c) :
    enMixOk c (enSource c t) (enExtra c t) (enCoef c t * enRatio c t) = 1 :=
  (if_neg hc).symm.trans (ok_iff.1 (h.term ht)).2.2.2.2.2.2

theorem Ok.strip (h : Ok c) (ht : t < enNT c) (ha : a < 2 ^ 32) (l) :
    linkStrip c t (a / 4) l % 256 = enWidth (enSource c t) (a / 4) l ∧
    linkStrip c t (a / 4) l / 2 ^ 36 = enStart (enSource c t) (a / 4) l := by
  obtain ⟨-, -, -, s, p, -⟩ := ok_iff.1 (h.term ht)
  --> s : enLink c t / 34359738368 = enS0 (enSource c t);  p : enLink c t % 8 = enPlanes (enSource c t)
  rw [enWidth, enStart, ← s, ← p, linkStrip, Nat.mod_eq_of_lt (a := a / 4) (by omega)]
  --> ⊢ enS (enLink c t / 2 ^ 35 + a / 4 * (enLink c t % 8) + l) % 256 = enS (enLink c t / 34359738368 + a / 4 * (enLink c t % 8) + l) % 256 ∧ enS (enLink c t / 2 ^ 35 + a / 4 * (enLink c t % 8) + l) / 2 ^ 36 = enS (enLink c t / 34359738368 + a / 4 * (enLink c t % 8) + l) / 68719476736
  exact ⟨rfl, rfl⟩

theorem Entry.dot_source (h : Entry c a b) (hc : enKind c < 2) (ht : t < enNT c)
    (hk : k < enDim (enV (enSource c t))) : Entry (enSource c t) a k :=
  ⟨h.source ht, (ok_iff.1 (h.dot hc ht)).2.2.2.1 ▸ h.row, hk⟩

theorem Entry.mix_source (h : Entry c a b) (hc : ¬enKind c < 2) (ht : t < enNT c) : Entry (enSource c t) b a :=
  have ⟨_, _, u, v, _⟩ := ok_iff.1 (h.mix hc ht)
  ⟨h.source ht, u ▸ h.col, v ▸ h.row⟩

theorem Entry.columnOk (h : Entry c a b) (hc : enKind c < 2) (ht : t < enNT c) :
    enColumnOk (enUses c t) (enV (enSource c t)) (enV c) b (enExtra c t + b) = 1 := by
  obtain ⟨-, -, -, -, i, f, v, e⟩ := ok_iff.1 (h.dot hc ht)
  --> i : enBlock (enV (enSource c t)) (enV c) < enBlocks
  --> f : enFar (enBlock (enV (enSource c t)) (enV c)) = enV (enSource c t)
  --> v : enNear (enBlock (enV (enSource c t)) (enV c)) = enV c
  --> e : enExtra c t = enB0 (enBlock (enV (enSource c t)) (enV c))
  have := h.facts.2.2.2.2.2.2.2.1 _ i b
  --> this : b < enDim (enNear (enBlock (enV (enSource c t)) (enV c))) → enColumnOk (enBlock (enV (enSource c t)) (enV c)) (enFar (enBlock (enV (enSource c t)) (enV c))) (enNear (enBlock (enV (enSource c t)) (enV c))) b (enB0 (enBlock (enV (enSource c t)) (enV c)) + b) = 1
  rw [f, v, ← e] at this
  --> this : b < enDim (enV c) → enColumnOk … (enV (enSource c t)) (enV c) b (enExtra c t + b) = 1
  exact this h.col

def Bits (v a : ℕ) : Prop := enBit v a ≠ 0 ∧ enBit v a < 256 ∧ enBit v a ≤ enBit v (4 * (a / 4)) ∧
  enBit v (4 * (a / 4)) ≤ enBit v (28 * (a / 28)) ∧ enHalf (enBit v a) ≤ enX v a

theorem Entry.bits (h : Entry c a b) : Bits (enU c) a ∧ Bits (enV c) b :=
  have ⟨f, _, _, g, _⟩ := h.facts.2.2.2.2.2.2.2.2
  ⟨f _ (g c h.lt).1 a h.row, f _ (g c h.lt).2.1 b h.col⟩

theorem Entry.tile (h : Entry c a b) : enTileOk c (a / 4) (b / 28) = 1 :=
  have ⟨_, _, _⟩ := h
  h.facts.2.2.2.2.2.2.2.2.2.2.1 c h.lt _ (by omega) _ (by omega)

theorem Entry.last_lt (h : Entry c a b) : last c a b < enPlanes c := (ok_iff.1 h.tile).1

theorem Entry.plane (h : Entry c a b) (e : l ≤ last c a b) :
    b / 28 < enWidth c (a / 4) l ∧ enPlaceOk c (a / 4) (b / 28) l = 1 :=
  (if_pos e).mp ((ok_iff.1 h.tile).2 l (e.trans_lt h.last_lt))

theorem Entry.width (h : Entry c a b) (l) : b / 28 < enWidth c (a / 4) l ∧ l < enPlanes c ↔ l ≤ last c a b :=
  ⟨fun e => by_contra fun n => e.1.not_ge ((if_neg n).mp ((ok_iff.1 h.tile).2 l e.2)),
    fun e => ⟨(h.plane e).1, e.trans_lt h.last_lt⟩⟩

def Layers (c a b n : ℕ) : Prop :=
  enKind c < 2 ∨ (enFinest c + enBit (enU c) (28 * (a / 4 / 7)) + enBit (enV c) (28 * (b / 28)) - 128) / 30 < n

theorem Entry.cell (h : Entry c a b) (e : l ≤ last c a b) :
    (l < 8 ∧ a < 2 ^ 32 ∧ b < 2 ^ 32 ∧ enLine c a l < 2 ^ 32) ∧ word c l a b < 2 ^ 64 ∧
    (enCut c = 1 → Summed (tape (enRun c) (enJob c)) (enLine c a l + 116 * (b / 28))) ∧
    ∃ p k n, word c l a b = finish (enRun c) (enJob c) p c l k
        (sumCode (enRun c) (enJob c) p c (a / 4) (a % 4) b l (level c a b) n) ∧
      (l = 0 ∨ tape (enRun c) (enJob c) k = word c (l - 1) a b) ∧ Layers c a b n := by
  obtain ⟨size, row, back, layers, down, plane, node, across, lev⟩ := ok_iff.1 (h.plane e).2
  --> size : enStart c (a / 4) l + b / 28 < min (enTiles (enRun c) (enJob c)) 33554432
  --> row : min (enDim (enU c) - 4 * (a / 4)) 4 ≤ enD (enTile0 (enRun c) (enJob c) + (enStart c (a / 4) l + b / 28)) / 64 % 4 + 1
  --> back : l = 0 ∨ enStart c (a / 4) (l - 1) + enD (enTile0 (enRun c) (enJob c) + (enStart c (a / 4) l + b / 28)) / 16384 % 64 = enStart c (a / 4) l
  --> layers : enKind c < 2 ∨ (enFinest c + enBit (enU c) (28 * (a / 4 / 7)) + enBit (enV c) (28 * (b / 28)) - 128) / 30 < enD (enTile0 (enRun c) (enJob c) + (enStart c (a / 4) l + b / 28)) / 2048 % 8
  --> down : enD (enTile0 (enRun c) (enJob c) + (enStart c (a / 4) l + b / 28)) / 536870912 % 512 = a / 4
  --> plane : enD (enTile0 (enRun c) (enJob c) + (enStart c (a / 4) l + b / 28)) / 256 % 8 = l
  --> node : enD (enTile0 (enRun c) (enJob c) + (enStart c (a / 4) l + b / 28)) / 274877906944 = c
  --> across : enD (enTile0 (enRun c) (enJob c) + (enStart c (a / 4) l + b / 28)) % 64 = b / 28
  --> lev : enD (enTile0 (enRun c) (enJob c) + (enStart c (a / 4) l + b / 28)) / 1048576 % 512 = enLevel c (a / 4)
  have t (i) (hi : i < 29) := tape_eq (enRun c) (enJob c) (enLine c a l + 116 * (b / 28) + i)
  have parts (i) (hi : i < 29) : let p := (enLine c a l + 116 * (b / 28) + i) % 2 ^ 32
      p / 29 / 4 = enStart c (a / 4) l + b / 28 ∧ p / 29 % 4 = a % 4 ∧ p % 29 = i := by
    clear * - size hi; rw [enLine, Nat.mod_eq_of_lt (b := 2 ^ 32) (by omega)]; /-> ⊢ let p := 116 * enStart c (a / 4) l + 29 * (a % 4) + 116 * (b / 28) + i; … -/ omega
  have ⟨g₀, g₁, _⟩ := h.bits.2
  --> g₀ : enBit (enV c) b ≠ 0;  g₁ : enBit (enV c) b < 256
  --> right✝ : enBit (enV c) b ≤ enBit (enV c) (4 * (b / 4)) ∧ enBit (enV c) (4 * (b / 4)) ≤ enBit (enV c) (28 * (b / 28)) ∧ enHalf (enBit (enV c) b) ≤ enX (enV c) b
  have r : a % 4 < min (enDim (enU c) - 4 * (a / 4)) 4 := by have := h.row; clear * - this; /-> this : a < enDim (enU c) -/ omega
  simp +contextual only [parts, (Nat.le_of_lt_succ (r.trans_le row)).not_gt, down, plane, node, across, lev,
    (h.facts.2.2.2.2.2.2.2.2.2.2.2.1 c h.lt).2.2.1, ← enBit.eq_1, if_false] at t
  generalize enD _ = d at *
  --> d : ℕ;  row : min (enDim (enU c) - 4 * (a / 4)) 4 ≤ d / 64 % 4 + 1
  --> back : l = 0 ∨ enStart c (a / 4) (l - 1) + d / 16384 % 64 = enStart c (a / 4) l
  --> layers : enKind c < 2 ∨ … < d / 2048 % 8;  down : d / 536870912 % 512 = a / 4
  --> plane : d / 256 % 8 = l;  node : d / 274877906944 = c;  across : d % 64 = b / 28
  --> lev : d / 1048576 % 512 = enLevel c (a / 4)
  have w := t (b % 28) (by omega)
  simp only [Nat.mod_lt b (y := 28) (by simp), Nat.div_add_mod, Nat.mod_eq_of_lt g₁, g₀, ↓reduceIte, Nat.mod_mod] at w
  --> w : tape (enRun c) (enJob c) (enLine c a l + 116 * (b / 28) + b % 28) = finish (enRun c) (enJob c) (enLine c a l + 116 * (b / 28) + b % 28) c l (enLine c a l + 116 * (b / 28) + b % 28 - 116 * (d / 16384 % 64)) (sumCode (enRun c) (enJob c) (enLine c a l + 116 * (b / 28) + b % 28) c (a / 4) (a % 4) b l (enLevel c (a / 4) + enBit (enV c) b) (d / 2048 % 8))
  refine ⟨⟨plane ▸ Nat.mod_lt _ (by simp), ?_⟩, h.passed _ ?_, fun e => ?_, _, _, _, w, back.imp_right fun e => congrArg _ ?_, layers⟩
  --> ⊢ a < 2 ^ 32 ∧ b < 2 ^ 32 ∧ enLine c a l < 2 ^ 32
  · clear * - down across size; rw [enLine]; /-> ⊢ a < 2 ^ 32 ∧ b < 2 ^ 32 ∧ 116 * enStart c (a / 4) l + 29 * (a % 4) < 2 ^ 32 -/ omega
  --> ⊢ enLine c a l + 116 * (b / 28) + b % 28 < 116 * enTiles (enRun c) (enJob c)
  · clear * - size; rw [enLine]; /-> ⊢ 116 * enStart c (a / 4) l + 29 * (a % 4) + 116 * (b / 28) + b % 28 < 116 * enTiles (enRun c) (enJob c) -/ omega
  --> e : enCut c = 1  ⊢ Summed (tape (enRun c) (enJob c)) (enLine c a l + 116 * (b / 28))
  · have o := h.passed (enLine c a l + 116 * (b / 28) + 28) (by clear * - size; rw [enLine]; /-> ⊢ 116 * enStart c (a / 4) l + 29 * (a % 4) + 116 * (b / 28) + 28 < 116 * enTiles (enRun c) (enJob c) -/ omega)
    --> o : tape (enRun c) (enJob c) (enLine c a l + 116 * (b / 28) + 28) < 2 ^ 64
    simp only [Summed, t 28 (by simp), e, lt_irrefl, ↓reduceIte, Nat.add_sub_cancel, guarded_eq] at o ⊢
    --> o : (28 * 2 ^ 57 + 32768 * ∑ x ∈ range 7, ∑ x_1 ∈ range 4, if enLine c a l + 116 * (b / 28) + (x * 4 + x_1) < enLine c a l + 116 * (b / 28) + 28 then tape (enRun c) (enJob c) (enLine c a l + 116 * (b / 28) + (x * 4 + x_1)) / 2 ^ 21 else 2 ^ 64) < 2 ^ 64
    --> ⊢ (28 * 2 ^ 57 + 32768 * ∑ x ∈ range 7, ∑ x_1 ∈ range 4, if enLine c a l + 116 * (b / 28) + (x * 4 + x_1) < enLine c a l + 116 * (b / 28) + 28 then tape (enRun c) (enJob c) (enLine c a l + 116 * (b / 28) + (x * 4 + x_1)) / 2 ^ 21 else 2 ^ 64) = 28 * 2 ^ 57 + 32768 * ∑ i ∈ range 28, tape (enRun c) (enJob c) (enLine c a l + 116 * (b / 28) + i) / 2 ^ 21
    rw [← sum_sum_range _ 7 4]
    --> ⊢ … = 28 * 2 ^ 57 + 32768 * ∑ i ∈ range 7, ∑ j ∈ range 4, tape (enRun c) (enJob c) (enLine c a l + 116 * (b / 28) + (i * 4 + j)) / 2 ^ 21
    congr! 4 with i hi k hk
    --> i : ℕ;  hi : i ∈ range 7;  k : ℕ;  hk : k ∈ range 4
    --> ⊢ (if enLine c a l + 116 * (b / 28) + (i * 4 + k) < enLine c a l + 116 * (b / 28) + 28 then tape (enRun c) (enJob c) (enLine c a l + 116 * (b / 28) + (i * 4 + k)) / 2 ^ 21 else 2 ^ 64) = tape (enRun c) (enJob c) (enLine c a l + 116 * (b / 28) + (i * 4 + k)) / 2 ^ 21
    grw [← single_le_sum (fun _ _ => Nat.zero_le _) hi, ← single_le_sum (fun _ _ => Nat.zero_le _) hk] at o
    --> o : (28 * 2 ^ 57 + 32768 * if enLine c a l + 116 * (b / 28) + (i * 4 + k) < enLine c a l + 116 * (b / 28) + 28 then tape (enRun c) (enJob c) (enLine c a l + 116 * (b / 28) + (i * 4 + k)) / 2 ^ 21 else 2 ^ 64) < 2 ^ 64
    exact if_pos (by_contra fun n => by rw [if_neg n] at o; /-> o : 28 * 2 ^ 57 + 32768 * 2 ^ 64 < 2 ^ 64;  n : ¬enLine c a l + 116 * (b / 28) + (i * 4 + k) < enLine c a l + 116 * (b / 28) + 28  ⊢ False -/ simp at o)
  --> e : enStart c (a / 4) (l - 1) + d / 16384 % 64 = enStart c (a / 4) l
  --> ⊢ enLine c a l + 116 * (b / 28) + b % 28 - 116 * (d / 16384 % 64) = enLine c a (l - 1) + 116 * (b / 28) + b % 28
  · clear * - e; simp only [enLine, ← e]; generalize _ % 64 = x; /-> x : ℕ  ⊢ 116 * (enStart c (a / 4) (l - 1) + x) + 29 * (a % 4) + 116 * (b / 28) + b % 28 - 116 * x = 116 * enStart c (a / 4) (l - 1) + 29 * (a % 4) + 116 * (b / 28) + b % 28 -/ omega

theorem finish_eq {r q p v s} {z : ℤ} (e : v = finish r q p c j k s) (h : v < 2 ^ 64) (hs : Rep (2 ^ 60) s z) :
    signed v = z + (if j = 0 then unit c else 2 ^ 30 * (signed (tape r q k) - content c (tape r q k))) := by
  simp only [finish, guarded_eq] at e
  generalize hu : enSub _ _ = u at e
  --> u : ℕ
  --> hu : enSub (s + if j = 0 then if enKind c = 3 ∧ enNT c = 0 then 2 ^ 57 + 2 ^ 45 else 2 ^ 45 else if enCut c = 1 then if k < p then tape r q k / 32 % 65536 * 2 ^ 30 else 2 ^ 64 else 2 ^ 45) 864726312827191296 = u
  --> e : v = if j = 0 ∨ enCut c = 0 ∨ 288194642023809024 ≤ u ∧ u ≤ 2 ^ 58 + 65 * 2 ^ 39 then u * 32 else 2 ^ 64
  obtain rfl : v = u * 32 := by split at e; /-> h✝ : j = 0 ∨ enCut c = 0 ∨ 288194642023809024 ≤ u ∧ u ≤ 2 ^ 58 + 65 * 2 ^ 39;  e : v = u * 32 -/ exacts [e, (h.ne e).elim]
  --> ⊢ signed (u * 32) = z + if j = 0 then unit c else 2 ^ 30 * (signed (tape r q k) - content c (tape r q k))
  have := hu ▸ sub_ok (hu.trans_lt (by omega))
  --> this : (s + if j = 0 then if enKind c = 3 ∧ enNT c = 0 then 2 ^ 57 + 2 ^ 45 else 2 ^ 45 else if enCut c = 1 then if k < p then tape r q k / 32 % 65536 * 2 ^ 30 else 2 ^ 64 else 2 ^ 45) < 2 ^ 64 ∧ u + 864726312827191296 = s + if j = 0 then if enKind c = 3 ∧ enNT c = 0 then 2 ^ 57 + 2 ^ 45 else 2 ^ 45 else if enCut c = 1 then if k < p then tape r q k / 32 % 65536 * 2 ^ 30 else 2 ^ 64 else 2 ^ 45
  clear e hu
  simp only [Rep, signed, unit, content, high] at hs ⊢
  --> hs : s < 2 ^ 64 → ↑s = ↑(2 ^ 60) + z
  --> ⊢ ↑(u * 32 / 32) - (2 ^ 58 + 2 ^ 15) = z + if j = 0 then if enKind c = 3 ∧ enNT c = 0 then 2 ^ 57 else 0 else 2 ^ 30 * (↑(tape r q k / 32) - (2 ^ 58 + 2 ^ 15) - if enCut c = 1 then 65536 * (↑(tape r q k / 2 ^ 21) - 2 ^ 42) else ↑(tape r q k / 32) - (2 ^ 58 + 2 ^ 15))
  split_ifs at this ⊢ <;> omega

theorem Entry.digit_le (h : Entry c a b) (l) : |digit c l a b| ≤ 2 ^ 58 + 2 ^ 15 ∧ digit c l a b < 2 ^ 58 := by
  rw [digit]; split
  --> h✝ : l ≤ last c a b
  --> ⊢ |content c (word c l a b)| ≤ 2 ^ 58 + 2 ^ 15 ∧ content c (word c l a b) < 2 ^ 58
  · have := (h.cell ‹_›).2.1
    --> this : word c l a b < 2 ^ 64
    rw [abs_le, content, high, signed]; /-> ⊢ ((-(2 ^ 58 + 2 ^ 15) ≤ if enCut c = 1 then 65536 * (↑(word c l a b / 2 ^ 21) - 2 ^ 42) else ↑(word c l a b / 32) - (2 ^ 58 + 2 ^ 15)) ∧ (if enCut c = 1 then 65536 * (↑(word c l a b / 2 ^ 21) - 2 ^ 42) else ↑(word c l a b / 32) - (2 ^ 58 + 2 ^ 15)) ≤ 2 ^ 58 + 2 ^ 15) ∧ (if enCut c = 1 then 65536 * (↑(word c l a b / 2 ^ 21) - 2 ^ 42) else ↑(word c l a b / 32) - (2 ^ 58 + 2 ^ 15)) < 2 ^ 58 -/ split <;> omega
  --> h✝ : ¬l ≤ last c a b  ⊢ |0| ≤ 2 ^ 58 + 2 ^ 15 ∧ 0 < 2 ^ 58
  · simp

theorem Entry.cut_le (h : Entry c a b) (e : enCut c = 1) (l) (hl : l ≠ 0) : |digit c l a b| ≤ 65 * 2 ^ 39 := by
  rw [digit]; split
  --> h✝ : l ≤ last c a b  ⊢ |content c (word c l a b)| ≤ 65 * 2 ^ 39
  · obtain ⟨-, o, -, p, k, n, w, -⟩ := h.cell ‹_›
    --> o : word c l a b < 2 ^ 64;  p k n : ℕ
    --> w : word c l a b = finish (enRun c) (enJob c) p c l k (sumCode (enRun c) (enJob c) p c (a / 4) (a % 4) b l (level c a b) n)
    simp only [finish, hl, e, one_ne_zero, false_or] at w
    generalize enSub _ _ = u at w
    --> u : ℕ
    --> w : word c l a b = if 288194642023809024 ≤ u ∧ u ≤ 2 ^ 58 + 65 * 2 ^ 39 then u * 32 else 2 ^ 64
    rw [abs_le, content, if_pos e, high]; /-> ⊢ -(65 * 2 ^ 39) ≤ 65536 * (↑(word c l a b / 2 ^ 21) - 2 ^ 42) ∧ 65536 * (↑(word c l a b / 2 ^ 21) - 2 ^ 42) ≤ 65 * 2 ^ 39 -/ split at w <;> omega
  --> h✝ : ¬l ≤ last c a b  ⊢ |0| ≤ 65 * 2 ^ 39
  · simp

theorem product_eq (h : Ok c) (ha : a < enDim (enU c)) (hc : enCut c = 1) (hl : l < enPlanes c)
    (hz : enPieceOk z (enDim (enV c)) = 1) :
    product c l a z = ∑ k ∈ range (min (enWidth c (a / 4) l) (enStop z) - enFirst z), ∑ i ∈ range 28,
      high (tape (enRun c) (enJob c) (enLine c a l + 116 * enFirst z + 116 * k + i)) *
        (enRaw (enAddress z + k) i - 32768) := by
  have w (k) (hk) := (Entry.mk (b := k) h ha hk).width l
  --> w : ∀ k < enDim (enV c), k / 28 < enWidth c (a / 4) l ∧ l < enPlanes c ↔ l ≤ last c a k
  have p := (ok_iff.1 hz).2.2.2.1
  --> p : ∀ k < 28 * enStop z - enDim (enV c), enDigit z (enDim (enV c) + k) = 32768
  trans ∑ k ∈ Ico (enFirst z * 28) (min (enWidth c (a / 4) l) (enStop z) * 28),
    high (word c l a k) * (enDigit z k - 32768)
  --> ⊢ product c l a z = ∑ k ∈ Ico (enFirst z * 28) (… * 28), high (word c l a k) * (↑(enDigit z k) - 32768)
  · refine sum_congr_of_eq_on_inter ?_ ?_ ?_ <;> intro k u v <;> simp only [mem_range, mem_Ico] at u v
    --> k : ℕ;  u : k < enDim (enV c)
    --> v : ¬(enFirst z * 28 ≤ k ∧ k < min (enWidth c (a / 4) l) (enStop z) * 28)
    --> ⊢ digit c l a k / 65536 * (↑(enDigit z k) - 32768) = 0
    · simp only [digit, ← w k u, enDigit]
      --> ⊢ (if k / 28 < enWidth c (a / 4) l ∧ l < enPlanes c then content c (word c l a k) else 0) / 65536 * (↑(if enFirst z ≤ k / 28 ∧ k / 28 < enStop z then enRaw (enAddress z + (k / 28 - enFirst z)) (k % 28) else 32768) - 32768) = 0
      split_ifs <;> simp; /-> h✝¹ : k / 28 < enWidth c (a / 4) l ∧ l < enPlanes c;  h✝ : enFirst z ≤ k / 28 ∧ k / 28 < enStop z  ⊢ content c (word c l a k) / 65536 = 0 ∨ ↑(enRaw (enAddress z + (k / 28 - enFirst z)) (k % 28)) - 32768 = 0 -/ omega
    --> k : ℕ;  u : enFirst z * 28 ≤ k ∧ k < min (enWidth c (a / 4) l) (enStop z) * 28
    --> v : ¬k < enDim (enV c)  ⊢ high (word c l a k) * (↑(enDigit z k) - 32768) = 0
    · rw [← Nat.add_sub_cancel' (not_lt.1 v), p _ (by omega)]; /-> ⊢ high (word c l a (enDim (enV c) + (k - enDim (enV c)))) * (↑32768 - 32768) = 0 -/ simp
    --> k : ℕ;  u : k < enDim (enV c);  v : enFirst z * 28 ≤ k ∧ k < min (enWidth c (a / 4) l) (enStop z) * 28
    --> ⊢ digit c l a k / 65536 * (↑(enDigit z k) - 32768) = high (word c l a k) * (↑(enDigit z k) - 32768)
    · simp [digit, content, hc, (w k u).1 (by omega)]
  --> ⊢ ∑ k ∈ Ico (enFirst z * 28) (… * 28), high (word c l a k) * (↑(enDigit z k) - 32768) = ∑ k ∈ range (min (enWidth c (a / 4) l) (enStop z) - enFirst z), …
  · rw [sum_Ico_eq_sum_range, ← Nat.sub_mul, ← sum_sum_range]
    --> ⊢ ∑ i ∈ …, ∑ j ∈ range 28, high (word c l a (enFirst z * 28 + (i * 28 + j))) * (↑(enDigit z (enFirst z * 28 + (i * 28 + j))) - 32768) = ∑ k ∈ range (min (enWidth c (a / 4) l) (enStop z) - enFirst z), …
    refine sum_eq fun k hk => sum_eq fun i hi => ?_
    --> k : ℕ;  hk : k < min (enWidth c (a / 4) l) (enStop z) - enFirst z;  i : ℕ;  hi : i < 28
    --> ⊢ high (word c l a (enFirst z * 28 + (k * 28 + i))) * (↑(enDigit z (enFirst z * 28 + (k * 28 + i))) - 32768) = …
    rw [word, enDigit, if_pos (by omega)]
    --> ⊢ high (tape (enRun c) (enJob c) (enLine c a l + 116 * ((enFirst z * 28 + (k * 28 + i)) / 28) + (enFirst z * 28 + (k * 28 + i)) % 28)) * (↑(enRaw (enAddress z + ((enFirst z * 28 + (k * 28 + i)) / 28 - enFirst z)) ((enFirst z * 28 + (k * 28 + i)) % 28)) - 32768) = …
    refine congr(high (tape _ _ $(?_)) * (enRaw $(?_) $(?_) - _)) <;> omega

theorem Rep.product {P} [DecidablePred P] (h : Ok c) (ha : a < enDim (enU c)) (hc : enCut c = 1)
    (hl : l < enPlanes c) (hz : enPieceOk z (enDim (enV c)) = 1) :
    Rep (2 ^ 62) (En.kernel P (tape (enRun c) (enJob c)) (116 * (enStart c (a / 4) l + enFirst z) + (29 * (a % 4) + 28))
      (8 * enAddress z + 31) ((min (enWidth c (a / 4) l) (enStop z) - enFirst z) % 64)) (product c l a z) := by
  obtain ⟨z₁, z₂, z₃, -, z₄⟩ := ok_iff.1 hz
  --> z₁ : enStop z < 64;  z₂ : enAddress z < 4294967296;  z₃ : 28 * enStop z < enDim (enV c) + 28
  --> z₄ : ∀ k < enStop z - enFirst z, enW (8 * (enAddress z + k) + 31) + 4398046511104 * ∑ i ∈ range 28, enRaw (enAddress z + k) i = 8358680908399640576
  have e (k) (hk : k < min (enWidth c (a / 4) l) (enStop z) - enFirst z) :=
    have e : Entry c a ((enFirst z + k) * 28) := ⟨h, ha, by omega⟩
    e.cell ((e.width l).1 (by omega))
  rw [product_eq h ha hc hl hz, Nat.mod_eq_of_lt (b := 64) (by omega),
    show 116 * _ + _ = enLine c a l + 116 * enFirst z + 28 by rw [enLine]; /-> ⊢ … = 116 * enStart c (a / 4) l + 29 * (a % 4) + 116 * enFirst z + 28 -/ omega]
  --> ⊢ Rep (2 ^ 62) (En.kernel P (tape (enRun c) (enJob c)) (enLine c a l + 116 * enFirst z + 28) (8 * enAddress z + 31) …) (∑ k ∈ range (min (enWidth c (a / 4) l) (enStop z) - enFirst z), ∑ i ∈ range 28, high (tape (enRun c) (enJob c) (enLine c a l + 116 * enFirst z + 116 * k + i)) * (↑(enRaw (enAddress z + k) i) - 32768))
  refine .kernel (fun o => by have := (e 0 o).1; omega) z₂ (by omega) (fun k hk => ?_) fun k hk => z₄ k (by omega)
  --> k : ℕ;  hk : k < min (enWidth c (a / 4) l) (enStop z) - enFirst z
  --> ⊢ Summed (tape (enRun c) (enJob c)) (enLine c a l + 116 * enFirst z + 116 * k)
  simpa [mul_add, add_assoc] using (e k hk).2.2.1 hc

theorem sum_range_lt {M} [AddCommMonoid M] (f : ℕ → M) (m n) :
    ∑ i ∈ range n, (if i < m then f i else 0) = ∑ i ∈ range (min m n), f i := by
  rw [← sum_filter]; congr; /-> ⊢ {a ∈ range n | a < m} = range (min m n) -/ grind

theorem Entry.dot_rep (h : Entry c a b) (hc : enKind c < 2) (e : j ≤ last c a b) (hn : j + enCut c ≤ n) (p) :
    Rep (2 ^ 60) (dotCode (enRun c) (enJob c) p c (a / 4) (29 * (a % 4) + 28) b j n)
      (dotSum c a b n j - (if j = 0 then 0 else 2 ^ 30) * dotSum c a b (j + enCut c) (j - 1)) := by
  obtain ⟨hj, ha, hb, -⟩ := (h.cell e).1
  --> hj : j < 8;  ha : a < 2 ^ 32;  hb : b < 2 ^ 32
  simp only [dotCode, dotSum, mul_sum, ← sum_sub_distrib, Nat.mod_eq_of_lt, hb, hj]
  obtain o | o := (enNT c).eq_zero_or_pos
  --> o : enNT c = 0  ⊢ (long)
  · rw [o]; exact .total nofun
  --> o : enNT c > 0  ⊢ (long)
  replace o := (ok_iff.1 (h.dot hc o)).1
  --> o : enNT c < 8  ⊢ (long)
  rw [Nat.mod_eq_of_lt o]
  refine .total fun t ht => ?_
  --> t : ℕ;  ht : t < enNT c  ⊢ (long)
  rw [Nat.mod_eq_of_lt (ht.trans o)]
  obtain ⟨-, r, q, -, planes, -⟩ := ok_iff.1 (h.term ht)
  --> r : enRun (enSource c t) = enRun c;  q : enJob (enSource c t) = if enKind c = 1 then 0 else enJob c
  --> planes : enLink c t % 8 = enPlanes (enSource c t)  ⊢ (long)
  obtain ⟨-, delta, cut, u, -⟩ := ok_iff.1 (h.dot hc ht)
  --> delta : 20 ≤ enDelta c t;  cut : enCut (enSource c t) = 1;  u : enU (enSource c t) = enU c  ⊢ (long)
  refine .total fun m hm => ?_
  --> m : ℕ;  hm : m < enPieces (enExtra c t + b)  ⊢ (long)
  have hz := (ok_iff.1 (h.columnOk hc ht)).2.2.2 m hm
  --> hz : enPieceOk (enPart (enExtra c t + b) m) (enDim (enV (enSource c t))) = 1  ⊢ (long)
  have n8 : min n (enPlanes (enSource c t)) < 8 := by omega
  simp only [Nat.mod_eq_of_lt (hm.trans (Nat.mod_lt _ (by simp))), planes, Nat.mod_eq_of_lt n8, h.strip ht ha]
  generalize enPart _ m = z at hz
  --> z : ℕ;  hz : enPieceOk z (enDim (enV (enSource c t))) = 1  ⊢ (long)
  refine (congrArg _ ?_).mp (Rep.total fun l hl => Rep.window (z := product (enSource c t) l a z) ?_ (fun e => ?_) ?_)
  · rw [sum_sub_distrib, sum_range_lt]
    clear * - n8 hn hj
    refine congr($(sum_eq fun l _ => congrArg _ (by omega)) - $(?_))
    --> ⊢ ∑ i ∈ range (min (if j = 0 then 0 else j + enCut c) (min n (enPlanes (enSource c t)))), 2 ^ 30 * rnd (product (enSource c t) i a z) (enPoint z + (enDelta c t + 30 * (7 - j)) + 30 * (i % 8) + 30) = ∑ i ∈ range (min (j + enCut c) (enPlanes (enSource c t))), (if j = 0 then 0 else 2 ^ 30) * rnd (product (enSource c t) i a z) (enPoint z + (enDelta c t + 30 * (7 - (j - 1))) + 30 * i)
    split; /-> h✝ : j = 0  ⊢ ∑ x ∈ range (min 0 (min n (enPlanes (enSource c t)))), 2 ^ 30 * rnd (product (enSource c t) x a z) (… + 30 * (x % 8) + 30) = ∑ x ∈ …, 0 * rnd (product (enSource c t) x a z) (… + 30 * x) -/ simp
    --> h✝ : ¬j = 0
    --> ⊢ ∑ x ∈ range (min (j + enCut c) (min n (enPlanes (enSource c t)))), 2 ^ 30 * rnd (product (enSource c t) x a z) (… + 30 * (x % 8) + 30) = ∑ x ∈ …, 2 ^ 30 * rnd (product (enSource c t) x a z) (… + 30 * x)
    rw [← min_assoc, min_eq_left hn]
    --> ⊢ ∑ x ∈ …, 2 ^ 30 * rnd (product (enSource c t) x a z) (enPoint z + (enDelta c t + 30 * (7 - j)) + 30 * (x % 8) + 30) = ∑ x ∈ range (min (j + enCut c) (enPlanes (enSource c t))), …
    exact sum_eq fun l _ => congr(_ * rnd _ $(by omega))
  --> l : ℕ;  hl : l < min n (enPlanes (enSource c t))
  --> ⊢ Rep (2 ^ 62) (productCode (enRun c) (enJob c) p c (116 * (enStart (enSource c t) (a / 4) l + enFirst z) + (29 * (a % 4) + 28)) (8 * enAddress z + 31) ((min (enWidth (enSource c t) (a / 4) l) (enStop z) - enFirst z) % 64)) (product (enSource c t) l a z)
  · have k P [DecidablePred P] := Rep.product (P := P) (h.source ht) (u ▸ h.row) cut (lt_min_iff.1 hl).2 hz
    --> k : ∀ (P : ℕ → Prop) [inst : DecidablePred P], Rep (2 ^ 62) (kernel P (tape (enRun (enSource c t)) (enJob (enSource c t))) (116 * (enStart (enSource c t) (a / 4) l + enFirst z) + (29 * (a % 4) + 28)) (8 * enAddress z + 31) ((min (enWidth (enSource c t) (a / 4) l) (enStop z) - enFirst z) % 64)) (product (enSource c t) l a z)
    rw [r, q] at k
    --> k : ∀ (P : ℕ → Prop) [inst : DecidablePred P], Rep (2 ^ 62) (kernel P (tape (enRun c) (if enKind c = 1 then 0 else enJob c)) … (8 * enAddress z + 31) …) (product (enSource c t) l a z)
    rw [productCode]; split
    --> h✝ : enJob c ≠ 0 ∧ enKind c = 1
    --> ⊢ Rep (2 ^ 62) (kernel (fun x => True) (tape (enRun c) 0) … (8 * enAddress z + 31) …) (product (enSource c t) l a z)
    · rw [if_pos ‹_ ∧ _›.2] at k; /-> k : ∀ (P : ℕ → Prop) [inst : DecidablePred P], Rep (2 ^ 62) (kernel P (tape (enRun c) 0) … (8 * enAddress z + 31) …) (product (enSource c t) l a z) -/ apply k
    --> h✝ : ¬(enJob c ≠ 0 ∧ enKind c = 1)
    --> ⊢ Rep (2 ^ 62) (kernel (fun x => x < p) (tape (enRun c) (enJob c)) … (8 * enAddress z + 31) …) (product (enSource c t) l a z)
    · rw [ite_eq_right_iff.2 (by omega)] at k; /-> k : ∀ (P : ℕ → Prop) [inst : DecidablePred P], Rep (2 ^ 62) (kernel P (tape (enRun c) (enJob c)) … (8 * enAddress z + 31) …) (product (enSource c t) l a z) -/ apply k
  --> l : ℕ;  hl : l < min n (enPlanes (enSource c t))
  --> e : min (enWidth (enSource c t) (a / 4) l) (enStop z) ≤ enFirst z  ⊢ product (enSource c t) l a z = 0
  · rw [product_eq (h.source ht) (u ▸ h.row) cut (lt_min_iff.1 hl).2 hz, Nat.sub_eq_zero_of_le e]; /-> ⊢ ∑ k ∈ range 0, ∑ i ∈ range 28, high (tape (enRun (enSource c t)) (enJob (enSource c t)) (enLine (enSource c t) a l + 116 * enFirst z + 116 * k + i)) * (↑(enRaw (enAddress z + k) i) - 32768) = 0 -/ rfl
  --> l : ℕ;  hl : l < min n (enPlanes (enSource c t))
  --> ⊢ (if j = 0 then 0 else j + enCut c) ≤ l → 230 ≤ enPoint z + (enDelta c t + 30 * (7 - j)) + 30 * (l % 8)
  · split <;> omega

theorem cut_lt (c) : enCut c < 2 := Nat.mod_lt _ two_pos

theorem times_zero (w s) : times w 0 s = 0 := by simp [times, limbs]

theorem Entry.mix_rep (h : Entry c a b) (hc : ¬enKind c < 2) (e : j ≤ last c a b) (p l) :
    Rep (2 ^ 60) (mixCode (enRun c) (enJob c) p c a b j l)
      (diff (fun j => ∑ t ∈ range (enNT c), times (enExtra c t) (digit (enSource c t) l b a) (j + 2 - l)) j) := by
  obtain ⟨hj, -, hb, -⟩ := (h.cell e).1
  --> hj : j < 8;  hb : b < 2 ^ 32
  rw [diff_sum]
  --> ⊢ Rep (2 ^ 60) … (∑ i ∈ range (enNT c), diff (fun j => times (enExtra c i) (digit (enSource c i) l b a) (j + 2 - l)) j)
  refine .total fun t ht => ?_
  --> t : ℕ;  ht : t < enNT c  ⊢ (long)
  obtain ⟨-, r, q, -, planes, -⟩ := ok_iff.1 (h.term ht)
  --> r : enRun (enSource c t) = enRun c;  q : enJob (enSource c t) = if enKind c = 1 then 0 else enJob c
  --> planes : enLink c t % 8 = enPlanes (enSource c t)  ⊢ (long)
  obtain ⟨cut, -, -, -, w⟩ := ok_iff.1 (h.mix hc ht)
  --> cut : enCut (enSource c t) + 2 = enKind c
  --> w : enWindowsOk (enExtra c t) (enPlanes c) (enCoef c t * enRatio c t) = 1  ⊢ (long)
  have s := h.mix_source hc ht
  --> s : Entry (enSource c t) b a  ⊢ (long)
  simp only [h.strip ht hb, planes, s.width, show (j % 8 + 2 - l) % 2 ^ 32 = j + 2 - l by clear * - hj; omega]
  by_cases e : l ≤ last (enSource c t) b a
  --> e : l ≤ last (enSource c t) b a  ⊢ (long)
  · rw [if_pos e]
    refine .guarded (.times w ?_ (s.digit_le l).2 (by split <;> simp) j l)
    --> ⊢ ↑(if enKind c = 2 then tape (enRun c) (enJob c) (116 * enStart (enSource c t) (b / 4) l + (116 * (a / 28) + 29 * (b % 4) + a % 28)) / 32 + 536838144 else tape (enRun c) (enJob c) (116 * enStart (enSource c t) (b / 4) l + (116 * (a / 28) + 29 * (b % 4) + a % 28)) / 2 ^ 21 * 65536 + 2 ^ 29) = digit (enSource c t) l b a + 2 ^ 58 + 2 ^ 29
    rw [digit, if_pos e, word, r, q, if_neg (show enKind c ≠ 1 by omega), enLine, add_comm (116 * (a / 28)), content]
    simp only [add_assoc, high, signed]
    have := cut_lt (enSource c t)
    --> this : enCut (enSource c t) < 2  ⊢ (long)
    clear * - cut this; split_ifs <;> omega
  --> e : ¬l ≤ last (enSource c t) b a  ⊢ (long)
  · simp [e, digit, times_zero, diff, Rep]

theorem sum_digits {M} [AddCommMonoid M] (f : ℕ → ℤ → M) (h : ∀ l, f l 0 = 0)
    (e : m = n ∨ last c a b < m ∧ last c a b < n) :
    ∑ l ∈ range m, f l (digit c l a b) = ∑ l ∈ range n, f l (digit c l a b) := by
  refine sum_congr_of_eq_on_inter ?_ ?_ fun _ _ _ => rfl <;> simp only [mem_range] <;> intros <;>
    rw [digit, if_neg (by omega), h]

theorem Entry.sum_rep (h : Entry c a b) (e : j ≤ last c a b) (hn : Layers c a b n) (p) :
    Rep (2 ^ 60) (sumCode (enRun c) (enJob c) p c (a / 4) (a % 4) b j (level c a b) n)
      (if j < (level c a b - 128) / 30 + 1 then diff (rounded c a b) j else 0) := by
  rw [sumCode]
  by_cases o : j < (level c a b - 128) / 30 + 1
  swap; rw [if_pos (by omega), if_neg o]; /-> o : ¬j < (level c a b - 128) / 30 + 1  ⊢ Rep (2 ^ 60) (2 ^ 60) 0 -/ simp [Rep]
  --> o : j < (level c a b - 128) / 30 + 1  ⊢ (long)
  rw [if_neg (by omega), if_pos o]
  unfold rounded
  by_cases hc : enKind c < 2 <;> simp only [hc, true_and, false_and, ↓reduceIte, Nat.div_add_mod]
  --> hc : enKind c < 2
  --> ⊢ Rep (2 ^ 60) (if level c a b < 30 * j + 158 then dotCode (enRun c) (enJob c) p c (a / 4) (29 * (a % 4) + 28) b j ((level c a b + enUse c - 128) / 30 + 1) else dotCode (enRun c) (enJob c) p c (a / 4) (29 * (a % 4) + 28) b j (j + 1 + enCut c)) (diff (fun j => dotSum c a b (if level c a b < 30 * j + 158 then used c a b else j + 1 + enCut c) j) j)
  · rw [← apply_ite, ← used]
    --> ⊢ Rep (2 ^ 60) (dotCode (enRun c) (enJob c) p c (a / 4) (29 * (a % 4) + 28) b j …) (diff (fun j => dotSum c a b (if level c a b < 30 * j + 158 then used c a b else j + 1 + enCut c) j) j)
    have := cut_lt c
    --> this : enCut c < 2
    refine fun x => (h.dot_rep hc e (by rw [used]; split <;> omega) p x).trans ?_
    --> x : dotCode (enRun c) (enJob c) p c (a / 4) (29 * (a % 4) + 28) b j (if level c a b < 30 * j + 158 then used c a b else j + 1 + enCut c) < 2 ^ 64
    --> ⊢ ↑(2 ^ 60) + (… - (if j = 0 then 0 else 2 ^ 30) * dotSum c a b (j + enCut c) (j - 1)) = ↑(2 ^ 60) + diff (fun j => dotSum c a b (if level c a b < 30 * j + 158 then used c a b else j + 1 + enCut c) j) j
    rw [diff]
    --> ⊢ … = ↑(2 ^ 60) + (… - (if j = 0 then 0 else 2 ^ 30) * dotSum c a b (if level c a b < 30 * (j - 1) + 158 then used c a b else j - 1 + 1 + enCut c) (j - 1))
    rcases j with _ | j
    --> e : 0 ≤ last c a b;  o : 0 < (level c a b - 128) / 30 + 1
    --> x : dotCode (enRun c) (enJob c) p c (a / 4) (29 * (a % 4) + 28) b 0 (if level c a b < 30 * 0 + 158 then used c a b else 0 + 1 + enCut c) < 2 ^ 64
    --> ⊢ ↑(2 ^ 60) + (dotSum c a b (if level c a b < 30 * 0 + 158 then used c a b else 0 + 1 + enCut c) 0 - (if 0 = 0 then 0 else 2 ^ 30) * dotSum c a b (0 + enCut c) (0 - 1)) = ↑(2 ^ 60) + (dotSum c a b (if level c a b < 30 * 0 + 158 then used c a b else 0 + 1 + enCut c) 0 - (if 0 = 0 then 0 else 2 ^ 30) * dotSum c a b (if level c a b < 30 * (0 - 1) + 158 then used c a b else 0 - 1 + 1 + enCut c) (0 - 1))
    · simp
    --> e : j + 1 ≤ last c a b;  o : j + 1 < (level c a b - 128) / 30 + 1
    --> x : dotCode (enRun c) (enJob c) p c (a / 4) (29 * (a % 4) + 28) b (j + 1) (if level c a b < 30 * (j + 1) + 158 then used c a b else j + 1 + 1 + enCut c) < 2 ^ 64
    --> ⊢ (long)
    · simp [show ¬level c a b < 30 * j + 158 by omega]
  --> hc : ¬enKind c < 2
  --> ⊢ Rep (2 ^ 60) (if n = 1 then mixCode (enRun c) (enJob c) p c a b j 0 else total (2 ^ 60) n (mixCode (enRun c) (enJob c) p c a b j)) (diff (fun j => ∑ t ∈ range (enNT c), ∑ l ∈ range (enPlanes (enSource c t)), times (enExtra c t) (digit (enSource c t) l b a) (j + 2 - l)) j)
  · have (j t) (ht : t < enNT c) := sum_digits (c := enSource c t) (a := b) (b := a) (m := enPlanes (enSource c t))
      (n := n) (fun l z => times (enExtra c t) z (j + 2 - l)) (fun _ => times_zero ..) <| .inr <| by
        --> e : j✝ ≤ last c a b;  o : j✝ < (level c a b - 128) / 30 + 1;  t : ℕ;  ht : t < enNT c
        --> ⊢ last (enSource c t) b a < enPlanes (enSource c t) ∧ last (enSource c t) b a < n
        obtain ⟨-, f, u, v, -⟩ := ok_iff.1 (h.mix hc ht)
        --> f : enFine (enSource c t) + enKeep (enSource c t) ≤ enFinest c;  u : enU (enSource c t) = enV c
        --> v : enV (enSource c t) = enU c
        refine ⟨(h.mix_source hc ht).last_lt, (Nat.div_le_div_right ?_).trans_lt (hn.resolve_left hc)⟩
        --> ⊢ enLevel (enSource c t) (b / 4) + enBit (enV (enSource c t)) (28 * (a / 28)) + enKeep (enSource c t) - 128 ≤ enFinest c + enBit (enU c) (28 * (a / 4 / 7)) + enBit (enV c) (28 * (b / 28)) - 128
        have := h.bits.2.2.2.2.1
        --> this : enBit (enV c) (4 * (b / 4)) ≤ enBit (enV c) (28 * (b / 28))
        rw [enLevel, u, v, show a / 4 / 7 = a / 28 by omega]; /-> ⊢ enFine (enSource c t) + enBit (enV c) (4 * (b / 4)) + enBit (enU c) (28 * (a / 28)) + enKeep (enSource c t) - 128 ≤ enFinest c + enBit (enU c) (28 * (a / 28)) + enBit (enV c) (28 * (b / 28)) - 128 -/ omega
    --> this : ∀ (j t : ℕ), t < enNT c → ∑ l ∈ range (enPlanes (enSource c t)), times (enExtra c t) (digit (enSource c t) l b a) (j + 2 - l) = ∑ l ∈ range n, times (enExtra c t) (digit (enSource c t) l b a) (j + 2 - l)
    simp only [sum_eq (this _), sum_comm (t := range n), diff_sum (n := n)]
    --> ⊢ Rep (2 ^ 60) … (∑ i ∈ range n, diff (fun x => ∑ x_1 ∈ range (enNT c), times (enExtra c x_1) (digit (enSource c x_1) i b a) (x + 2 - i)) j)
    split
    --> h✝ : n = 1  ⊢ Rep (2 ^ 60) (mixCode (enRun c) (enJob c) p c a b j 0) …
    · rw [‹n = 1›, sum_range_one]; /-> ⊢ Rep (2 ^ 60) … (diff (fun x => ∑ x_1 ∈ range (enNT c), times (enExtra c x_1) (digit (enSource c x_1) 0 b a) (x + 2 - 0)) j) -/ exact h.mix_rep hc e p 0
    --> h✝ : ¬n = 1  ⊢ Rep (2 ^ 60) (total (2 ^ 60) n …) …
    · exact .total fun l _ => h.mix_rep hc e p l

end
end SB.En

end

section -- En.Error


/-! The stored entries are close to the exact values of the nodes. -/

namespace SB.En
open Numerics Finset
noncomputable section

def upTo (c a b n : ℕ) : ℝ := ∑ l ∈ range n, digit c l a b * enHalf (30 * l)

def stored (c a b : ℕ) : ℝ := upTo c a b (last c a b + 1)

def column (y k : ℕ) : ℝ := ∑ m ∈ range (enPieces y), enHalf (enPoint (enPart y m)) * (enDigit (enPart y m) k - 32768)

/-- Term `t` of node `c`, if its source is `f`. -/
def input (c t a b : ℕ) (f : ℕ → ℕ → ℝ) : ℝ :=
  if enKind c < 2 then ∑ k ∈ range (enDim (enV (enSource c t))), f a k * column (enExtra c t + b) k
  else enCoef c t * f b a

def seen (c t a b x y : ℕ) : ℝ :=
  if enKind c < 2 then upTo (enSource c t) x y (used c a b) else stored (enSource c t) x y

def ideal (c a b : ℕ) : ℝ := unit c + ∑ t ∈ range (enNT c),
  if enSource c t < c then enRatio c t * input c t a b fun x y => ideal (enSource c t) x y else 0

def exact (c a b : ℕ) : ℝ := enScale c / 2 ^ 58 * ideal c a b

variable {c t a b n : ℕ}

theorem Ok.ideal_eq (h : Ok c) :
    ideal c a b = unit c + ∑ t ∈ range (enNT c), enRatio c t * input c t a b (ideal (enSource c t)) := by
  rw [ideal, sum_eq fun t ht => if_pos (h.source_lt ht)]

theorem Ok.exact_eq (h : Ok c) (a b) :
    exact c a b = enScale c / 2 ^ 58 * unit c + ∑ t ∈ range (enNT c), input c t a b (exact (enSource c t)) := by
  rw [exact, h.ideal_eq, mul_add, mul_sum]
  --> ⊢ enScale c / 2 ^ 58 * ↑(unit c) + ∑ i ∈ range (enNT c), enScale c / 2 ^ 58 * (enRatio c i * input c i a b (ideal (enSource c i))) = …
  refine congrArg _ (sum_eq fun t ht => ?_)
  --> t : ℕ;  ht : t < enNT c
  --> ⊢ enScale c / 2 ^ 58 * (enRatio c t * input c t a b (ideal (enSource c t))) = …
  have := congrArg enHalf (ok_iff.1 (h.term ht)).2.2.2.2.2.1
  --> this : enHalf (enDelta c t + enSc c) = enHalf (enSc (enSource c t) + 64)
  rw [half_add, half_add, ← div_eq_iff (half_pos' 64).ne', enHalf.eq_1 64] at this
  --> this : enHalf (enDelta c t) * enHalf (enSc c) / (1 / 2 ^ 64) = enHalf (enSc (enSource c t))
  simp only [input, exact, enScale, enRatio, ← this, mul_ite, mul_sum]
  exact if_congr .rfl (sum_eq fun _ _ => by ring1) (by ring1)

theorem upTo_eq (h : last c a b < n) : upTo c a b n = stored c a b :=
  sum_digits (fun l z => z * enHalf (30 * l)) (by simp) (.inr ⟨h, lt_add_one _⟩)

theorem upTo_near {M : ℤ} (h : ∀ l ≠ 0, |digit c l a b| ≤ M) (hn : n ≠ 0) :
    |upTo c a b n - stored c a b| ≤ 1.01 * M * enHalf (30 * n) := by
  have this (k) : |upTo c a b n - upTo c a b (n + k)| ≤ 1.01 * M * (enHalf (30 * n) - enHalf (30 * (n + k))) := by
    induction k with
    --> ⊢ |upTo c a b n - upTo c a b (n + 0)| ≤ 1.01 * ↑M * (enHalf (30 * n) - enHalf (30 * (n + 0)))
    | zero => simp
    | succ k ih =>
      --> ih : |upTo c a b n - upTo c a b (n + k)| ≤ 1.01 * ↑M * (enHalf (30 * n) - enHalf (30 * (n + k)))
      --> ⊢ |upTo c a b n - upTo c a b (n + (k + 1))| ≤ 1.01 * ↑M * (enHalf (30 * n) - enHalf (30 * (n + (k + 1))))
      have := h (n + k) (by omega)
      --> this : |digit c (n + k) a b| ≤ M
      rify at this
      --> this : |↑(digit c (n + k) a b)| ≤ ↑M
      have p := half_pos' (30 * (n + k))
      --> p : 0 < enHalf (30 * (n + k))
      have q := mul_nonneg ((abs_nonneg _).trans this) p.le
      --> q : 0 ≤ ↑M * enHalf (30 * (n + k))
      unfold upTo at *
      --> ih : |∑ l ∈ range n, ↑(digit c l a b) * enHalf (30 * l) - ∑ l ∈ range (n + k), ↑(digit c l a b) * enHalf (30 * l)| ≤ …
      --> ⊢ |∑ l ∈ range n, ↑(digit c l a b) * enHalf (30 * l) - ∑ l ∈ range (n + (k + 1)), ↑(digit c l a b) * enHalf (30 * l)| ≤ …
      grw [← add_assoc, sum_range_succ, ← sub_sub, abs_sub, ih, abs_mul, this, abs_of_pos p, Nat.mul_add_one, half_add,
        enHalf.eq_1 30]
      --> ⊢ 1.01 * ↑M * (enHalf (30 * n) - enHalf (30 * (n + k))) + ↑M * enHalf (30 * (n + k)) ≤ 1.01 * ↑M * (enHalf (30 * n) - enHalf (30 * (n + k)) * (1 / 2 ^ 30))
      linarith
  have p := (abs_nonneg _).trans (h n hn)
  --> p : 0 ≤ M
  grw [← upTo_eq (n := n + last c a b) (by omega), this, ← half_pos' (30 * (n + _)), sub_zero]

theorem Entry.rounded_near (h : Entry c a b) {j} (e : j ≤ last c a b) (hj : level c a b < 30 * j + 158) :
    |rounded c a b j * enHalf (30 * j) - ∑ t ∈ range (enNT c), enRatio c t * input c t a b (seen c t a b)| ≤
      enCount c * (enHalf (30 * j) / 2) := by
  have p := half_pos' (30 * j)
  --> p : 0 < enHalf (30 * j)
  by_cases hc : enKind c < 2 <;>
    simp only [rounded, input, seen, enCount, dotSum, hc, hj, ↓reduceIte, Int.cast_sum, Nat.cast_sum, sum_mul] <;>
    refine sum_near fun t ht => ?_
  --> hc : enKind c < 2;  t : ℕ;  ht : t < enNT c  ⊢ (long)
  · have cut := (ok_iff.1 (h.dot hc ht)).2.2.1
    --> cut : enCut (enSource c t) = 1  ⊢ (long)
    have this (k hk) : upTo (enSource c t) a k (used c a b) = upTo _ a k (min (used c a b) (enPlanes (enSource c t))) :=
      sum_digits (fun l z => z * enHalf (30 * l)) (by simp) (by have := (h.dot_source (k := k) hc ht hk).last_lt; /-> k : ℕ;  hk : k < enDim (enV (enSource c t));  this : last (enSource c t) a k < enPlanes (enSource c t)  ⊢ used c a b = min (used c a b) (enPlanes (enSource c t)) ∨ last (enSource c t) a k < used c a b ∧ last (enSource c t) a k < min (used c a b) (enPlanes (enSource c t)) -/ omega)
    --> this : ∀ k < enDim (enV (enSource c t)), upTo (enSource c t) a k (used c a b) = upTo (enSource c t) a k (min (used c a b) (enPlanes (enSource c t)))
    --> ⊢ (long)
    rw [sum_eq fun k hk => congrArg (· * column (enExtra c t + b) k) (this k hk)]
    simp only [upTo, column, mul_sum]
    simp only [sum_mul, mul_sum, sum_comm (s := range (enDim _))]
    refine (sum_near fun m _ => sum_near (e := fun _ => enHalf (30 * j) / 2) fun l _ => ?_).trans ?_
    --> m : ℕ;  x✝¹ : m < enPieces (enExtra c t + b);  l : ℕ
    --> x✝ : l < min (used c a b) (enPlanes (enSource c t))
    --> ⊢ |↑(rnd (product (enSource c t) l a (enPart (enExtra c t + b) m)) (enPoint (enPart (enExtra c t + b) m) + (enDelta c t + 30 * (7 - j)) + 30 * l)) * enHalf (30 * j) - ∑ x ∈ range (enDim (enV (enSource c t))), enRatio c t * (↑(digit (enSource c t) l a x) * enHalf (30 * l) * (enHalf (enPoint (enPart (enExtra c t + b) m)) * (↑(enDigit (enPart (enExtra c t + b) m) x) - 32768)))| ≤ enHalf (30 * j) / 2
    · rw [div_eq_inv_mul, ← div_le_iff₀ p, ← abs_of_pos p, ← abs_div, abs_of_pos p, sub_div, mul_div_cancel_right₀ _ p.ne',
        abs_sub_comm, ← one_div, rnd]
      --> ⊢ |(∑ x ∈ range (enDim (enV (enSource c t))), …) / enHalf (30 * j) - ↑(round (↑(product (enSource c t) l a (enPart (enExtra c t + b) m)) * 2 ^ (290 - ↑(enPoint (enPart (enExtra c t + b) m) + (enDelta c t + 30 * (7 - j)) + 30 * l))))| ≤ 1 / 2
      refine le_of_eq_of_le (congrArg (|· - _|) ?_) (abs_sub_round _)
      --> ⊢ (∑ x ∈ range (enDim (enV (enSource c t))), enRatio c t * (↑(digit (enSource c t) l a x) * enHalf (30 * l) * (enHalf (enPoint (enPart (enExtra c t + b) m)) * (↑(enDigit (enPart (enExtra c t + b) m) x) - 32768)))) / enHalf (30 * j) = ↑(product (enSource c t) l a (enPart (enExtra c t + b) m)) * 2 ^ (290 - ↑(enPoint (enPart (enExtra c t + b) m) + (enDelta c t + 30 * (7 - j)) + 30 * l))
      simp only [product, Int.cast_sum, sum_div, sum_mul]
      --> ⊢ ∑ i ∈ range (enDim (enV (enSource c t))), enRatio c t * (↑(digit (enSource c t) l a i) * enHalf (30 * l) * (… * (↑(enDigit (enPart (enExtra c t + b) m) i) - 32768))) / enHalf (30 * j) = ∑ i ∈ range (enDim (enV (enSource c t))), ↑(digit (enSource c t) l a i / 65536 * (↑(enDigit (enPart (enExtra c t + b) m) i) - 32768)) * …
      refine sum_eq fun k _ => ?_
      --> k : ℕ;  x✝ : k < enDim (enV (enSource c t))
      --> ⊢ enRatio c t * (↑(digit (enSource c t) l a k) * enHalf (30 * l) * (… * (↑(enDigit (enPart (enExtra c t + b) m) k) - 32768))) / enHalf (30 * j) = ↑(digit (enSource c t) l a k / 65536 * (↑(enDigit (enPart (enExtra c t + b) m) k) - 32768)) * …
      obtain ⟨x, d⟩ : 65536 ∣ digit (enSource c t) l a k := by rw [digit]; /-> ⊢ 65536 ∣ if l ≤ last (enSource c t) a k then content (enSource c t) (word (enSource c t) l a k) else 0 -/ split <;> simp [content, cut]
      have := (h.cell e).1.1
      --> this : j < 8
      generalize enPoint _ = s
      --> s : ℕ
      --> ⊢ enRatio c t * (… * (enHalf s * …)) / enHalf (30 * j) = … * 2 ^ (290 - ↑(s + (enDelta c t + 30 * (7 - j)) + 30 * l))
      rw [d, Int.mul_ediv_cancel_left _ (by simp),
        show (290 - (_ : ℕ) : ℤ) = (80 + 30 * j : ℕ) - (s + enDelta c t + 30 * l : ℕ) by omega, zpow_natCast_sub_natCast₀ two_ne_zero]
      --> ⊢ enRatio c t * (↑(65536 * x) * enHalf (30 * l) * …) / enHalf (30 * j) = ↑(x * …) * (2 ^ (80 + 30 * j) / 2 ^ (s + enDelta c t + 30 * l))
      push_cast [enRatio, enHalf]; /-> ⊢ 18446744073709551616 * (1 / 2 ^ enDelta c t) * (65536 * ↑x * (1 / 2 ^ (30 * l)) * (1 / 2 ^ s * …)) / (1 / 2 ^ (30 * j)) = ↑x * … * … -/ field
    --> ⊢ ∑ i ∈ range (enPieces (enExtra c t + b)), ∑ i ∈ range (min (used c a b) (enPlanes (enSource c t))), enHalf (30 * j) / 2 ≤ ↑(enM (enUses c t) * enPlanes (enSource c t)) * (enHalf (30 * j) / 2)
    · grw [← (ok_iff.1 (h.columnOk hc ht)).2.2.1, ← min_le_right (used c a b) (enPlanes _)]
      --> ⊢ … ≤ ↑(enPieces (enExtra c t + b) * min (used c a b) (enPlanes (enSource c t))) * (enHalf (30 * j) / 2)
      simp [mul_assoc]
  --> hc : ¬enKind c < 2;  t : ℕ;  ht : t < enNT c
  --> ⊢ |∑ i ∈ range (enPlanes (enSource c t)), ↑(times (enExtra c t) (digit (enSource c t) i b a) (j + 2 - i)) * enHalf (30 * j) - enRatio c t * (enCoef c t * stored (enSource c t) b a)| ≤ ↑(4 * enPlanes (enSource c t)) * (enHalf (30 * j) / 2)
  · have s := h.mix_source hc ht
    --> s : Entry (enSource c t) b a
    rw [← upTo_eq s.last_lt, ← mul_assoc, mul_comm (enRatio c t), upTo, mul_sum]
    --> ⊢ |… - ∑ i ∈ range (enPlanes (enSource c t)), enCoef c t * enRatio c t * (↑(digit (enSource c t) i b a) * enHalf (30 * i))| ≤ …
    grw [sum_near fun l _ => times_near (ok_iff.1 (h.mix hc ht)).2.2.2.2 (e.trans_lt h.last_lt) (s.digit_le l).1 l]
    --> ⊢ ∑ i ∈ range (enPlanes (enSource c t)), 2 * enHalf (30 * j) ≤ …
    simp; /-> ⊢ ↑(enPlanes (enSource c t)) * (2 * enHalf (30 * j)) ≤ 4 * ↑(enPlanes (enSource c t)) * (enHalf (30 * j) / 2) -/ linarith

theorem Entry.level_le (h : Entry c a b) : level c a b + enKeep c ≤ 30 * last c a b + 157 := by
  have ⟨_, _, _, _, _⟩ := h.bits.2
  --> left✝³ : enBit (enV c) b ≠ 0;  left✝² : enBit (enV c) b < 256
  --> left✝¹ : enBit (enV c) b ≤ enBit (enV c) (4 * (b / 4))
  --> left✝ : enBit (enV c) (4 * (b / 4)) ≤ enBit (enV c) (28 * (b / 28))
  --> right✝ : enHalf (enBit (enV c) b) ≤ enX (enV c) b
  rw [level, last, enLast]; /-> ⊢ enLevel c (a / 4) + enBit (enV c) b + enKeep c ≤ 30 * ((enLevel c (a / 4) + enBit (enV c) (28 * (b / 28)) + enKeep c - 128) / 30) + 157 -/ omega

theorem Entry.stored_near (h : Entry c a b) {j} (hj : j = (level c a b - 128) / 30) :
    |stored c a b - (unit c + rounded c a b j * enHalf (30 * j))| ≤ 32768 * enCut c * enHalf (30 * last c a b) := by
  let r (l) := signed (word c l a b) - content c (word c l a b)
  have (l) (e : l < last c a b + 1) : digit c l a b =
      (if l = 0 then unit c else 0) + (if l < j + 1 then diff (rounded c a b) l else 0) - diff r l := by
    replace e := Nat.le_of_lt_succ e
    --> e : l ≤ last c a b
    obtain ⟨-, o, -, p, k, n, w, back, hn⟩ := h.cell e
    --> o : word c l a b < 2 ^ 64;  p k n : ℕ
    --> w : word c l a b = finish (enRun c) (enJob c) p c l k (sumCode (enRun c) (enJob c) p c (a / 4) (a % 4) b l (level c a b) n)
    --> back : l = 0 ∨ tape (enRun c) (enJob c) k = word c (l - 1) a b;  hn : Layers c a b n
    have := finish_eq w o (h.sum_rep e hn p)
    --> this : signed (word c l a b) = (if l < (level c a b - 128) / 30 + 1 then diff (rounded c a b) l else 0) + if l = 0 then unit c else 2 ^ 30 * (signed (tape (enRun c) (enJob c) k) - content c (tape (enRun c) (enJob c) k))
    rw [diff.eq_1 r, hj, digit, if_pos e]
    --> ⊢ content c (word c l a b) = ((if l = 0 then unit c else 0) + if l < (level c a b - 128) / 30 + 1 then diff (rounded c a b) l else 0) - (r l - (if l = 0 then 0 else 2 ^ 30) * r (l - 1))
    by_cases z : l = 0
    --> z : l = 0
    · simp only [if_pos z, r] at this ⊢; /-> this : signed (word c l a b) = (if l < (level c a b - 128) / 30 + 1 then diff (rounded c a b) l else 0) + unit c  ⊢ content c (word c l a b) = (unit c + …) - (signed (word c l a b) - content c (word c l a b) - 0 * (signed (word c (l - 1) a b) - content c (word c (l - 1) a b))) -/ linear_combination this
    --> z : ¬l = 0
    · simp only [if_neg z, r, back.resolve_left z] at this ⊢; /-> this : signed (word c l a b) = … + 2 ^ 30 * (signed (word c (l - 1) a b) - content c (word c (l - 1) a b))  ⊢ content c (word c l a b) = (0 + …) - (signed (word c l a b) - content c (word c l a b) - 2 ^ 30 * (signed (word c (l - 1) a b) - content c (word c (l - 1) a b))) -/ linear_combination this
  rw [stored, upTo, sum_eq fun l e => congrArg (fun z : ℤ => z * enHalf (30 * l)) (this l e)]
  --> ⊢ |∑ i ∈ range (last c a b + 1), ↑(((if i = 0 then unit c else 0) + if i < j + 1 then diff (rounded c a b) i else 0) - diff r i) * enHalf (30 * i) - …| ≤ …
  push_cast [sub_mul, add_mul, ite_mul, zero_mul, sum_sub_distrib, sum_add_distrib, sum_range_lt,
    min_eq_left (show j + 1 ≤ last c a b + 1 by have := h.level_le; omega), sum_diff]
  --> ⊢ |(∑ x ∈ range (last c a b + 1), if x = 0 then ↑(unit c) * enHalf (30 * x) else 0) + … - ↑(r (last c a b)) * enHalf (30 * last c a b) - (↑(unit c) + ↑(rounded c a b j) * enHalf (30 * j))| ≤ …
  simp [enHalf.eq_1 0, abs_of_pos, half_pos']
  --> ⊢ |↑(r (last c a b))| ≤ 32768 * ↑(enCut c)
  norm_cast
  --> ⊢ |r (last c a b)| ≤ ↑(32768 * enCut c)
  have := cut_lt c
  --> this : enCut c < 2
  simp only [r, content, abs_le, high, signed]
  --> ⊢ (-↑(32768 * enCut c) ≤ ↑(word c (last c a b) a b / 32) - (2 ^ 58 + 2 ^ 15) - if enCut c = 1 then 65536 * (↑(word c (last c a b) a b / 2 ^ 21) - 2 ^ 42) else ↑(word c (last c a b) a b / 32) - (2 ^ 58 + 2 ^ 15)) ∧ (↑(word c (last c a b) a b / 32) - (2 ^ 58 + 2 ^ 15) - if enCut c = 1 then 65536 * (↑(word c (last c a b) a b / 2 ^ 21) - 2 ^ 42) else ↑(word c (last c a b) a b / 32) - (2 ^ 58 + 2 ^ 15)) ≤ ↑(32768 * enCut c)
  clear * - this; split <;> omega

theorem dist_eq (m n : ℕ) : enDist m n = |(m - n : ℝ)| := by
  exact_mod_cast (by rw [enDist, abs_eq_max_neg]; omega : enDist m n = |(m - n : ℤ)|)

theorem column_near {i f v y} (h : enColumnOk i f v b y = 1) {x z : ℕ → ℝ} {α β} (hα : 0 ≤ α) (hβ : 0 ≤ β)
    (e : ∀ k < enDim f, |x k - z k| ≤ α * enX f k + β * enHalf (enBit v b)) :
    |∑ k ∈ range (enDim f), x k * column y k - ∑ k ∈ range (enDim f), z k * column y k| ≤
      α * (enGam i * enX v b) + β * (enEll i * enX v b) := by
  grw [← (ok_iff.1 h).1, ← (ok_iff.1 h).2.1]
  --> ⊢ … ≤ α * ∑ m ∈ range (enPieces y), enWeighted (enPart y m) f + β * (enHalf (enBit v b) * ∑ m ∈ range (enPieces y), enMass (enPart y m) f)
  simp only [column, enWeighted, enMass, Nat.cast_sum, mul_sum, ← sum_add_distrib, sum_comm (s := range (enDim f))]
  refine sum_near fun m _ => sum_near fun k hk => ?_
  --> m : ℕ;  x✝ : m < enPieces y;  k : ℕ;  hk : k < enDim f
  --> ⊢ |x k * (enHalf (enPoint (enPart y m)) * (↑(enDigit (enPart y m) k) - 32768)) - z k * (enHalf (enPoint (enPart y m)) * (↑(enDigit (enPart y m) k) - 32768))| ≤ α * (enHalf (enPoint (enPart y m)) * (enX f k * ↑(enDist (enDigit (enPart y m) k) 32768))) + β * (enHalf (enBit v b) * (enHalf (enPoint (enPart y m)) * ↑(enDist (enDigit (enPart y m) k) 32768)))
  grw [← sub_mul, abs_mul, e k hk, abs_mul, abs_of_pos (half_pos' _), dist_eq]
  --> ⊢ (α * enX f k + β * enHalf (enBit v b)) * (enHalf (enPoint (enPart y m)) * |↑(enDigit (enPart y m) k) - 32768|) ≤ α * (enHalf (enPoint (enPart y m)) * (enX f k * |↑(enDigit (enPart y m) k) - ↑32768|)) + β * (enHalf (enBit v b) * (enHalf (enPoint (enPart y m)) * |↑(enDigit (enPart y m) k) - ↑32768|))
  push_cast; /-> ⊢ … ≤ α * (enHalf (enPoint (enPart y m)) * (enX f k * |↑(enDigit (enPart y m) k) - 32768|)) + β * (enHalf (enBit v b) * (enHalf (enPoint (enPart y m)) * |↑(enDigit (enPart y m) k) - 32768|)) -/ linarith

/-- The unit of error. -/
def ulp (c a b : ℕ) : ℝ := 2 ^ 58 * enX (enU c) a * enX (enV c) b

theorem Ok.eps_nonneg (h : Ok c) : 0 ≤ enEps c := (h.facts.2.2.2.2.2.2.2.2.2.2.2.1 c h.lt).2.2.2

theorem Bits.pos (h : Bits c a) : 0 < enX c a := (half_pos' _).trans_le h.2.2.2.2

theorem Entry.flow (h : Entry c a b) (ht : t < enNT c) (ih : let s := enSource c t
    ∀ x y, Entry s x y → |stored s x y - ideal s x y| ≤ enEps s * ulp s x y) :
    |enRatio c t * input c t a b (seen c t a b) - enRatio c t * input c t a b (ideal (enSource c t))| ≤
      enFlow c t (enEps (enSource c t)) * ulp c a b := by
  have x := h.bits.1.pos
  --> x : 0 < enX (enU c) a
  have y := h.bits.2.pos
  --> y : 0 < enX (enV c) b
  have e := (h.source ht).eps_nonneg
  --> e : 0 ≤ enEps (enSource c t)
  by_cases hc : enKind c < 2 <;> simp only [input, seen, enFlow, hc, ↓reduceIte, ulp] at ih ⊢
  --> ih : ∀ (x y : ℕ), Entry (enSource c t) x y → |stored (enSource c t) x y - ideal (enSource c t) x y| ≤ enEps (enSource c t) * (2 ^ 58 * enX (enU (enSource c t)) x * enX (enV (enSource c t)) y)
  --> hc : enKind c < 2  ⊢ (long)
  · obtain ⟨-, -, cut, u, -⟩ := ok_iff.1 (h.dot hc ht)
    --> cut : enCut (enSource c t) = 1;  u : enU (enSource c t) = enU c  ⊢ (long)
    have p : 0 < enRatio c t := mul_pos (by simp) (half_pos' _)
    have q := half_pos' (enFine c + enUse c)
    --> q : 0 < enHalf (enFine c + enUse c)  ⊢ (long)
    have r := half_pos' (enBit (enV c) b)
    --> r : 0 < enHalf (enBit (enV c) b)  ⊢ (long)
    rw [← mul_sub, abs_mul, abs_of_pos p, mul_assoc, mul_le_mul_iff_right₀ p]
    --> ⊢ |∑ x ∈ range (enDim (enV (enSource c t))), upTo (enSource c t) a x (used c a b) * column (enExtra c t + b) x - ∑ k ∈ range (enDim (enV (enSource c t))), ideal (enSource c t) a k * column (enExtra c t + b) k| ≤ (enGam (enUses c t) * enEps (enSource c t) + enEll (enUses c t) * 21418224541456163967688297358032896 * enHalf (enFine c + enUse c)) * (2 ^ 58 * enX (enU c) a * enX (enV c) b)
    refine (column_near (α := enEps (enSource c t) * 2 ^ 58 * enX (enU c) a)
      (β := 33 * 2 ^ 167 * enHalf (enFine c + enUse c) * enX (enU c) a) (h.columnOk hc ht)
      (by positivity) (by positivity) fun k hk => ?_).trans_eq (by ring1)
    --> k : ℕ;  hk : k < enDim (enV (enSource c t))
    --> ⊢ |upTo (enSource c t) a k (used c a b) - ideal (enSource c t) a k| ≤ enEps (enSource c t) * 2 ^ 58 * enX (enU c) a * enX (enV (enSource c t)) k + 33 * 2 ^ 167 * enHalf (enFine c + enUse c) * enX (enU c) a * enHalf (enBit (enV c) b)
    have s := h.dot_source hc ht hk
    --> s : Entry (enSource c t) a k
    grw [abs_sub_le _ (stored (enSource c t) a k), ih a k s, upTo_near (s.cut_le cut) (n := used c a b) nofun, u,
      half_le (n := enFine c + enUse c + enBit (enU c) a + enBit (enV c) b) 127
        (by have := h.bits.1.2.2.1; rw [used, level, enLevel]; omega), half_add, half_add, h.bits.1.2.2.2.2]
    --> ⊢ 1.01 * ↑(65 * 2 ^ 39) * (2 ^ 127 * (enHalf (enFine c + enUse c) * enX (enU c) a * enHalf (enBit (enV c) b))) + enEps (enSource c t) * (2 ^ 58 * enX (enU c) a * enX (enV (enSource c t)) k) ≤ …
    push_cast; /-> ⊢ 1.01 * 35734127902720 * … + … ≤ … -/ linarith [mul_pos (mul_pos q x) r]
  --> ih : ∀ (x y : ℕ), Entry (enSource c t) x y → |stored (enSource c t) x y - ideal (enSource c t) x y| ≤ enEps (enSource c t) * (2 ^ 58 * enX (enU (enSource c t)) x * enX (enV (enSource c t)) y)
  --> hc : ¬enKind c < 2
  --> ⊢ |enRatio c t * (enCoef c t * stored (enSource c t) b a) - enRatio c t * (enCoef c t * ideal (enSource c t) b a)| ≤ (|enWhole (enExtra c t) 1| + 2) * enHalf 30 * enEps (enSource c t) * (2 ^ 58 * enX (enU c) a * enX (enV c) b)
  · obtain ⟨-, -, u, v, w⟩ := ok_iff.1 (h.mix hc ht)
    --> u : enU (enSource c t) = enV c;  v : enV (enSource c t) = enU c
    --> w : enWindowsOk (enExtra c t) (enPlanes c) (enCoef c t * enRatio c t) = 1
    have : |enRatio c t * enCoef c t| ≤ (|enWhole (enExtra c t) 1| + 2) * enHalf 30 := by
      have := abs_le.1 ((ok_iff.1 w).2 1 (by omega))
      --> this : -2 ≤ enWhole (enExtra c t) 1 - enCoef c t * enRatio c t * 1073741824 ^ 1 ∧ enWhole (enExtra c t) 1 - enCoef c t * enRatio c t * 1073741824 ^ 1 ≤ 2
      rw [abs_le, enHalf]
      --> ⊢ -((|enWhole (enExtra c t) 1| + 2) * (1 / 2 ^ 30)) ≤ enRatio c t * enCoef c t ∧ enRatio c t * enCoef c t ≤ (|enWhole (enExtra c t) 1| + 2) * (1 / 2 ^ 30)
      constructor <;> linarith [abs_le.1 (le_refl |enWhole (enExtra c t) 1|)]
    grw [← mul_sub, ← mul_sub, ← mul_assoc, abs_mul, ih b a (h.mix_source hc ht), u, v, this]
    --> ⊢ … * (enEps (enSource c t) * (2 ^ 58 * enX (enV c) b * enX (enU c) a)) ≤ (|enWhole (enExtra c t) 1| + 2) * enHalf 30 * enEps (enSource c t) * …
    linarith

theorem eps_eq (c) : enEps c =
    enOwn c + ∑ t ∈ range (enNT c), if enSource c t < c then enFlow c t (enEps (enSource c t)) else 0 := by
  rw [← min_eq_left (show enNT c ≤ (enNT c / 7 + 1) * 7 by omega), ← sum_range_lt, ← sum_sum_range, enEps]

theorem Entry.near (h : Entry c a b) : |stored c a b - ideal c a b| ≤ enEps c * ulp c a b := by
  induction c using Nat.strong_induction_on generalizing a b with | _ c ih
  --> ih : ∀ m < c, ∀ {a b : ℕ}, Entry m a b → |stored m a b - ideal m a b| ≤ enEps m * ulp m a b
  have := h.level_le
  --> this : level c a b + enKeep c ≤ 30 * last c a b + 157
  obtain ⟨j, hj⟩ : ∃ j, j = (level c a b - 128) / 30 := ⟨_, rfl⟩
  have e (k m) (e : level c a b + k ≤ m + 157) : enHalf m ≤ 2 ^ 99 * enHalf (enFine c) * enHalf k * ulp c a b := by
    have := h.bits.1.2.2.1; have := h.bits.1.pos
    --> this✝ : enBit (enU c) a ≤ enBit (enU c) (4 * (a / 4));  this : 0 < enX (enU c) a
    have := half_pos' (enFine c + k); have := half_pos' (enBit (enV c) b)
    --> this✝ : 0 < enHalf (enFine c + k);  this : 0 < enHalf (enBit (enV c) b)
    grw [half_le (n := enFine c + k + enBit (enU c) a + enBit (enV c) b) 157 (by rw [level, enLevel] at e; /-> e : enFine c + enBit (enU c) (4 * (a / 4)) + enBit (enV c) b + k ≤ m + 157  ⊢ enFine c + k + enBit (enU c) a + enBit (enV c) b ≤ m + 157 -/ omega),
      half_add, half_add, h.bits.1.2.2.2.2, h.bits.2.2.2.2.2, half_add, ulp]
    --> ⊢ 2 ^ 157 * (enHalf (enFine c) * enHalf k * enX (enU c) a * enX (enV c) b) ≤ … * (2 ^ 58 * enX (enU c) a * enX (enV c) b)
    linarith
  have x := h.stored_near hj
  --> x : |stored c a b - (↑(unit c) + ↑(rounded c a b j) * enHalf (30 * j))| ≤ 32768 * ↑(enCut c) * enHalf (30 * last c a b)
  have y := h.rounded_near (j := j) (by omega) (by omega)
  --> y : |↑(rounded c a b j) * enHalf (30 * j) - ∑ t ∈ range (enNT c), enRatio c t * input c t a b (seen c t a b)| ≤ ↑(enCount c) * (enHalf (30 * j) / 2)
  have z := sum_near fun t ht => h.flow ht fun _ _ => ih _ (h.source_lt ht)
  --> z : |∑ i ∈ range (enNT c), enRatio c i * input c i a b (seen c i a b) - ∑ i ∈ range (enNT c), enRatio c i * input c i a b (ideal (enSource c i))| ≤ ∑ i ∈ range (enNT c), enFlow c i (enEps (enSource c i)) * ulp c a b
  grw [e (enKeep c) (30 * last c a b) (by omega)] at x
  --> x : … ≤ 32768 * ↑(enCut c) * (2 ^ 99 * enHalf (enFine c) * enHalf (enKeep c) * ulp c a b)
  grw [e 0 (30 * j) (by omega), enHalf.eq_1 0] at y
  --> y : … ≤ ↑(enCount c) * (2 ^ 99 * enHalf (enFine c) * (1 / 2 ^ 0) * ulp c a b / 2)
  rw [h.ideal_eq, eps_eq, sum_eq fun t ht => if_pos (h.source_lt ht), add_mul, sum_mul, enOwn, Nat.cast_mul, Nat.cast_ofNat]
  --> ⊢ |stored c a b - (↑(unit c) + ∑ t ∈ range (enNT c), enRatio c t * input c t a b (ideal (enSource c t)))| ≤ 316912650057057350374175801344 * enHalf (enFine c) * (↑(enCount c) + 65536 * ↑(enCut c) * enHalf (enKeep c)) * ulp c a b + ∑ i ∈ range (enNT c), enFlow c i (enEps (enSource c i)) * ulp c a b
  rw [abs_le] at x y z ⊢
  --> x : -(32768 * ↑(enCut c) * …) ≤ stored c a b - (↑(unit c) + ↑(rounded c a b j) * enHalf (30 * j)) ∧ stored c a b - (↑(unit c) + ↑(rounded c a b j) * enHalf (30 * j)) ≤ 32768 * ↑(enCut c) * (2 ^ 99 * enHalf (enFine c) * enHalf (enKeep c) * ulp c a b)
  --> y : -(↑(enCount c) * …) ≤ ↑(rounded c a b j) * enHalf (30 * j) - ∑ t ∈ range (enNT c), enRatio c t * input c t a b (seen c t a b) ∧ ↑(rounded c a b j) * enHalf (30 * j) - ∑ t ∈ range (enNT c), enRatio c t * input c t a b (seen c t a b) ≤ ↑(enCount c) * (2 ^ 99 * enHalf (enFine c) * (1 / 2 ^ 0) * ulp c a b / 2)
  --> z : -… ≤ ∑ i ∈ range (enNT c), enRatio c i * input c i a b (seen c i a b) - ∑ i ∈ range (enNT c), enRatio c i * input c i a b (ideal (enSource c i)) ∧ ∑ i ∈ range (enNT c), enRatio c i * input c i a b (seen c i a b) - ∑ i ∈ range (enNT c), enRatio c i * input c i a b (ideal (enSource c i)) ≤ ∑ i ∈ range (enNT c), enFlow c i (enEps (enSource c i)) * ulp c a b
  --> ⊢ -(… + …) ≤ stored c a b - (↑(unit c) + ∑ t ∈ range (enNT c), enRatio c t * input c t a b (ideal (enSource c t))) ∧ stored c a b - (↑(unit c) + ∑ t ∈ range (enNT c), enRatio c t * input c t a b (ideal (enSource c t))) ≤ 316912650057057350374175801344 * enHalf (enFine c) * (↑(enCount c) + 65536 * ↑(enCut c) * enHalf (enKeep c)) * ulp c a b + ∑ i ∈ range (enNT c), enFlow c i (enEps (enSource c i)) * ulp c a b
  constructor <;> linarith

end
end SB.En

end

section -- En.Graph


/-! The nodes compute the environments of the stations. -/

namespace SB.En
open Numerics Finset
noncomputable section

def weights (f v k b : ℕ) : ℝ := column (enB0 (enBlock f v) + b) k

theorem weight_eq (s k K l L) :
    enWeight s k K l L = enJoin s (enP s k) (enP (enPrev s) l) * enFactor s k l * enFactor s K L := by
  have this (k l i) : enRecall s k l i = enEither s k l i := by simp +contextual [enRecall, enMemo]
  simp [enWeight, this, enEither]

def path (s : ℕ) (G : ℕ → ℕ → ℕ → ℕ → ℝ) (k K a b l L : ℕ) : ℝ :=
  ∑ x ∈ range (enDim (enVertex (enPrev s) l)), ∑ y ∈ range (enDim (enVertex (enPrev s) L)),
    (if enP (enPrev s) l = enP (enPrev s) L then enWeight s k K l L else 0) *
      weights (enVertex (enPrev s) l) (enVertex s k) x a * weights (enVertex (enPrev s) L) (enVertex s K) y b * G l L x y

def advance (s : ℕ) (G : ℕ → ℕ → ℕ → ℕ → ℝ) (k K a b : ℕ) : ℝ :=
  ∑ l ∈ range (enKeys (enPrev s)), ∑ L ∈ range (enKeys (enPrev s)), path s G k K a b l L

def IsEnv (E : ℕ → ℕ → ℕ → ℕ → ℕ → ℝ) : Prop :=
  ∀ s ≤ auN + 1, ∀ k < enKeys s, ∀ K < enKeys s, enP s k = enP s K →
    ∀ a < enDim (enVertex s k), ∀ b < enDim (enVertex s K),
      E s k K a b = if s = 0 ∨ s = auN + 1 then 1 else advance s (E (enPrev s)) k K a b

theorem IsEnv.transpose {E} (h : IsEnv E) : IsEnv fun s k K a b => E s K k b a := by
  intro s hs k hk K hK e a ha b hb
  --> s : ℕ;  hs : s ≤ auN + 1;  k : ℕ;  hk : k < enKeys s;  K : ℕ;  hK : K < enKeys s
  --> e : enP s k = enP s K;  a : ℕ;  ha : a < enDim (enVertex s k);  b : ℕ;  hb : b < enDim (enVertex s K)
  --> ⊢ (fun s k K a b => E s K k b a) s k K a b = if s = 0 ∨ s = auN + 1 then 1 else advance s ((fun s k K a b => E s K k b a) (enPrev s)) k K a b
  simp only [h s hs K hK k hk e.symm b hb a ha, advance, path]
  rw [sum_comm]; congr! 3
  --> a✝² : ¬(s = 0 ∨ s = auN + 1);  a✝¹ : x✝¹ ∈ range (enKeys (enPrev s))
  --> a✝ : x✝ ∈ range (enKeys (enPrev s))  ⊢ (long)
  rw [sum_comm]; congr! 2
  --> a✝³ : x✝³ ∈ range (enKeys (enPrev s));  a✝² : x✝² ∈ range (enKeys (enPrev s))
  --> a✝¹ : x✝¹ ∈ range (enDim (enVertex (enPrev s) x✝³))
  --> a✝ : x✝ ∈ range (enDim (enVertex (enPrev s) x✝²))  ⊢ (long)
  simp only [weight_eq, e]; clear * -; grind

theorem IsEnv.unique {E E'} (h : IsEnv E) (h' : IsEnv E') {s k K a b} (hs : s ≤ auN + 1) (hk : k < enKeys s)
    (hK : K < enKeys s) (e : enP s k = enP s K) (ha : a < enDim (enVertex s k)) (hb : b < enDim (enVertex s K)) :
    E s k K a b = E' s k K a b := by
  simp only [h s hs k hk K hK e a ha b hb, h' s hs k hk K hK e a ha b hb, advance, path, ite_mul, zero_mul]
  split; /-> h✝ : s = 0 ∨ s = auN + 1  ⊢ 1 = 1 -/ rfl
  --> h✝ : ¬(s = 0 ∨ s = auN + 1)  ⊢ (long)
  congr! 4 with l hl L hL x hx y hy
  --> l : ℕ;  hl : l ∈ range (enKeys (enPrev s));  L : ℕ;  hL : L ∈ range (enKeys (enPrev s));  x : ℕ
  --> hx : x ∈ range (enDim (enVertex (enPrev s) l));  y : ℕ
  --> hy : y ∈ range (enDim (enVertex (enPrev s) L))
  --> ⊢ (if enP (enPrev s) l = enP (enPrev s) L then enWeight s k K l L * weights (enVertex (enPrev s) l) (enVertex s k) x a * weights (enVertex (enPrev s) L) (enVertex s K) y b * E (enPrev s) l L x y else 0) = if enP (enPrev s) l = enP (enPrev s) L then enWeight s k K l L * weights (enVertex (enPrev s) l) (enVertex s k) x a * weights (enVertex (enPrev s) L) (enVertex s K) y b * E' (enPrev s) l L x y else 0
  refine ite_congr rfl (fun e => congrArg _ ?_) fun _ => rfl
  --> e : enP (enPrev s) l = enP (enPrev s) L  ⊢ E (enPrev s) l L x y = E' (enPrev s) l L x y
  rw [mem_range] at *
  --> hl : l < enKeys (enPrev s);  hL : L < enKeys (enPrev s);  hx : x < enDim (enVertex (enPrev s) l)
  --> hy : y < enDim (enVertex (enPrev s) L)
  exact h.unique h' (by unfold enPrev; split <;> omega) hl hL e hx hy
termination_by if s ≤ enMid then s else auN + 1 - s
decreasing_by unfold enPrev; /-> ⊢ (if (if s ≤ enMid then s - 1 else s + 1) ≤ enMid then if s ≤ enMid then s - 1 else s + 1 else auN + 1 - if s ≤ enMid then s - 1 else s + 1) < if s ≤ enMid then s else auN + 1 - s -/ split_ifs <;> omega

theorem sum_comm₄ (A B C : Finset ℕ) (D : ℕ → Finset ℕ) (f : ℕ → ℕ → ℕ → ℕ → ℝ) :
    ∑ a ∈ A, ∑ b ∈ B, ∑ c ∈ C, ∑ d ∈ D c, f a b c d = ∑ c ∈ C, ∑ d ∈ D c, ∑ a ∈ A, ∑ b ∈ B, f a b c d := by
  simp only [sum_sigma' A, sum_sigma' C]; /-> ⊢ ∑ x ∈ A.sigma fun a => B, ∑ x_1 ∈ C.sigma D, f x.fst x.snd x_1.fst x_1.snd = ∑ x ∈ C.sigma D, ∑ x_1 ∈ A.sigma fun a => B, f x_1.fst x_1.snd x.fst x.snd -/ exact sum_comm

theorem sum_labels {m N} {n : ℕ → ℕ} {g : ℕ → ℕ → ℕ} {f : ℕ → ℕ → ℝ}
    (h : ∀ i < m, ∀ t < n i, enKey (g i t) < N ∧ enKey2 (g i t) < N)
    (e : ∀ k < N, ∀ K < N, f k K = 0 ∨ ∑ i ∈ range m, ∑ t ∈ range (n i), enIs (g i t) k K = 1) :
    ∑ k ∈ range N, ∑ K ∈ range N, f k K = ∑ i ∈ range m, ∑ t ∈ range (n i), f (enKey (g i t)) (enKey2 (g i t)) := calc
  _ = ∑ k ∈ range N, ∑ K ∈ range N, (∑ i ∈ range m, ∑ t ∈ range (n i), enIs (g i t) k K) • f k K := by
    congr! 2 with k hk K hK
    --> k : ℕ;  hk : k ∈ range N;  K : ℕ;  hK : K ∈ range N
    --> ⊢ f k K = (∑ i ∈ range m, ∑ t ∈ range (n i), enIs (g i t) k K) • f k K
    rcases e k (mem_range.1 hk) K (mem_range.1 hK) with e | e <;> simp [e]
  _ = _ := by
    simp only [sum_smul]
    --> ⊢ ∑ x ∈ range N, ∑ x_1 ∈ range N, ∑ x_2 ∈ range m, ∑ i ∈ range (n x_2), enIs (g x_2 i) x x_1 • f x x_1 = …
    rw [sum_comm₄]
    --> ⊢ ∑ c ∈ range m, ∑ d ∈ range (n c), ∑ a ∈ range N, ∑ b ∈ range N, enIs (g c d) a b • f a b = …
    refine sum_congr rfl fun i hi => sum_congr rfl fun t ht => ?_
    --> i : ℕ;  hi : i ∈ range m;  t : ℕ;  ht : t ∈ range (n i)
    --> ⊢ ∑ a ∈ range N, ∑ b ∈ range N, enIs (g i t) a b • f a b = f (enKey (g i t)) (enKey2 (g i t))
    simp [enIs, ite_and, h i (mem_range.1 hi) t (mem_range.1 ht)]

variable {c s k K : ℕ}

theorem labels (F : En.Num.Facts) (h : c < enNodes) (e : enAt c s = 1) :
    enLabelOk c s (enKey c) (enKey2 c) = 1 ∧ enGramOk c s (enKey c) (enKey2 c) = 1 := by
  obtain rfl := (ok_iff.1 e).2
  --> e : enAt c (enStation c) = 1
  --> ⊢ enLabelOk c (enStation c) (enKey c) (enKey2 c) = 1 ∧ enGramOk c (enStation c) (enKey c) (enKey2 c) = 1
  exact (F.2.2.2.1 c h).neg_resolve_left (ok_iff.1 e).1

theorem complete (F : En.Num.Facts) {n} (e : enComplete c n s k K = 1) (hs : s ≠ 0 ∧ s < auN + 1) (hk : k < enKeys s)
    (hK : K < enKeys s) (hp : enP s k = enP s K) (G a b) : ∀ l < enKeys (enPrev s), ∀ L < enKeys (enPrev s),
    path s G k K a b l L = 0 ∨ enPaths c n l L = 1 := by
  refine fun l hl L hL => or_iff_not_imp_right.2 fun n => sum_eq_zero fun x hx => sum_eq_zero fun y hy => ?_
  --> e : enComplete c n✝ s k K = 1;  l : ℕ;  hl : l < enKeys (enPrev s);  L : ℕ
  --> hL : L < enKeys (enPrev s);  n : ¬enPaths c n✝ l L = 1;  x : ℕ
  --> hx : x ∈ range (enDim (enVertex (enPrev s) l));  y : ℕ
  --> hy : y ∈ range (enDim (enVertex (enPrev s) L))
  --> ⊢ (if enP (enPrev s) l = enP (enPrev s) L then enWeight s k K l L else 0) * weights (enVertex (enPrev s) l) (enVertex s k) x a * weights (enVertex (enPrev s) L) (enVertex s K) y b * G l L x y = 0
  by_contra z
  --> z : ¬(if enP (enPrev s) l = enP (enPrev s) L then enWeight s k K l L else 0) * weights (enVertex (enPrev s) l) (enVertex s k) x a * weights (enVertex (enPrev s) L) (enVertex s K) y b * G l L x y = 0
  --> ⊢ False
  simp only [weight_eq, enFactor, mul_eq_zero, ite_eq_right_iff, not_or, Classical.not_imp] at z
  --> z : (((enP (enPrev s) l = enP (enPrev s) L ∧ (¬enJoin s (enP s k) (enP (enPrev s) l) = 0 ∧ ¬enEdge s k l = 0 ∧ ¬enTau (enVertex (enPrev s) l) (enVertex s k) = 0) ∧ ¬enEdge s K L = 0 ∧ ¬enTau (enVertex (enPrev s) L) (enVertex s K) = 0) ∧ ¬… = 0) ∧ ¬… = 0) ∧ ¬G l L x y = 0
  obtain ⟨p, ⟨u, v, -⟩, w, -⟩ := z.1.1.1
  --> p : enP (enPrev s) l = enP (enPrev s) L;  u : ¬enJoin s (enP s k) (enP (enPrev s) l) = 0
  --> v : ¬enEdge s k l = 0;  w : ¬enEdge s K L = 0
  have arc (k hk l hl) := (F.2.2.2.2.2.2.1 s hs.2 k hk l hl).resolve_left hs.1
  --> arc : ∀ k < enKeys s, ∀ l < enKeys (enPrev s), enDead s k l = 1 ∨ (∑ i ∈ range (enDegree s k), if enFrom s k i = l then 1 else 0) ≠ 0
  have i := arc k hk l hl
  --> i : enDead s k l = 1 ∨ (∑ i ∈ range (enDegree s k), if enFrom s k i = l then 1 else 0) ≠ 0
  have j := arc K hK L hL
  --> j : enDead s K L = 1 ∨ (∑ i ∈ range (enDegree s K), if enFrom s K i = L then 1 else 0) ≠ 0
  simp [enDead, ← hp, ← p, u, v, w, (mem_range.1 hx).ne_zero, (mem_range.1 hy).ne_zero] at i j
  --> i : ∃ x < enDegree s k, enFrom s k x = l;  j : ∃ x < enDegree s K, enFrom s K x = L
  obtain ⟨i, hi, rfl⟩ := i
  --> i : ℕ;  hi : i < enDegree s k;  hl : enFrom s k i < enKeys (enPrev s)
  --> n : ¬enPaths c n✝ (enFrom s k i) L = 1;  hx : x ∈ range (enDim (enVertex (enPrev s) (enFrom s k i)))
  --> z : (((enP (enPrev s) (enFrom s k i) = enP (enPrev s) L ∧ (¬enJoin s (enP s k) (enP (enPrev s) (enFrom s k i)) = 0 ∧ ¬enEdge s k (enFrom s k i) = 0 ∧ ¬enTau (enVertex (enPrev s) (enFrom s k i)) (enVertex s k) = 0) ∧ …) ∧ ¬weights (enVertex (enPrev s) (enFrom s k i)) (enVertex s k) x a = 0) ∧ …) ∧ ¬G (enFrom s k i) L x y = 0
  --> p : enP (enPrev s) (enFrom s k i) = enP (enPrev s) L
  --> u : ¬enJoin s (enP s k) (enP (enPrev s) (enFrom s k i)) = 0;  v : ¬enEdge s k (enFrom s k i) = 0
  obtain ⟨j, hj, rfl⟩ := j
  --> j : ℕ;  hj : j < enDegree s K;  hL : enFrom s K j < enKeys (enPrev s)
  --> hy : y ∈ range (enDim (enVertex (enPrev s) (enFrom s K j)));  w : ¬enEdge s K (enFrom s K j) = 0
  --> n : ¬enPaths c n✝ (enFrom s k i) (enFrom s K j) = 1
  --> z : (((enP (enPrev s) (enFrom s k i) = enP (enPrev s) (enFrom s K j) ∧ … ∧ ¬enEdge s K (enFrom s K j) = 0 ∧ ¬enTau (enVertex (enPrev s) (enFrom s K j)) (enVertex s K) = 0) ∧ …) ∧ ¬weights (enVertex (enPrev s) (enFrom s K j)) (enVertex s K) y b = 0) ∧ ¬G (enFrom s k i) (enFrom s K j) x y = 0
  --> p : enP (enPrev s) (enFrom s k i) = enP (enPrev s) (enFrom s K j)
  exact (ok_iff.1 e i hi j hj).elim (· p) n

def Holds (c s : ℕ) : Prop := ∀ E, IsEnv E → ∀ a < enDim (enU c), ∀ b < enDim (enV c),
  E s (enKey c) (enKey2 c) a b = exact c a b

theorem Ok.exact_dot (h : Ok c) (hc : enKind c < 2) (a b) : exact c a b = ∑ t ∈ range (enNT c),
    ∑ k ∈ range (enDim (enV (enSource c t))), exact (enSource c t) a k * weights (enV (enSource c t)) (enV c) k b := by
  rw [h.exact_eq, unit, if_neg (by omega), Int.cast_zero, mul_zero, zero_add]
  --> ⊢ ∑ t ∈ range (enNT c), input c t a b (exact (enSource c t)) = …
  exact sum_eq fun t ht => by rw [input, if_pos hc, (ok_iff.1 (h.dot hc ht)).2.2.2.2.2.2.2]; /-> t : ℕ;  ht : t < enNT c  ⊢ ∑ k ∈ range (enDim (enV (enSource c t))), exact (enSource c t) a k * column (enB0 (enBlock (enV (enSource c t)) (enV c)) + b) k = … -/ rfl

theorem Ok.step (h : Ok c) (hc : enKind c < 2) (hu : enU c = enVertex s K) (hv : enV c = enVertex s k)
    (hz : ∀ i < enNT c, enHalfwayOk (enSource c i) s k K = 1)
    (ih : ∀ g < c, Ok g → enAt g (enPrev s) = 1 → Holds g (enPrev s)) {E} (hE : IsEnv E) {a b}
    (e : ∀ l < enKeys (enPrev s), ∀ L < enKeys (enPrev s),
      path s (E (enPrev s)) k K a b l L = 0 ∨ enPaths c (enNT c) l L = 1) :
    advance s (E (enPrev s)) k K a b = exact c b a := by
  replace hz (i hi) := ok_iff.1 (hz i hi)
  --> hz : ∀ i < enNT c, enKind (enSource c i) = 2 ∧ enStation (enSource c i) = s ∧ enIs (enSource c i) k K = 1 ∧ ∀ t < enNT (enSource c i), enKind (enSource (enSource c i) t) < 2 ∧ enNT (enSource (enSource c i) t) = 1 ∧ enAt (enSource (enSource (enSource c i) t) 0) (enPrev s) = 1
  have hg {i t} (hi : i < enNT c) (ht : t < enNT (enSource c i)) :=
    have y := ((hz i hi).2.2.2 t ht).2
    ok_iff.1 (labels h.facts (((h.source hi).source ht).source (y.1 ▸ one_pos)).lt y.2).1
  rw [advance, sum_labels (fun i hi t ht => ⟨(hg hi ht).2.1, (hg hi ht).2.2.1⟩) e, h.exact_dot hc]
  --> ⊢ ∑ i ∈ range (enNT c), ∑ t ∈ range (enNT (enSource c i)), path s (E (enPrev s)) k K a b (enKey (enSource (enSource (enSource c i) t) 0)) (enKey2 (enSource (enSource (enSource c i) t) 0)) = ∑ t ∈ range (enNT c), ∑ k ∈ range (enDim (enV (enSource c t))), exact (enSource c t) b k * weights (enV (enSource c t)) (enV c) k a
  refine sum_eq fun i hi => ?_
  --> i : ℕ;  hi : i < enNT c
  --> ⊢ … = ∑ k ∈ range (enDim (enV (enSource c i))), exact (enSource c i) b k * weights (enV (enSource c i)) (enV c) k a
  obtain ⟨z₁, z₂, z₃, hy⟩ := hz i hi
  --> z₁ : enKind (enSource c i) = 2;  z₂ : enStation (enSource c i) = s;  z₃ : enIs (enSource c i) k K = 1
  --> hy : ∀ t < enNT (enSource c i), enKind (enSource (enSource c i) t) < 2 ∧ enNT (enSource (enSource c i) t) = 1 ∧ enAt (enSource (enSource (enSource c i) t) 0) (enPrev s) = 1
  have z := h.source hi
  --> z : Ok (enSource c i)
  simp only [z.exact_eq, input, unit, z₁, ↓reduceIte, Nat.reduceEqDiff, false_and, lt_irrefl, Int.cast_zero, mul_zero,
    zero_add, sum_mul]
  --> ⊢ … = ∑ x ∈ range (enDim (enV (enSource c i))), ∑ i_1 ∈ range (enNT (enSource c i)), enCoef (enSource c i) i_1 * exact (enSource (enSource c i) i_1) x b * weights (enV (enSource c i)) (enV c) x a
  rw [sum_comm]
  --> ⊢ … = ∑ y ∈ range (enNT (enSource c i)), ∑ x ∈ range (enDim (enV (enSource c i))), enCoef (enSource c i) y * exact (enSource (enSource c i) y) x b * …
  refine sum_eq fun t ht => ?_
  --> t : ℕ;  ht : t < enNT (enSource c i)
  --> ⊢ … = ∑ x ∈ range (enDim (enV (enSource c i))), enCoef (enSource c i) t * exact (enSource (enSource c i) t) x b * …
  obtain ⟨-, -, yu, yv, -⟩ := ok_iff.1 (z.mix z₁.not_lt ht)
  --> yu : enU (enSource (enSource c i) t) = enV (enSource c i)
  --> yv : enV (enSource (enSource c i) t) = enU (enSource c i)
  obtain ⟨y₀, y₁, g⟩ := hy t ht
  --> y₀ : enKind (enSource (enSource c i) t) < 2;  y₁ : enNT (enSource (enSource c i) t) = 1
  --> g : enAt (enSource (enSource (enSource c i) t) 0) (enPrev s) = 1
  have y := z.source ht
  --> y : Ok (enSource (enSource c i) t)
  have o := y₁.symm ▸ Nat.one_pos
  --> o : 0 < enNT (enSource (enSource c i) t)
  replace ih := ih _ (((y.source_lt o).trans (z.source_lt ht)).trans (h.source_lt hi)) (y.source o) g E hE
  --> ih : ∀ a < enDim (enU (enSource (enSource (enSource c i) t) 0)), ∀ b < enDim (enV (enSource (enSource (enSource c i) t) 0)), E (enPrev s) (enKey (enSource (enSource (enSource c i) t) 0)) (enKey2 (enSource (enSource (enSource c i) t) 0)) a b = exact (enSource (enSource (enSource c i) t) 0) a b
  obtain ⟨-, -, -, gp, gu, gv⟩ := hg hi ht
  --> gp : enP (enPrev s) (enKey (enSource (enSource (enSource c i) t) 0)) = enP (enPrev s) (enKey2 (enSource (enSource (enSource c i) t) 0))
  --> gu : enU (enSource (enSource (enSource c i) t) 0) = enVertex (enPrev s) (enKey (enSource (enSource (enSource c i) t) 0))
  --> gv : enV (enSource (enSource (enSource c i) t) 0) = enVertex (enPrev s) (enKey2 (enSource (enSource (enSource c i) t) 0))
  simp only [(ok_iff.1 (h.dot hc hi)).2.2.2.1, hu, ← (ok_iff.1 (y.dot y₀ o)).2.2.2.1, gu, gv] at yu yv ih
  --> yu : enVertex (enPrev s) (enKey (enSource (enSource (enSource c i) t) 0)) = enV (enSource c i)
  --> yv : enV (enSource (enSource c i) t) = enVertex s K
  --> ih : ∀ a < enDim (enVertex (enPrev s) …), ∀ b < enDim (enVertex (enPrev s) …), E (enPrev s) (enKey …) (enKey2 (enSource (enSource (enSource c i) t) 0)) a b = exact (enSource (enSource (enSource c i) t) 0) a b
  simp only [path, y.exact_dot y₀, y₁, sum_range_one, ← yu, yv, gv, if_pos gp, mul_sum, sum_mul, enCoef,
    if_pos z₁, z₂, ok_iff.1 z₃, hv]
  exact sum_eq fun x hx => sum_eq fun y hy => by rw [ih x hx y hy]; /-> x : ℕ;  hx : x < enDim (enVertex (enPrev s) (enKey (enSource (enSource (enSource c i) t) 0)));  y : ℕ;  hy : y < enDim (enVertex (enPrev s) (enKey2 (enSource (enSource (enSource c i) t) 0)))  ⊢ (long) -/ ring1

theorem Ok.holds (h : Ok c) (e : enAt c s = 1) : Holds c s := by
  induction c using Nat.strong_induction_on generalizing s with | _ c ih
  --> ih : ∀ m < c, ∀ {s : ℕ}, Ok m → enAt m s = 1 → Holds m s
  intro E hE a ha b hb
  --> E : ℕ → ℕ → ℕ → ℕ → ℕ → ℝ;  hE : IsEnv E;  a : ℕ;  ha : a < enDim (enU c);  b : ℕ
  --> hb : b < enDim (enV c)  ⊢ E s (enKey c) (enKey2 c) a b = exact c a b
  obtain ⟨hs, hk, hK, hp, hu, hv⟩ := ok_iff.1 (labels h.facts h.lt e).1
  --> hs : s ≤ auN + 1;  hk : enKey c < enKeys s;  hK : enKey2 c < enKeys s
  --> hp : enP s (enKey c) = enP s (enKey2 c);  hu : enU c = enVertex s (enKey c)
  --> hv : enV c = enVertex s (enKey2 c)
  replace e := ok_iff.1 (labels h.facts h.lt e).2
  --> e : if s = 0 ∨ s = auN + 1 then enKind c = 3 ∧ enNT c = 0 ∧ enScale c = 2 else if enKind c < 2 then (∀ i < enNT c, enHalfwayOk (enSource c i) s (enKey2 c) (enKey c) = 1) ∧ enComplete c (enNT c) s (enKey2 c) (enKey c) = 1 else enKind c = 3 ∧ enNT c = 1 ∧ enAt (enSource c 0) s = 1 ∧ enIs (enSource c 0) (enKey2 c) (enKey c) = 1
  have x := hE.transpose s hs _ hK _ hk hp.symm b (hv ▸ hb) a (hu ▸ ha)
  --> x : (fun s k K a b => E s K k b a) s (enKey2 c) (enKey c) b a = if s = 0 ∨ s = auN + 1 then 1 else advance s ((fun s k K a b => E s K k b a) (enPrev s)) (enKey2 c) (enKey c) b a
  split_ifs at e x with o hc
  --> o : s = 0 ∨ s = auN + 1;  e : enKind c = 3 ∧ enNT c = 0 ∧ enScale c = 2
  --> x : (fun s k K a b => E s K k b a) s (enKey2 c) (enKey c) b a = 1
  · norm_num [h.exact_eq, x, unit, e]
  --> o : ¬(s = 0 ∨ s = auN + 1)
  --> x : (fun s k K a b => E s K k b a) s (enKey2 c) (enKey c) b a = advance s ((fun s k K a b => E s K k b a) (enPrev s)) (enKey2 c) (enKey c) b a
  --> hc : enKind c < 2
  --> e : (∀ i < enNT c, enHalfwayOk (enSource c i) s (enKey2 c) (enKey c) = 1) ∧ enComplete c (enNT c) s (enKey2 c) (enKey c) = 1
  · exact x.trans (h.step hc hu hv e.1 (fun g hg => ih g hg) hE.transpose
      (complete h.facts e.2 (by omega) hK hk hp.symm _ _ _))
  --> o : ¬(s = 0 ∨ s = auN + 1)
  --> x : (fun s k K a b => E s K k b a) s (enKey2 c) (enKey c) b a = advance s ((fun s k K a b => E s K k b a) (enPrev s)) (enKey2 c) (enKey c) b a
  --> hc : ¬enKind c < 2
  --> e : enKind c = 3 ∧ enNT c = 1 ∧ enAt (enSource c 0) s = 1 ∧ enIs (enSource c 0) (enKey2 c) (enKey c) = 1
  · obtain ⟨k, n, g, i⟩ := e
    --> k : enKind c = 3;  n : enNT c = 1;  g : enAt (enSource c 0) s = 1
    --> i : enIs (enSource c 0) (enKey2 c) (enKey c) = 1
    have o := n.symm ▸ Nat.one_pos
    --> o : 0 < enNT c
    have m := (Entry.mk h ha hb).mix_source hc o
    --> m : Entry (enSource c 0) b a
    simpa [h.exact_eq, unit, input, enCoef, k, n, ok_iff.1 i] using
      ih _ (h.source_lt o) m.1 g _ hE.transpose b m.row a m.col

end
end SB.En

end

section -- En.Pair


/-! The inner products at the central bond. -/

namespace SB.En
open Numerics Finset
noncomputable section

variable {c d a b r q : ℕ}

theorem Entry.signed_eq (h : Entry c a b) (e : enCut c = 0) (l) (hl : l ≤ last c a b) :
    enSigned (word c l a b / 32) = digit c l a b := by
  rw [digit, if_pos hl, content, if_neg (by omega), signed, enSigned]
  --> ⊢ (if word c l a b / 32 < 288230376151744512 then -↑(288230376151744512 - word c l a b / 32) else ↑(word c l a b / 32 - 288230376151744512)) = ↑(↑(word c l a b / 32) - (2 ^ 58 + 2 ^ 15))
  split <;> rw [Nat.cast_sub (by omega), Int.cast_sub, Int.cast_natCast] <;> norm_num

theorem Entry.stored_eq (h : Entry c a b) (e : enCut c = 0) : stored c a b =
    if enLong c a ≤ b / 28 then enSigned (word c 0 a b / 32) else enSigned (word c 0 a b / 32) +
      ∑ l ∈ range (last c a b), enSigned (word c (l + 1) a b / 32) * enHalf (30 * (l + 1)) := by
  rw [stored, upTo, sum_range_succ', add_comm, h.signed_eq e 0 (by simp), enHalf]
  --> ⊢ ↑(digit c 0 a b) * (1 / 2 ^ (30 * 0)) + ∑ k ∈ range (last c a b), ↑(digit c (k + 1) a b) * enHalf (30 * (k + 1)) = if enLong c a ≤ b / 28 then ↑(digit c 0 a b) else ↑(digit c 0 a b) + …
  split_ifs with n
  --> n : enLong c a ≤ b / 28  ⊢ … = ↑(digit c 0 a b)
  · have := h.width 1
    --> this : b / 28 < enWidth c (a / 4) 1 ∧ 1 < enPlanes c ↔ 1 ≤ last c a b
    simp [show last c a b = 0 by rw [enLong] at n; /-> n : (if 1 < enPlanes c then enWidth c (a / 4) 1 else 0) ≤ b / 28 -/ split_ifs at n <;> omega]
  --> n : ¬enLong c a ≤ b / 28
  --> ⊢ ↑(digit c 0 a b) * (1 / 2 ^ (30 * 0)) + ∑ k ∈ range (last c a b), ↑(digit c (k + 1) a b) * enHalf (30 * (k + 1)) = ↑(digit c 0 a b) + ∑ l ∈ range (last c a b), enSigned (word c (l + 1) a b / 32) * enHalf (30 * (l + 1))
  · exact congr($(by simp) + $(sum_eq fun l hl => by rw [h.signed_eq e _ hl]))

def size (c a b : ℕ) : ℕ := enDist (word c 0 a b / 32) 288230376151744512 / 268435456 + 3

theorem Entry.stored_le (h : Entry c a b) (e : enCut c = 0) : |stored c a b| ≤ 2 ^ 28 * size c a b := by
  have x := upTo_near (fun l _ => (h.digit_le l).1) one_ne_zero
  --> x : |upTo c a b 1 - stored c a b| ≤ 1.01 * ↑(2 ^ 58 + 2 ^ 15) * enHalf (30 * 1)
  have y : |digit c 0 a b| ≤ 2 ^ 28 * (size c a b - 2) := by
    rw [digit, if_pos (by omega), content, if_neg (by omega), signed, size, enDist, abs_le]; /-> ⊢ -(2 ^ 28 * (↑((word c 0 a b / 32 - 288230376151744512 + (288230376151744512 - word c 0 a b / 32)) / 268435456 + 3) - 2)) ≤ ↑(word c 0 a b / 32) - (2 ^ 58 + 2 ^ 15) ∧ ↑(word c 0 a b / 32) - (2 ^ 58 + 2 ^ 15) ≤ 2 ^ 28 * (↑((word c 0 a b / 32 - 288230376151744512 + (288230376151744512 - word c 0 a b / 32)) / 268435456 + 3) - 2) -/ omega
  rify at y
  --> y : |↑(digit c 0 a b)| ≤ 2 ^ 28 * (↑(size c a b) - 2)
  norm_num [upTo, enHalf, abs_le] at x y ⊢
  --> x : stored c a b ≤ ↑(digit c 0 a b) + 888405395243109 / 3276800 ∧ ↑(digit c 0 a b) ≤ 888405395243109 / 3276800 + stored c a b
  --> y : -(268435456 * (↑(size c a b) - 2)) ≤ ↑(digit c 0 a b) ∧ ↑(digit c 0 a b) ≤ 268435456 * (↑(size c a b) - 2)
  --> ⊢ -(268435456 * ↑(size c a b)) ≤ stored c a b ∧ stored c a b ≤ 268435456 * ↑(size c a b)
  constructor <;> linarith

theorem le_product {w x y X Y d e u v : ℝ} (hx : |x - X| ≤ d) (hy : |y - Y| ≤ e) (hu : |x| ≤ u) (hv : |y| ≤ v) :
    w * X * Y ≤ w * x * y + |w| * (u * e + d * (v + e)) := by
  have : |w * (x * (y - Y) + (x - X) * (y - (y - Y)))| ≤ |w| * (u * e + d * (v + e)) := by
    have := (abs_nonneg _).trans hx
    --> this : 0 ≤ d
    have := (abs_nonneg _).trans hy
    --> this : 0 ≤ e
    grw [abs_mul, abs_add_le, abs_mul, abs_mul, hx, abs_sub y (y - Y), hy, hu, hv]
  linarith [abs_le.1 this]

def pairing (c d : ℕ) : ℝ := ∑ a ∈ range (enDim (enU c)), ∑ b ∈ range (enDim (enV c)),
  enOmega (enKey c) (enKey2 c) * enMu (enG0 (enU c) + a) * enMu (enG0 (enV c) + b) * exact c a b * exact d a b

def Matched : Prop := ∀ r q c d, enPairOk r q c d = 1 → enDim (enU c) = enDim (enU d) ∧ enDim (enV c) = enDim (enV d)

theorem ok_pair (F : En.Num.Facts) (p : Passed r 0 ∧ Passed r (q + 1)) (h : enPairOk r q c d = 1) : Ok c ∧ Ok d := by
  replace h := ok_iff.1 h
  --> h : enAt c enMid = 1 ∧ enAt d (enMid + 1) = 1 ∧ enIs d (enKey c) (enKey2 c) = 1 ∧ c < enNodes ∧ d < enNodes ∧ enRun c = r ∧ enRun d = r ∧ enJob c = q + 1 ∧ enJob d = q + 1 ∧ enCut c = 0 ∧ enCut d = 0 ∧ enLoadOk (enV c) (enV c) = 1 ∧ enLoadOk (enV c) (enV d) = 1
  constructor <;> constructor <;> simp only [F, h, p]

theorem jobs (F : En.Num.Facts) (M : Matched) : ∃ job : ℕ → ℕ → ℝ,
    (∀ r, enValue r = ∑ q ∈ range enSplit, max (job r q) (-1267650600228229401496703205376)) ∧ ∀ r q,
    (¬(Passed r 0 ∧ Passed r (q + 1)) → job r q = 1267650600228229401496703205376 * enJobs) ∧
    ∀ i < enJobs, i / enSplit = r → i % enSplit = q → Passed r 0 ∧ Passed r (q + 1) →
      ∑ f ∈ range (enPairs i), pairing (enLeft i f) (enRight i f) ≤ job r q := by
  dsimp only [enValue]
  refine ⟨_, fun _ => rfl, fun r q => ?_⟩
  --> r q : ℕ  ⊢ (long)
  have t : enValue.tape (enTile0 r 0) = tape r 0 ∧ enValue.inner (enTile0 r 0) (enTile0 r (q + 1)) = tape r (q + 1) :=
    ⟨rfl, rfl⟩
  have this (v) : v ≤ 18446744073709551615 ↔ v < 2 ^ 64 := by omega
  simp only [ok_iff, lt_irrefl, false_and, ↓reduceIte, t, this, Passed]
  refine ⟨fun h => if_neg h, fun i hi hr hq p => ?_⟩
  --> i : ℕ;  hi : i < enJobs;  hr : i / enSplit = r;  hq : i % enSplit = q
  --> p : (∀ p < 116 * enTiles r 0, tape r 0 p < 2 ^ 64) ∧ ∀ p < 116 * enTiles r (q + 1), tape r (q + 1) p < 2 ^ 64
  --> ⊢ (long)
  rw [if_pos p, show r * enSplit + q = i by rw [← hr, ← hq, Nat.div_add_mod']]
  refine sum_le_sum fun f hf => ?_
  --> f : ℕ;  hf : f ∈ range (enPairs i)  ⊢ (long)
  have h := F.2.2.2.2.1 i hi f (mem_range.1 hf)
  --> h : enPairOk (i / enSplit) (i % enSplit) (enLeft i f) (enRight i f) = 1  ⊢ (long)
  rw [hr, hq] at h
  --> h : enPairOk r q (enLeft i f) (enRight i f) = 1  ⊢ (long)
  generalize enLeft i f = c, enRight i f = d at h
  --> c d : ℕ;  h : enPairOk r q c d = 1  ⊢ (long)
  simp only [enBoth, mul_sum (range (enDim (enU c)))]
  simp only [Nat.cast_sum, mul_sum, sum_mul, ← sum_add_distrib]
  refine sum_le_sum fun a ha => sum_le_sum fun b hb => ?_
  --> a : ℕ;  ha : a ∈ range (enDim (enU c));  b : ℕ;  hb : b ∈ range (enDim (enV c))  ⊢ (long)
  rw [mem_range] at ha hb
  --> ha : a < enDim (enU c);  hb : b < enDim (enV c)  ⊢ (long)
  have ⟨u, v⟩ := M _ _ _ _ h
  --> u : enDim (enU c) = enDim (enU d);  v : enDim (enV c) = enDim (enV d)  ⊢ (long)
  have C : Entry c a b := ⟨(ok_pair F p h).1, ha, hb⟩
  have D : Entry d a b := ⟨(ok_pair F p h).2, u ▸ ha, v ▸ hb⟩
  obtain ⟨-, -, -, -, -, c₁, d₁, c₂, d₂, c₃, d₃, c₄, d₄⟩ := ok_iff.1 h
  --> c₁ : enRun c = r;  d₁ : enRun d = r;  c₂ : enJob c = q + 1;  d₂ : enJob d = q + 1;  c₃ : enCut c = 0
  --> d₃ : enCut d = 0;  c₄ : enLoadOk (enV c) (enV c) = 1;  d₄ : enLoadOk (enV c) (enV d) = 1  ⊢ (long)
  have w {c} (x : enRun c = r) (y : enJob c = q + 1) (l) :
      tape r (q + 1) (enLine c a l + 116 * (b / 28) + b % 28) = word c l a b := by rw [word, x, y]
  simp only [w c₁ c₂, w d₁ d₂, ← last.eq_1, ← C.stored_eq c₃, ← D.stored_eq d₃, ← size.eq_1]
  have x := le_product (w := enOmega (enKey c) (enKey2 c) * enScale c * enScale d * enMu (enG0 (enU c) + a) *
    enMu (enG0 (enV c) + b)) C.near D.near (C.stored_le c₃) (D.stored_le d₃)
  have e {g} (D : Entry g a b) (n : ℕ) (h : enLoadOk (enV c) (enV g) = 1) :=
    mul_le_mul_of_nonneg_left (ok_iff.1 h b hb) (mul_nonneg (mul_nonneg D.eps_nonneg D.bits.1.pos.le)
      (abs_nonneg (enOmega (enKey c) (enKey2 c) * enScale c * enScale d * enMu (enG0 (enU c) + a) * n)))
  --> e : ∀ {g : ℕ}, Entry g a b → ∀ (n : ℕ), enLoadOk (enV c) (enV g) = 1 → enEps g * enX (enU g) a * |enOmega (enKey c) (enKey2 c) * enScale c * enScale d * enMu (enG0 (enU c) + a) * ↑n| * (|enMu (enG0 (enV c) + b)| * enX (enV g) b) ≤ enEps g * enX (enU g) a * |enOmega (enKey c) (enKey2 c) * enScale c * enScale d * enMu (enG0 (enU c) + a) * ↑n| * (enLoadUnit (enV g) * ↑(enLoad (enG0 (enV g) + b)))
  --> ⊢ (long)
  have y := e C (size d a b) c₄
  --> y : enEps c * enX (enU c) a * |enOmega (enKey c) (enKey2 c) * enScale c * enScale d * enMu (enG0 (enU c) + a) * ↑(size d a b)| * (|enMu (enG0 (enV c) + b)| * enX (enV c) b) ≤ enEps c * enX (enU c) a * |enOmega (enKey c) (enKey2 c) * enScale c * enScale d * enMu (enG0 (enU c) + a) * ↑(size d a b)| * (enLoadUnit (enV c) * ↑(enLoad (enG0 (enV c) + b)))
  --> ⊢ (long)
  have z := e D (size c a b) d₄
  --> z : enEps d * enX (enU d) a * |enOmega (enKey c) (enKey2 c) * enScale c * enScale d * enMu (enG0 (enU c) + a) * ↑(size c a b)| * (|enMu (enG0 (enV c) + b)| * enX (enV d) b) ≤ enEps d * enX (enU d) a * |enOmega (enKey c) (enKey2 c) * enScale c * enScale d * enMu (enG0 (enU c) + a) * ↑(size c a b)| * (enLoadUnit (enV d) * ↑(enLoad (enG0 (enV d) + b)))
  --> ⊢ (long)
  simp only [abs_mul, Nat.abs_cast, Nat.cast_mul, ulp, exact, enHalf] at x y z ⊢
  --> y : enEps c * enX (enU c) a * (|enOmega (enKey c) (enKey2 c)| * |enScale c| * |enScale d| * |enMu (enG0 (enU c) + a)| * ↑(size d a b)) * … ≤ enEps c * enX (enU c) a * (|enOmega (enKey c) (enKey2 c)| * |enScale c| * |enScale d| * |enMu (enG0 (enU c) + a)| * ↑(size d a b)) * …
  --> z : enEps d * enX (enU d) a * (|enOmega (enKey c) (enKey2 c)| * |enScale c| * |enScale d| * |enMu (enG0 (enU c) + a)| * ↑(size c a b)) * … ≤ enEps d * enX (enU d) a * (|enOmega (enKey c) (enKey2 c)| * |enScale c| * |enScale d| * |enMu (enG0 (enU c) + a)| * ↑(size c a b)) * …
  --> ⊢ (long)
  linear_combination x / 2 ^ 116 + (y + z) / 2 ^ 30

theorem total_neg (F : En.Num.Facts) : enTotal < 0 := F.2.2.2.2.2.2.2.2.2.2.2.2.1

theorem pairings_le (F : En.Num.Facts) (M : Matched) : (∀ i < enJobs, ∀ f < enPairs i, Ok (enLeft i f) ∧ Ok (enRight i f)) ∧
    ∑ i ∈ range enJobs, ∑ f ∈ range (enPairs i), pairing (enLeft i f) (enRight i f) ≤ enTotal := by
  obtain ⟨job, v, h⟩ := jobs F M
  --> job : ℕ → ℕ → ℝ
  --> v : ∀ (r : ℕ), enValue r = ∑ q ∈ range enSplit, max (job r q) (-1267650600228229401496703205376)
  --> h : ∀ (r q : ℕ), (¬(Passed r 0 ∧ Passed r (q + 1)) → job r q = 1267650600228229401496703205376 * ↑enJobs) ∧ ∀ i < enJobs, i / enSplit = r → i % enSplit = q → Passed r 0 ∧ Passed r (q + 1) → ∑ f ∈ range (enPairs i), pairing (enLeft i f) (enRight i f) ≤ job r q
  let f (i) := max (job (i / enSplit) (i % enSplit)) (-1267650600228229401496703205376)
  have t : ∑ i ∈ range enJobs, f i = enTotal := by
    simp only [enJobs, ← sum_sum_range, enTotal, v, f]
    --> ⊢ ∑ i ∈ range enRounds, ∑ j ∈ range 8, ∑ j_1 ∈ range enQueue, ∑ j_2 ∈ range enSplit, max (job ((((i * 8 + j) * enQueue + j_1) * enSplit + j_2) / enSplit) ((((i * 8 + j) * enQueue + j_1) * enSplit + j_2) % enSplit)) (-1267650600228229401496703205376) = ∑ x ∈ range enRounds, ∑ x_1 ∈ range 8, ∑ x_2 ∈ range enQueue, ∑ q ∈ range enSplit, max (job ((x * 8 + x_1) * enQueue + x_2) q) (-1267650600228229401496703205376)
    congr! 4 with _ _ _ _ _ _ q hq
    --> x✝² : ℕ;  a✝² : x✝² ∈ range enRounds;  x✝¹ : ℕ;  a✝¹ : x✝¹ ∈ range 8;  x✝ : ℕ
    --> a✝ : x✝ ∈ range enQueue;  q : ℕ;  hq : q ∈ range enSplit
    --> ⊢ max (job ((((x✝² * 8 + x✝¹) * enQueue + x✝) * enSplit + q) / enSplit) ((((x✝² * 8 + x✝¹) * enQueue + x✝) * enSplit + q) % enSplit)) (-1267650600228229401496703205376) = max (job ((x✝² * 8 + x✝¹) * enQueue + x✝) q) (-1267650600228229401496703205376)
    rw [mem_range] at hq
    --> hq : q < enSplit
    rw [Nat.mul_add_mod_of_lt hq, add_comm _ q, Nat.add_mul_div_right _ _ hq.pos, Nat.div_eq_of_lt hq, zero_add]
  have p (i) (hi : i < enJobs) : Passed (i / enSplit) 0 ∧ Passed (i / enSplit) (i % enSplit + 1) := by
    by_contra n
    --> n : ¬(Passed (i / enSplit) 0 ∧ Passed (i / enSplit) (i % enSplit + 1))  ⊢ False
    have e := single_le_sum (f := fun i => f i - -1267650600228229401496703205376)
      (fun _ _ => sub_nonneg.2 (le_max_right ..)) (mem_range.2 hi)
    --> e : f i - -1267650600228229401496703205376 ≤ ∑ x ∈ range enJobs, (f x - -1267650600228229401496703205376)
    grw [sum_sub_distrib, t, total_neg F, ← show _ ≤ f i from le_max_left .., (h _ _).1 n] at e
    --> e : 1267650600228229401496703205376 * ↑enJobs - -1267650600228229401496703205376 < 0 - ∑ x ∈ range enJobs, -1267650600228229401496703205376
    simp at e; /-> e : … + 1267650600228229401496703205376 < ↑enJobs * 1267650600228229401496703205376 -/ linarith
  exact ⟨fun i hi f hf => ok_pair F (p i hi) (F.2.2.2.2.1 i hi f hf), t ▸ sum_le_sum fun i hi =>
    le_max_of_le_left ((h _ _).2 i (mem_range.1 hi) rfl rfl (p i (mem_range.1 hi)))⟩

end
end SB.En

end

section -- En.Main




/-! The two environments meet at the central bond. -/

namespace SB.En
open Numerics Finset
noncomputable section

abbrev auto : Auto := ⟨auN, auNK, auP, auQ, auU, auC⟩

def centre (i q a : ℕ) : ℝ := if i = enMid then enMu (enG0 (enVx i q) + a) else 1

def block (f v k b : ℕ) : ℝ := enTau f v * weights f v k b

def tensor (i q Q a b : ℕ) : ℝ :=
  if i < enMid then block (enVx i q) (enVx (i + 1) Q) a b * centre (i + 1) Q b
  else block (enVx (i + 1 + 1) Q) (enVx (i + 1) q) b a

def fromLeft : ℕ → ℕ → ℕ → ℕ → ℕ → ℝ
  | 0 => 1
  | s + 1 => advance (s + 1) (fromLeft s)

def sumAt (s : ℕ) (f : ℕ → ℕ → ℕ → ℕ → ℝ) : ℝ := ∑ k ∈ range (enKeys s), ∑ K ∈ range (enKeys s),
  ∑ a ∈ range (enDim (enVertex s k)), ∑ b ∈ range (enDim (enVertex s K)), f k K a b

theorem sumAt_congr {s f g} (h : ∀ k < enKeys s, ∀ K < enKeys s, ∀ a < enDim (enVertex s k),
    ∀ b < enDim (enVertex s K), f k K a b = g k K a b) : sumAt s f = sumAt s g := by
  unfold sumAt; congr! 4; /-> a✝³ : x✝³ ∈ range (enKeys s);  a✝² : x✝² ∈ range (enKeys s);  a✝¹ : x✝¹ ∈ range (enDim (enVertex s x✝³));  a✝ : x✝ ∈ range (enDim (enVertex s x✝²))  ⊢ f x✝³ x✝² x✝¹ x✝ = g x✝³ x✝² x✝¹ x✝ -/ simp_all

theorem sumAt_comm (s t) (f : ℕ → ℕ → ℕ → ℕ → ℕ → ℕ → ℕ → ℕ → ℝ) :
    (sumAt s fun k K a b => sumAt t (f k K a b)) = sumAt t fun l L x y => sumAt s (f · · · · l L x y) := by
  have e (s) : ∃ S : Finset (Σ _ _ _ : ℕ, ℕ), ∀ f, sumAt s f = ∑ x ∈ S, f x.1 x.2.1 x.2.2.1 x.2.2.2 := by
    simp only [sumAt, sum_sigma']; /-> ⊢ ∃ S, ∀ (f : ℕ → ℕ → ℕ → ℕ → ℝ), ∑ x ∈ (range (enKeys s)).sigma fun a => (range (enKeys s)).sigma fun a_1 => (range (enDim (enVertex s a))).sigma fun a => range (enDim (enVertex s a_1)), … = ∑ x ∈ S, f x.fst x.snd.fst x.snd.snd.fst x.snd.snd.snd -/ exact ⟨_, fun _ => rfl⟩
  --> e : ∀ (s : ℕ), ∃ S, ∀ (f : ℕ → ℕ → ℕ → ℕ → ℝ), sumAt s f = ∑ x ∈ S, f x.fst x.snd.fst x.snd.snd.fst x.snd.snd.snd
  choose S e using e
  --> S : ℕ → Finset ((_ : ℕ) × (_ : ℕ) × (_ : ℕ) × ℕ)
  --> e : ∀ (s : ℕ) (f : ℕ → ℕ → ℕ → ℕ → ℝ), sumAt s f = ∑ x ∈ S s, f x.fst x.snd.fst x.snd.snd.fst x.snd.snd.snd
  simp only [e]; /-> ⊢ ∑ x ∈ S s, ∑ x_1 ∈ S t, f x.fst x.snd.fst x.snd.snd.fst x.snd.snd.snd x_1.fst x_1.snd.fst x_1.snd.snd.fst x_1.snd.snd.snd = ∑ x ∈ S t, ∑ x_1 ∈ S s, f x_1.fst x_1.snd.fst x_1.snd.snd.fst x_1.snd.snd.snd x.fst x.snd.fst x.snd.snd.fst x.snd.snd.snd -/ exact sum_comm

theorem mul_sumAt (x s f) : x * sumAt s f = sumAt s (x * f · · · ·) := by simp only [sumAt, mul_sum]

def meet (G : ℕ → ℕ → ℕ → ℕ → ℕ → ℝ) (i : ℕ) (w : ℕ → ℕ → ℝ) : ℝ := sumAt i fun k K a b =>
  (if auP i k = auP i K then w k K else 0) * centre i (auQ i k) a * centre i (auQ i K) b *
    G i k K a b * fromLeft i k K a b

variable (F : En.Num.Facts) {G : ℕ → ℕ → ℕ → ℕ → ℕ → ℝ} (h : auto.IsGram enBondDim tensor G)
include F

theorem dim_left {i} (e : i ≤ enMid) {k} (hk : k ∈ range (auNK i)) : enBondDim i (auQ i k) = enDim (enVertex i k) := by
  have := F.1.2.2 i (by have := F.1.2.1; omega) k
  --> this : k < enKeys i → enBondDim (enBond i) (auQ (enBond i) k) = enDim (enVertex i k)
  simp_all [enKeys, enBond]

theorem dim_right {i} (e : enMid ≤ i) (n : i ≤ auN) {k} (hk : k ∈ range (auNK i)) :
    enBondDim i (auQ i k) = enDim (enVertex (i + 1) k) := by
  have := F.1.2.2 (i + 1) (by omega) k
  --> this : k < enKeys (i + 1) → enBondDim (enBond (i + 1)) (auQ (enBond (i + 1)) k) = enDim (enVertex (i + 1) k)
  simp only [enKeys, enBond, if_neg (show ¬i + 1 ≤ enMid by omega)] at this
  --> this : k < auNK (i + 1 - 1) → enBondDim (i + 1 - 1) (auQ (i + 1 - 1) k) = enDim (enVertex (i + 1) k)
  exact this (mem_range.1 hk)

theorem dim_mid {k} (hk : k ∈ range (auNK enMid)) : enDim (enVertex (enMid + 1) k) = enDim (enVertex enMid k) :=
  (dim_right F le_rfl F.1.2.1.le hk).symm.trans (dim_left F le_rfl hk)

include h

theorem isEnv : IsEnv fun s => if s ≤ enMid then fromLeft s else G (s - 1) := by
  have := F.1.2.1
  --> this : enMid < auN
  rintro (_ | i) hs k hk K hK hp a ha b hb
  --> hs : 0 ≤ auN + 1;  k : ℕ;  hk : k < enKeys 0;  K : ℕ;  hK : K < enKeys 0;  hp : enP 0 k = enP 0 K
  --> a : ℕ;  ha : a < enDim (enVertex 0 k);  b : ℕ;  hb : b < enDim (enVertex 0 K)
  --> ⊢ (fun s => …) 0 k K a b = if 0 = 0 ∨ 0 = auN + 1 then 1 else advance 0 ((fun s => if s ≤ enMid then fromLeft s else G (s - 1)) (enPrev 0)) k K a b
  · simp [fromLeft]
  --> i : ℕ;  hs : i + 1 ≤ auN + 1;  k : ℕ;  hk : k < enKeys (i + 1);  K : ℕ;  hK : K < enKeys (i + 1)
  --> hp : enP (i + 1) k = enP (i + 1) K;  a : ℕ;  ha : a < enDim (enVertex (i + 1) k);  b : ℕ
  --> hb : b < enDim (enVertex (i + 1) K)
  --> ⊢ (fun s => …) (i + 1) k K a b = if i + 1 = 0 ∨ i + 1 = auN + 1 then 1 else advance (i + 1) ((fun s => if s ≤ enMid then fromLeft s else G (s - 1)) (enPrev (i + 1))) k K a b
  by_cases e : i + 1 ≤ enMid
  --> e : i + 1 ≤ enMid
  · simp [enPrev, e, fromLeft, show i ≠ auN by omega, show i ≤ enMid by omega]
  --> e : ¬i + 1 ≤ enMid
  have e' : ¬i + 1 + 1 ≤ enMid := by omega
  simp only [enKeys, enP, enBond, if_neg e, Nat.add_sub_cancel] at hk hK hp
  --> hk : k < auNK i;  hK : K < auNK i;  hp : auP i k = auP i K
  rw [← dim_right F (by omega) (by omega) (by simpa)] at ha hb
  --> ha : a < enBondDim i (auQ i k);  hb : b < enBondDim i (auQ i K)
  simp only [enPrev, if_neg e, if_neg e', Nat.add_sub_cancel]
  --> ⊢ G i k K a b = if i + 1 = 0 ∨ i + 1 = auN + 1 then 1 else advance (i + 1) (G (i + 1)) k K a b
  split
  --> h✝ : i + 1 = 0 ∨ i + 1 = auN + 1  ⊢ G i k K a b = 1
  · obtain rfl : i = auN := by omega
    --> ⊢ G auN k K a b = 1
    simp [enBondDim] at ha hb
    --> ha : a = 0;  hb : b = 0
    rw [ha, hb]; /-> ⊢ G auN k K 0 0 = 1 -/ exact h.last k hk K hK hp
  --> h✝ : ¬(i + 1 = 0 ∨ i + 1 = auN + 1)  ⊢ G i k K a b = advance (i + 1) (G (i + 1)) k K a b
  rw [h.step i (show i < auN by omega) k hk K hK hp a ha b hb]
  --> ⊢ ∑ l ∈ range (auto.nk (i + 1)), ∑ l' ∈ range (auto.nk (i + 1)), auto.w i k K l l' * ∑ b_1 ∈ range (enBondDim (i + 1) (auto.q (i + 1) l)), ∑ b' ∈ range (enBondDim (i + 1) (auto.q (i + 1) l')), tensor i (auto.q i k) (auto.q (i + 1) l) a b_1 * tensor i (auto.q i K) (auto.q (i + 1) l') b b' * G (i + 1) l l' b_1 b' = advance (i + 1) (G (i + 1)) k K a b
  simp +contextual only [dim_right F (i := i + 1) (by omega) (by omega)]
  --> ⊢ ∑ x ∈ range (auNK (i + 1)), ∑ x_1 ∈ range (auNK (i + 1)), auto.w i k K x x_1 * ∑ x_2 ∈ range (enDim (enVertex (i + 1 + 1) x)), ∑ x_3 ∈ range (enDim (enVertex (i + 1 + 1) x_1)), tensor i (auQ i k) (auQ (i + 1) x) a x_2 * tensor i (auQ i K) (auQ (i + 1) x_1) b x_3 * G (i + 1) x x_1 x_2 x_3 = advance (i + 1) (G (i + 1)) k K a b
  simp only [advance, path, enKeys, enP, enBond, enPrev,
    if_neg e, if_neg e', Nat.add_sub_cancel, mul_sum, Auto.w, hp, true_and, weight_eq, enJoin, enFactor, enEdge,
    tensor, if_neg (show ¬i < enMid from e), block, enVertex]
  congr! 4; /-> a✝³ : x✝³ ∈ range (auNK (i + 1));  a✝² : x✝² ∈ range (auNK (i + 1));  a✝¹ : x✝¹ ∈ range (enDim (enVx (i + 1 + 1) (auQ (i + 1) x✝³)));  a✝ : x✝ ∈ range (enDim (enVx (i + 1 + 1) (auQ (i + 1) x✝²)))  ⊢ (long) -/ split <;> ring1

theorem meet_succ {i} (e : i < enMid) : (meet G i fun k K => enColW (enCol i k) (enCol i K)) =
    meet G (i + 1) fun k K => enColW (enCol (i + 1) k) (enCol (i + 1) K) := by
  have e' : i + 1 ≤ enMid := e
  have p : enPrev (i + 1) = i := if_pos e'
  rw [meet, meet]
  --> ⊢ (sumAt i fun k K a b => (if auP i k = auP i K then enColW (enCol i k) (enCol i K) else 0) * centre i (auQ i k) a * centre i (auQ i K) b * G i k K a b * fromLeft i k K a b) = sumAt (i + 1) fun k K a b => (if auP (i + 1) k = auP (i + 1) K then … else 0) * centre (i + 1) (auQ (i + 1) k) a * centre (i + 1) (auQ (i + 1) K) b * G (i + 1) k K a b * fromLeft (i + 1) k K a b
  simp only [fromLeft, advance, path, p, ← sumAt.eq_1, mul_sumAt]
  --> ⊢ … = sumAt (i + 1) fun k K a b => sumAt i fun x1 x2 x3 x4 => … * ((if enP i x1 = enP i x2 then enWeight (i + 1) k K x1 x2 else 0) * weights (enVertex i x1) (enVertex (i + 1) k) x3 a * weights (enVertex i x2) (enVertex (i + 1) K) x4 b * fromLeft i x1 x2 x3 x4)
  rw [sumAt_comm]
  refine sumAt_congr fun k hk K hK a ha b hb => ?_
  --> k : ℕ;  hk : k < enKeys i;  K : ℕ;  hK : K < enKeys i;  a : ℕ;  ha : a < enDim (enVertex i k);  b : ℕ
  --> hb : b < enDim (enVertex i K)
  --> ⊢ … = sumAt (i + 1) fun x1 x2 x3 x4 => (if auP (i + 1) x1 = auP (i + 1) x2 then enColW (enCol (i + 1) x1) (enCol (i + 1) x2) else 0) * centre (i + 1) (auQ (i + 1) x1) x3 * centre (i + 1) (auQ (i + 1) x2) x4 * G (i + 1) x1 x2 x3 x4 * ((if enP i k = enP i K then enWeight (i + 1) x1 x2 k K else 0) * weights (enVertex i k) (enVertex (i + 1) x1) a x3 * weights (enVertex i K) (enVertex (i + 1) x2) b x4 * fromLeft i k K a b)
  simp only [sumAt, enKeys, enP, enBond, if_pos e.le, if_pos e'] at hk hK ⊢
  --> hk : k < auNK i;  hK : K < auNK i  ⊢ (long)
  split_ifs with hp
  swap; /-> hp : ¬auP i k = auP i K  ⊢ (long) -/ simp
  --> hp : auP i k = auP i K  ⊢ (long)
  rw [← dim_left F e.le (by simpa)] at ha hb
  --> ha : a < enBondDim i (auQ i k);  hb : b < enBondDim i (auQ i K)  ⊢ (long)
  rw [h.step i (e.trans F.1.2.1) k hk K hK hp a ha b hb]
  simp +contextual only [dim_left F e', mul_sum, sum_mul]
  congr! 4 with l hl L hL
  --> l : ℕ;  hl : l ∈ range (auNK (i + 1));  L : ℕ;  hL : L ∈ range (auNK (i + 1))
  --> a✝¹ : x✝¹ ∈ range (enDim (enVertex (i + 1) l));  a✝ : x✝ ∈ range (enDim (enVertex (i + 1) L))
  --> ⊢ (long)
  have x := F.2.2.1 i e k hk l (mem_range.1 hl)
  --> x : enCol i k = enCol (i + 1) l ∨ auC i k l = 0 ∨ auU i (auP i k) (auP (i + 1) l) = 0  ⊢ (long)
  have y := F.2.2.1 i e K hK L (mem_range.1 hL)
  --> y : enCol i K = enCol (i + 1) L ∨ auC i K L = 0 ∨ auU i (auP i K) (auP (i + 1) L) = 0  ⊢ (long)
  simp only [Auto.w, ← hp, true_and, weight_eq, enJoin, enFactor, enEdge, tensor, block, enVertex, p, enP, enBond,
    if_pos e, if_pos e', if_pos e.le, show centre i = 1 by ext; simp [centre, e.ne], Pi.one_apply, Nat.add_sub_cancel] at y ⊢
  --> y : enCol i K = enCol (i + 1) L ∨ auC i K L = 0 ∨ auU i (auP i k) (auP (i + 1) L) = 0  ⊢ (long)
  split_ifs with hq
  --> hq : auP (i + 1) l = auP (i + 1) L  ⊢ (long)
  · rw [← hq] at y
    --> y : enCol i K = enCol (i + 1) L ∨ auC i K L = 0 ∨ auU i (auP i k) (auP (i + 1) l) = 0  ⊢ (long)
    rcases x with x | x | x <;> rcases y with y | y | y <;> simp only [x, y] <;> ring1
  --> hq : ¬auP (i + 1) l = auP (i + 1) L  ⊢ (long)
  · simp

theorem meet_mid : (meet G enMid fun k K => enColW (enCol enMid k) (enCol enMid K)) = meet G enMid enOmega := by
  have := F.1.2.1
  --> this : enMid < auN
  rw [← sub_eq_zero, ← CharZero.eq_neg_self_iff]
  --> ⊢ … - meet G enMid enOmega = -((meet G enMid fun k K => enColW (enCol enMid k) (enCol enMid K)) - meet G enMid enOmega)
  simp only [meet, sumAt, ← sum_sub_distrib, ← sum_neg_distrib]
  rw [sum_comm]; congr! 2 with k hk K hK
  --> k : ℕ;  hk : k ∈ range (enKeys enMid);  K : ℕ;  hK : K ∈ range (enKeys enMid)  ⊢ (long)
  rw [sum_comm]; congr! 2 with a ha b hb
  --> a : ℕ;  ha : a ∈ range (enDim (enVertex enMid k));  b : ℕ;  hb : b ∈ range (enDim (enVertex enMid K))
  --> ⊢ (long)
  simp only [eq_comm (a := auP _ K)]
  split_ifs with hp
  swap; /-> hp : ¬auP enMid k = auP enMid K  ⊢ (long) -/ simp
  --> hp : auP enMid k = auP enMid K  ⊢ (long)
  have e : enBond enMid = enMid := if_pos le_rfl
  have e' : enBond (enMid + 1) = enMid := if_neg (by simp)
  have symm (s) := (isEnv F h).unique (isEnv F h).transpose (s := s) (k := k) (K := K) (a := a) (b := b)
  --> symm : ∀ s ≤ auN + 1, k < enKeys s → K < enKeys s → enP s k = enP s K → a < enDim (enVertex s k) → b < enDim (enVertex s K) → (if s ≤ enMid then fromLeft s else G (s - 1)) k K a b = (if s ≤ enMid then fromLeft s else G (s - 1)) K k b a
  --> ⊢ (long)
  simp only [enKeys, enP, e] at symm hk hK
  --> symm : ∀ s ≤ auN + 1, k < auNK (enBond s) → K < auNK (enBond s) → auP (enBond s) k = auP (enBond s) K → …
  --> hk : k ∈ range (auNK enMid);  hK : K ∈ range (auNK enMid)  ⊢ (long)
  have x := symm enMid (by omega)
  --> x : k < auNK (enBond enMid) → K < auNK (enBond enMid) → auP (enBond enMid) k = auP (enBond enMid) K → a < enDim (enVertex enMid k) → b < enDim (enVertex enMid K) → (if enMid ≤ enMid then fromLeft enMid else G (enMid - 1)) k K a b = (if enMid ≤ enMid then fromLeft enMid else G (enMid - 1)) K k b a
  --> ⊢ (long)
  have y := symm (enMid + 1) (by omega)
  --> y : k < auNK (enBond (enMid + 1)) → K < auNK (enBond (enMid + 1)) → auP (enBond (enMid + 1)) k = auP (enBond (enMid + 1)) K → a < enDim (enVertex (enMid + 1) k) → b < enDim (enVertex (enMid + 1) K) → (if enMid + 1 ≤ enMid then fromLeft (enMid + 1) else G (enMid + 1 - 1)) k K a b = (if enMid + 1 ≤ enMid then fromLeft (enMid + 1) else G (enMid + 1 - 1)) K k b a
  --> ⊢ (long)
  simp [-mem_range, ← mem_range (n := auNK _), ← mem_range (n := enDim _), e, e', hk, hK, ha, hb, hp, dim_mid F] at x y
  --> x : fromLeft enMid k K a b = fromLeft enMid K k b a;  y : G enMid k K a b = G enMid K k b a  ⊢ (long)
  simp only [x, y, enOmega]; ring1

theorem meet_le : meet G enMid enOmega ≤ enTotal := by
  have e : enBond enMid = enMid := if_pos le_rfl
  have key {r q c d} (p : enPairOk r q c d = 1) := ok_iff.1 (labels F (ok_iff.1 p).2.2.2.1 (ok_iff.1 p).1).1
  --> key : ∀ {r q c d : ℕ}, enPairOk r q c d = 1 → enMid ≤ auN + 1 ∧ enKey c < enKeys enMid ∧ enKey2 c < enKeys enMid ∧ enP enMid (enKey c) = enP enMid (enKey2 c) ∧ enU c = enVertex enMid (enKey c) ∧ enV c = enVertex enMid (enKey2 c)
  have dims : Matched := fun r q c d p => by
    --> r q c d : ℕ;  p : enPairOk r q c d = 1
    --> ⊢ enDim (enU c) = enDim (enU d) ∧ enDim (enV c) = enDim (enV d)
    obtain ⟨-, d, i, -, hd, -⟩ := ok_iff.1 p
    --> p : enPairOk r q c d✝ = 1;  d : enAt d✝ (enMid + 1) = 1;  i : enIs d✝ (enKey c) (enKey2 c) = 1
    --> hd : d✝ < enNodes  ⊢ enDim (enU c) = enDim (enU d✝) ∧ enDim (enV c) = enDim (enV d✝)
    have := key p
    --> this : enMid ≤ auN + 1 ∧ enKey c < enKeys enMid ∧ enKey2 c < enKeys enMid ∧ enP enMid (enKey c) = enP enMid (enKey2 c) ∧ enU c = enVertex enMid (enKey c) ∧ enV c = enVertex enMid (enKey2 c)
    simp only [enKeys, e, ← mem_range] at this
    --> this : enMid ≤ auN + 1 ∧ enKey c ∈ range (auNK enMid) ∧ enKey2 c ∈ range (auNK enMid) ∧ …
    simp only [this, ok_iff.1 (labels F hd d).1, ok_iff.1 i, dim_mid F, and_self]
  refine le_of_eq_of_le ?_ (pairings_le F dims).2
  --> ⊢ meet G enMid enOmega = ∑ i ∈ range enJobs, ∑ f ∈ range (enPairs i), pairing (enLeft i f) (enRight i f)
  have p := F.2.2.2.2.1
  --> p : ∀ r < enJobs, ∀ f < enPairs r, enPairOk (r / enSplit) (r % enSplit) (enLeft r f) (enRight r f) = 1
  rw [meet, sumAt, sum_labels fun r hr f hf => (key (p r hr f hf)).2.imp_right (·.1)]
  · congr! 2 with r hr f hf
    --> r : ℕ;  hr : r ∈ range enJobs;  f : ℕ;  hf : f ∈ range (enPairs r)  ⊢ (long)
    rw [mem_range] at hr hf
    --> hr : r < enJobs;  hf : f < enPairs r  ⊢ (long)
    replace p := p r hr f hf
    --> p : enPairOk (r / enSplit) (r % enSplit) (enLeft r f) (enRight r f) = 1  ⊢ (long)
    obtain ⟨c, d, i, -⟩ := ok_iff.1 p
    --> c : enAt (enLeft r f) enMid = 1;  d : enAt (enRight r f) (enMid + 1) = 1
    --> i : enIs (enRight r f) (enKey (enLeft r f)) (enKey2 (enLeft r f)) = 1  ⊢ (long)
    obtain ⟨-, -, -, hp, u, v⟩ := key p
    --> hp : enP enMid (enKey (enLeft r f)) = enP enMid (enKey2 (enLeft r f))
    --> u : enU (enLeft r f) = enVertex enMid (enKey (enLeft r f))
    --> v : enV (enLeft r f) = enVertex enMid (enKey2 (enLeft r f))  ⊢ (long)
    have x := ((pairings_le F dims).1 r hr f hf).1.holds c _ (isEnv F h)
    --> x : ∀ a < enDim (enU (enLeft r f)), ∀ b < enDim (enV (enLeft r f)), (if enMid ≤ enMid then fromLeft enMid else G (enMid - 1)) (enKey (enLeft r f)) (enKey2 (enLeft r f)) a b = exact (enLeft r f) a b
    --> ⊢ (long)
    have y := ((pairings_le F dims).1 r hr f hf).2.holds d _ (isEnv F h)
    --> y : ∀ a < enDim (enU (enRight r f)), ∀ b < enDim (enV (enRight r f)), (if enMid + 1 ≤ enMid then fromLeft (enMid + 1) else G (enMid + 1 - 1)) (enKey (enRight r f)) (enKey2 (enRight r f)) a b = exact (enRight r f) a b
    --> ⊢ (long)
    simp only [← (dims _ _ _ _ p).1, ← (dims _ _ _ _ p).2, ok_iff.1 i, u, v, enP, enVertex, e, pairing] at x y hp ⊢
    --> x : ∀ a < enDim (enVx enMid (auQ enMid (enKey (enLeft r f)))), ∀ b < enDim (enVx enMid (auQ enMid (enKey2 (enLeft r f)))), …
    --> y : ∀ a < enDim (enVx enMid (auQ enMid (enKey (enLeft r f)))), ∀ b < enDim (enVx enMid (auQ enMid (enKey2 (enLeft r f)))), … (enKey (enLeft r f)) (enKey2 (enLeft r f)) a b = exact (enRight r f) a b
    --> hp : auP enMid (enKey (enLeft r f)) = auP enMid (enKey2 (enLeft r f))  ⊢ (long)
    congr! 2 with a ha b hb
    --> a : ℕ;  ha : a ∈ range (enDim (enVx enMid (auQ enMid (enKey (enLeft r f)))));  b : ℕ
    --> hb : b ∈ range (enDim (enVx enMid (auQ enMid (enKey2 (enLeft r f)))))  ⊢ (long)
    simp at x y ha hb
    --> x : ∀ a < …, ∀ b < …, fromLeft enMid (enKey (enLeft r f)) (enKey2 (enLeft r f)) a b = exact (enLeft r f) a b
    --> y : ∀ a < …, ∀ b < …, G enMid (enKey (enLeft r f)) (enKey2 (enLeft r f)) a b = exact (enRight r f) a b
    --> ha : a < enDim (enVx enMid (auQ enMid (enKey (enLeft r f))))
    --> hb : b < enDim (enVx enMid (auQ enMid (enKey2 (enLeft r f))))  ⊢ (long)
    simp only [x a ha b hb, y a ha b hb, hp, centre, ↓reduceIte]; ring1
  --> ⊢ ∀ k < enKeys enMid, ∀ K < enKeys enMid, ∑ a ∈ range (enDim (enVertex enMid k)), ∑ b ∈ range (enDim (enVertex enMid K)), (if auP enMid k = auP enMid K then enOmega k K else 0) * centre enMid (auQ enMid k) a * centre enMid (auQ enMid K) b * G enMid k K a b * fromLeft enMid k K a b = 0 ∨ ∑ i ∈ range enJobs, ∑ t ∈ range (enPairs i), enIs (enLeft i t) k K = 1
  · intro k hk K hK
    --> k : ℕ;  hk : k < enKeys enMid;  K : ℕ;  hK : K < enKeys enMid
    have := F.2.2.2.2.2.1 k hk K hK
    --> this : enP enMid k ≠ enP enMid K ∨ enOmega k K = 0 ∨ enDim (enVertex enMid k) = 0 ∨ enDim (enVertex enMid K) = 0 ∨ ∑ r ∈ range enJobs, ∑ f ∈ range (enPairs r), enIs (enLeft r f) k K = 1 ∨ enComplete 0 0 (enMid + enEmpty k K % 2) k K = 1
    by_cases hp : auP enMid k = auP enMid K
    swap; /-> hp : ¬auP enMid k = auP enMid K -/ simp [hp]
    --> hp : auP enMid k = auP enMid K
    simp only [enP, e, hp, ne_eq, not_true, false_or, ← or_assoc] at this
    --> this : (((enOmega k K = 0 ∨ enDim (enVertex enMid k) = 0) ∨ enDim (enVertex enMid K) = 0) ∨ …) ∨ …
    obtain this | this := this
    --> this : ((enOmega k K = 0 ∨ enDim (enVertex enMid k) = 0) ∨ enDim (enVertex enMid K) = 0) ∨ ∑ r ∈ range enJobs, ∑ f ∈ range (enPairs r), enIs (enLeft r f) k K = 1
    · rcases this with ((e | e) | e) | e <;> simp [e]
    --> this : enComplete 0 0 (enMid + enEmpty k K % 2) k K = 1
    refine .inl (sum_eq_zero fun a ha => sum_eq_zero fun b hb => ?_)
    --> a : ℕ;  ha : a ∈ range (enDim (enVertex enMid k));  b : ℕ;  hb : b ∈ range (enDim (enVertex enMid K))
    --> ⊢ (if auP enMid k = auP enMid K then enOmega k K else 0) * centre enMid (auQ enMid k) a * centre enMid (auQ enMid K) b * G enMid k K a b * fromLeft enMid k K a b = 0
    have ⟨_, _, _⟩ := F.1
    --> left✝¹ : 0 < enMid;  left✝ : enMid < auN
    --> right✝ : ∀ s < auN + 2, ∀ k < enKeys s, enBondDim (enBond s) (auQ (enBond s) k) = enDim (enVertex s k)
    generalize hs : enMid + _ = s at this
    --> s : ℕ;  hs : enMid + enEmpty k K % 2 = s;  this : enComplete 0 0 s k K = 1
    replace hs : s = enMid ∨ s = enMid + 1 := by omega
    have es : enBond s = enMid := by rw [enBond]; /-> ⊢ (if s ≤ enMid then s else s - 1) = enMid -/ split <;> omega
    have n : enKeys s = enKeys enMid := by simp only [enKeys, e, es]
    have d {k} (hk : k < enKeys enMid) : enDim (enVertex s k) = enDim (enVertex enMid k) := by
      rcases hs with rfl | rfl; /-> this : enComplete 0 0 enMid k✝ K = 1;  es : enBond enMid = enMid;  n : enKeys enMid = enKeys enMid  ⊢ enDim (enVertex enMid k) = enDim (enVertex enMid k) -/ exacts [rfl, dim_mid F (by simpa [enKeys, e] using hk)]
    rw [← es] at hp
    --> hp : auP (enBond s) k = auP (enBond s) K
    have z := isEnv F h s (by omega) k (n ▸ hk) K (n ▸ hK) hp a (d hk ▸ mem_range.1 ha) b (d hK ▸ mem_range.1 hb)
    --> z : (fun s => if s ≤ enMid then fromLeft s else G (s - 1)) s k K a b = if s = 0 ∨ s = auN + 1 then 1 else advance s ((fun s => if s ≤ enMid then fromLeft s else G (s - 1)) (enPrev s)) k K a b
    rw [if_neg (c := _ ∨ _) (by omega), advance, sum_eq fun l hl => sum_eq fun L hL =>
      (complete F this (by omega) (n ▸ hk) (n ▸ hK) hp _ a b l hl L hL).resolve_right (by simp [enPaths])] at z
    --> z : … = ∑ i ∈ range (enKeys (enPrev s)), ∑ i ∈ range (enKeys (enPrev s)), 0
    rcases hs with rfl | rfl <;> simp at z <;> simp [z]

omit h in
theorem bounded : ∃ r < 0, auto.Bounded auW r := by
  refine ⟨_, total_neg F, enBondDim, tensor, by simp [enBondDim], fun G h => le_of_eq_of_le ?_ (meet_le F h)⟩
  --> G : ℕ → ℕ → ℕ → ℕ → ℕ → ℝ;  h : auto.IsGram enBondDim tensor G
  --> ⊢ (∑ k ∈ range (auto.nk 0), ∑ k' ∈ range (auto.nk 0), if auto.p 0 k = auto.p 0 k' then auW k k' * G 0 k k' 0 0 else 0) = meet G enMid enOmega
  have e (i) (e : i ≤ enMid) : (meet G i fun k K => enColW (enCol i k) (enCol i K)) =
      meet G 0 fun k K => enColW (enCol 0 k) (enCol 0 K) := by
    induction i with
    --> e : 0 ≤ enMid
    --> ⊢ (meet G 0 fun k K => enColW (enCol 0 k) (enCol 0 K)) = meet G 0 fun k K => enColW (enCol 0 k) (enCol 0 K)
    | zero => rfl
    --> ih : i ≤ enMid → (meet G i fun k K => enColW (enCol i k) (enCol i K)) = meet G 0 fun k K => enColW (enCol 0 k) (enCol 0 K)
    --> e : i + 1 ≤ enMid  ⊢ (meet G (i + 1) fun k K => enColW (enCol (i + 1) k) (enCol (i + 1) K)) = …
    | succ i ih => rw [← meet_succ F h e, ih (by omega)]
  rw [← meet_mid F h, e _ le_rfl, meet, sumAt, enKeys, enBond, if_pos (Nat.zero_le _)]
  --> ⊢ … = ∑ k ∈ range (auNK 0), ∑ K ∈ range (auNK 0), ∑ a ∈ range (enDim (enVertex 0 k)), ∑ b ∈ range (enDim (enVertex 0 K)), (if auP 0 k = auP 0 K then enColW (enCol 0 k) (enCol 0 K) else 0) * centre 0 (auQ 0 k) a * centre 0 (auQ 0 K) b * G 0 k K a b * fromLeft 0 k K a b
  refine sum_congr rfl fun k hk => sum_congr rfl fun K hK => ?_
  --> k : ℕ;  hk : k ∈ range (auNK 0);  K : ℕ;  hK : K ∈ range (auNK 0)
  --> ⊢ (if auto.p 0 k = auto.p 0 K then auW k K * G 0 k K 0 0 else 0) = …
  rw [← dim_left F (Nat.zero_le _) hk, ← dim_left F (Nat.zero_le _) hK]
  --> ⊢ … = ∑ a ∈ range (enBondDim 0 (auQ 0 k)), ∑ b ∈ range (enBondDim 0 (auQ 0 K)), …
  rcases F.2.1 k (mem_range.1 hk) K (mem_range.1 hK) with e | e <;> simp [e, enBondDim, centre, F.1.1.ne, fromLeft]

end
end SB.En

end

section -- Corner.Num


def Corner.Num.Facts : Prop :=
  (∀ «k» : ℕ, «k» < (Numerics.«cnM» + (2 : ℕ)) → (∀ «K» : ℕ, «K» < (Numerics.«cnM» + (2 : ℕ)) → (∀ «l» : ℕ, «l» < (Numerics.«cnM» + (2 : ℕ)) → (∀ «L» : ℕ, «L» < (Numerics.«cnM» + (2 : ℕ)) → (((Numerics.«cnPick» «k» «K» «l» «L») < (Numerics.«cnSize» (3 : ℕ))) ∧ … (the rest restates the numerics in Lean)

theorem Corner.Num.facts (h : _root_.Facts) : Corner.Num.Facts :=
  And.intro h.2.2.2.2.2.2.2.2.1 <| And.intro h.2.2.2.2.2.2.2.2.2.1 <| And.intro h.2.2.2.2.2.2.2.2.2.2.1 <| And.intro h.2.2.2.2.2.2.2.2.2.2.2.1 <| And.intro h.2.2.2.2.2.2.2.2.2.2.2.2.1 <| And.intro h.2.2.2.2.2.2.2.2.2.2.2.2.2.1 <| And.intro h.2.2.2.2.2.2.2.2.2.2.2.2.2.2.1 <| And.intro h.2.2.2.2.2.2.2.2.2.2.2.2.2.2.2.1 <| And.intro h.2.2.2.2.2.2.2.2.2.2.2.2.2.2.2.2.1 <| trivial

end

section -- Corner.Ops



/-! The window's operators in the numerics are those of the model, and the cache changes nothing. -/

namespace SB.Cn
open Matrix Kronecker Finset Numerics Leg
open Stab (bits par port portP portH)

noncomputable section
set_option maxHeartbeats 400000
variable {c d g i j k m n o O p q s t v w x y z : ℕ}

def sites (leg j : ℕ) : Site := ⟨nmA leg j, nmNu leg j⟩

abbrev W := Two (cnA + 1) cnB

def el (x : ℕ) : Side (cnA + 1) cnB := (bits _ x, bits _ (x / cnP))

def op : ℕ → W
  | 0 => midP (sites 0) (sites 1) _ _ false
  | 1 => midP (sites 0) (sites 1) _ _ true
  | 2 => midH _ _ false
  | 3 => midH _ _ true
  | 4 => (portP _ _)ᵀ
  | 5 => portH _ _
  | 6 => 1
  | _ + 7 => gHop (sites 0) (sites 1) _ _

theorem bits_add (p : Fk n) (h) : bits n (2 ^ n * h + p.val) = p := by
  induction p <;> simp [-Fk.nil_eq, bits, pow_succ', mul_assoc, Nat.mul_add_div, *]; rfl

theorem exists_el (s) : ∃ x < cnN, el x = s :=
  ⟨cnP * s.2.val + s.1.val, (Nat.mul_add_lt_mul_of_lt_of_lt s.2.val_lt s.1.val_lt).trans_eq (mul_comm ..), by
    --> ⊢ el (cnP * s.2.val + s.1.val) = s
    simp [el, cnP, bits_add, Nat.mul_add_div, Nat.div_eq_of_lt s.1.val_lt]⟩

theorem el_zero : el 0 = 0 := by simp [el, fun n => Fk.val_zero ▸ Stab.bits_val (0 : Fk n)]

theorem blk_bits (A B C D : Mat n n) : blk A B C D (bits _ p) (bits _ q) =
    let f (M : Mat n n) := M (bits n (p / 2)) (bits n (q / 2)); cnBlk p q (f A) (f B) (f C) (f D) := by
  simp only [bits, cnBlk]; /-> ⊢ blk A B C D (if p % 2 = 0 then (bits n (p / 2)).o else (bits n (p / 2)).i) (if q % 2 = 0 then (bits n (q / 2)).o else (bits n (q / 2)).i) = if p % 2 = 0 then if q % 2 = 0 then A (bits n (p / 2)) (bits n (q / 2)) else B (bits n (p / 2)) (bits n (q / 2)) else if q % 2 = 0 then C (bits n (p / 2)) (bits n (q / 2)) else D (bits n (p / 2)) (bits n (q / 2)) -/ split_ifs <;> rfl

theorem cnPar_eq : cnPar 1 n p q = (1 : Mat n n) (bits n p) (bits n q) ∧ cnPar (-1) n p q = par n (bits n p) (bits n q) := by
  induction n generalizing p q with rw [cnPar, cnPar.eq_1 (-1), par]
  --> ⊢ (if 0 = 0 then 1 else cnBlk p q 1 0 0 1 * cnPar 1 (0 - 1) (p / 2) (q / 2)) = 1 (bits 0 p) (bits 0 q) ∧ (if 0 = 0 then 1 else cnBlk p q 1 0 0 (-1) * cnPar (-1) (0 - 1) (p / 2) (q / 2)) = 1 (bits 0 p) (bits 0 q)
  | zero => exact ⟨rfl, rfl⟩
  --> ih : ∀ {p q : ℕ}, cnPar 1 n p q = 1 (bits n p) (bits n q) ∧ cnPar (-1) n p q = par n (bits n p) (bits n q)
  --> ⊢ (if n + 1 = 0 then 1 else cnBlk p q 1 0 0 1 * cnPar 1 (n + 1 - 1) (p / 2) (q / 2)) = 1 (bits (n + 1) p) (bits (n + 1) q) ∧ (if n + 1 = 0 then 1 else cnBlk p q 1 0 0 (-1) * cnPar (-1) (n + 1 - 1) (p / 2) (q / 2)) = blk (par n) 0 0 (-par n) (bits (n + 1) p) (bits (n + 1) q)
  | succ n ih => rw [one_blk, blk_bits, blk_bits]; /-> ⊢ (… = have f := fun M => M (bits n (p / 2)) (bits n (q / 2)); cnBlk p q (f 1) (f 0) (f 0) (f 1)) ∧ … = have f := fun M => M (bits n (p / 2)) (bits n (q / 2)); cnBlk p q (f (par n)) (f 0) (f 0) (f (-par n)) -/ simp [ih, cnBlk]

theorem cnExit_eq : cnExit n p q = port n (bits n p) (bits n q) := by
  induction n generalizing p q <;> rw [cnExit] <;> simp [port, blk_bits, cnPar_eq, *]

theorem cnCas_eq : cnPsi d i n p q = gPsi (sites d) i n (bits n p) (bits n q) ∧
    cnCas d i n p q = gCas (sites d) i n (bits n p) (bits n q) := by
  induction n generalizing i p q <;> rw [cnPsi, cnCas] <;> simp [gPsi, gCas, blk_bits, cnPar_eq, sites, *]

theorem cnGates_eq (he : c < 2) (ht : t < 2) :
    cnGates d c i n t p q = gates (sites d) (c = 1) i n (t = 1) (bits n p) (bits n q) := by
  induction n generalizing i t p q with rw [cnGates]
  --> ⊢ (if 0 = 0 then cnOne t c else cnGate (nmA d i) (nmNu d i) t p q (cnGates d c (i + 1) (0 - 1) 0 (p / 2) (q / 2)) (cnGates d c (i + 1) (0 - 1) 1 (p / 2) (q / 2))) = gates (sites d) (decide (c = 1)) i 0 (decide (t = 1)) (bits 0 p) (bits 0 q)
  | zero => interval_cases c <;> interval_cases t <;> rfl
  | succ n ih =>
    --> ih : ∀ {i p q t : ℕ}, t < 2 → cnGates d c i n t p q = gates (sites d) (decide (c = 1)) i n (decide (t = 1)) (bits n p) (bits n q)
    --> ⊢ (if n + 1 = 0 then cnOne t c else cnGate (nmA d i) (nmNu d i) t p q (cnGates d c (i + 1) (n + 1 - 1) 0 (p / 2) (q / 2)) (cnGates d c (i + 1) (n + 1 - 1) 1 (p / 2) (q / 2))) = gates (sites d) (decide (c = 1)) i (n + 1) (decide (t = 1)) (bits (n + 1) p) (bits (n + 1) q)
    interval_cases t <;> simp [gates, blk_bits, ih, cnGate, sites, Site.tt, Site.tf, Site.ft, Site.ff, Site.det]

theorem cnOp_eq : cnOp o x y = op o (el x) (el y) := by
  fun_cases op o <;> simp only [cnOp, cnPar_eq, cnExit_eq, cnCas_eq, ← one_kronecker_one (m := Fk _)] <;>
    simp [-kroneckerMap_one_one, midP, midH, kick, slot, injOf, portP, portH, gHop, ← kroneckerMap_transpose, Matrix.add_mul, take0,
      take1, cre0, el, blk_bits, cnGates_eq, sum_range_succ]
  all_goals
    rcases x.mod_two_eq_zero_or_one with a | a <;> rcases y.mod_two_eq_zero_or_one with b | b <;>
    simp [cnBlk, bits, Nat.add_mod, cnGates_eq, a, b] <;> exact .inl (isSymm_one.apply ..)

theorem cnPop_eq : cnPop n p = (bits n p).pop := by
  induction n generalizing p <;> rw [cnPop, bits] <;> simp [*]; /-> a✝ : ∀ {p : ℕ}, cnPop n✝ p = (bits n✝ p).pop  ⊢ (bits n✝ (p / 2)).pop + p % 2 = (if p % 2 = 0 then (bits n✝ (p / 2)).o else (bits n✝ (p / 2)).i).pop -/ split <;> simp <;> omega

theorem cnCode_eq : cnCode n p q = Dom.code (bits n p) (bits n q) := by
  induction n generalizing p q <;> rw [cnCode] <;> simp [Dom.code, bits, *]; /-> a✝ : ∀ {p q : ℕ}, cnCode n✝ p q = Dom.code (bits n✝ p) (bits n✝ q)  ⊢ (long) -/ split_ifs <;> simp <;> omega

theorem cnPull_eq : cnPull g d o O m k c s n =
    ∑ q ∈ range n, cnVec g d m k q * (cnOp o (cnEl m q 0) (cnEl c s 0) * cnOp O (cnEl m q 1) (cnEl c s 1)) := by
  induction n <;> rw [cnPull] <;> simp [sum_range_succ, cnMask, cnNz, *]; /-> a✝ : cnPull g d o O m k c s n✝ = ∑ q ∈ range n✝, cnVec g d m k q * (cnOp o (cnEl m q 0) (cnEl c s 0) * cnOp O (cnEl m q 1) (cnEl c s 1))  ⊢ (¬cnOp o (cnEl m n✝ 0) (cnEl c s 0) = 0 → cnOp O (cnEl m n✝ 1) (cnEl c s 1) = 0) → cnVec g d m k n✝ = 0 ∨ cnOp o (cnEl m n✝ 0) (cnEl c s 0) = 0 ∨ cnOp O (cnEl m n✝ 1) (cnEl c s 1) = 0 -/ tauto

def zed (g c i j : ℕ) : ℝ := cnZ g 0 (cnAt c + i) j - cnZ g 1 (cnAt c + i) j

theorem cnPart_eq : cnPart g d c i j n = ∑ k ∈ range n, cnProd g d c i k * zed g c k j := by
  induction n <;> rw [cnPart] <;> simp +contextual [sum_range_succ, zed, *]

theorem memo (F : ℕ → ℕ → ℕ → ℕ → ℕ → ℕ → ℕ → ℝ) {r : ℝ} :
    (if cnFind z w g d t v c i j = 0 then F g d t v c i j else let k := cnKey (z + (cnFind z w g d t v c i j - 1))
      F (k / 17179869184 % 4) (k / 8589934592 % 2) (k / 2147483648 % 4) (k / 268435456 % 8) (k / 1048576 % 256)
        (k / 1024 % 1024) (k / 1 % 1024) + r - r) = F g d t v c i j := by
  fun_cases cnFind z w g d t v c i j
  case case2 => exact if_pos rfl
  --> h✝ : cnSize 5 = 0 ∧ cnKey (z + z✝) = 1048576 * b✝ + 1024 * i + j ∧ g < 4 ∧ d < 2 ∧ t < 4 ∧ v < 8 ∧ c < 256 ∧ i < 1024 ∧ j < 1024
  --> ⊢ (if z✝ + 1 = 0 then F g d t v c i j else let k := cnKey (z + (z✝ + 1 - 1)); …) = F g d t v c i j
  rename_i b y e
  --> b y : ℕ
  --> e : cnSize 5 = 0 ∧ cnKey (z + y) = 1048576 * b + 1024 * i + j ∧ g < 4 ∧ d < 2 ∧ t < 4 ∧ v < 8 ∧ c < 256 ∧ i < 1024 ∧ j < 1024
  --> ⊢ (if y + 1 = 0 then F g d t v c i j else let k := cnKey (z + (y + 1 - 1)); …) = F g d t v c i j
  obtain ⟨-, k, e⟩ := e
  --> k : cnKey (z + y) = 1048576 * b + 1024 * i + j
  --> e : g < 4 ∧ d < 2 ∧ t < 4 ∧ v < 8 ∧ c < 256 ∧ i < 1024 ∧ j < 1024
  rw [if_neg y.succ_ne_zero, Nat.add_sub_cancel]
  --> ⊢ (let k := cnKey (z + y); …) = F g d t v c i j
  generalize cnKey _ = x at k
  --> x : ℕ;  k : x = 1048576 * b + 1024 * i + j  ⊢ (let k := x; …) = F g d t v c i j
  simp only [add_sub_cancel_right]
  --> ⊢ F (x / 17179869184 % 4) (x / 8589934592 % 2) (x / 2147483648 % 4) (x / 268435456 % 8) (x / 1048576 % 256) (x / 1024 % 1024) (x / 1 % 1024) = F g d t v c i j
  congr 1 <;> omega

theorem cnTri_eq : cnTri g t c i j = cnTriC g t c i j := memo fun g _ t _ c i j => cnTriC g t c i j
theorem cnScale_eq : cnScale g d t c j = cnScaleC g d t c j := memo fun g d t _ c _ j => cnScaleC g d t c j
theorem cnProd_eq : cnProd g d c i j = cnProdC g d c i j := memo fun g d _ _ => cnProdC g d
theorem cnVec_eq : cnVec g d c i j = cnVecC g d c i j := memo fun g d _ _ => cnVecC g d
theorem cnH_eq : cnH d v c j = cnHC d v c j := memo fun _ d _ v c _ => cnHC d v c
theorem cnMid_eq : cnMid g d t c i j = cnMidC g d t c i j := memo fun g d t _ => cnMidC g d t
theorem cnWt_eq : cnWt g d t v c j = cnWtC g d t v c j := memo fun g d t v c _ => cnWtC g d t v c
theorem cnGram_eq : cnGram g d t v c i j = cnGramC g d t v c i j := memo cnGramC
theorem cnHalf_eq : cnHalf g d t v c i j = cnHalfC g d t v c i j := memo cnHalfC
theorem cnSand_eq : cnSand g d t v c i j = cnSandC g d t v c i j := memo cnSandC
theorem cnDiag_eq : cnDiag d c j = cnDiagC d c j := memo fun _ d _ _ c _ => cnDiagC d c
theorem cnCov_eq : cnCov g d t c i j = cnCovC g d t c i j := memo fun g d t _ => cnCovC g d t
theorem cnLin_eq : cnLin g d t c i j = cnLinC g d t c i j := memo fun g d t _ => cnLinC g d t

attribute [local irreducible] cnTri cnScale cnProd cnVec cnH cnMid cnWt cnGram cnHalf cnSand cnDiag cnCov cnLin

/-! ### The two frames are dual -/

def sq (c : ℕ) (A : ℕ → ℕ → ℝ) : Matrix (Fin (cnDim c)) (Fin (cnDim c)) ℝ := of (A · ·)

theorem sq_mul (A B) : sq c A * sq c B = sq c fun i j => ∑ k ∈ range (cnDim c), A i k * B k j := by
  ext; /-> i✝ j✝ : Fin (cnDim c)  ⊢ (sq c A * sq c B) i✝ j✝ = sq c (fun i j => ∑ k ∈ range (cnDim c), A i k * B k j) i✝ j✝ -/ simp [sq, mul_apply, sum_range]

theorem sq_eq_one {A} : sq c A = 1 ↔ ∀ i < cnDim c, ∀ j < cnDim c, A i j = if i = j then 1 else 0 := by
  simp [← Matrix.ext_iff, Fin.forall_iff, sq, one_apply]

theorem sq_transpose (A) : (sq c A)ᵀ = sq c fun i j => A j i := rfl

theorem tri_inv (g t c) : sq c (cnTri g t c) * sq c (cnInv g t c) = 1 := by
  rw [sq_mul, sq_eq_one]
  --> ⊢ ∀ i < cnDim c, ∀ j < cnDim c, ∑ k ∈ range (cnDim c), cnTri g t c i k * cnInv g t c k j = if i = j then 1 else 0
  intro i hi j _
  --> i : ℕ;  hi : i < cnDim c;  j : ℕ;  a✝ : j < cnDim c
  have z {i} (h : i ≤ j) : cnInv g t c i j = if i = j then 1 else 0 := by rw [cnInv]; /-> ⊢ (if i ≤ j then cnOne i j else -∑ x ∈ range ((cnPtr (cnRed c i + 1) - cnPtr (cnRed c i) + 48) / 49), ∑ y ∈ range (min 7 ((cnPtr (cnRed c i + 1) - cnPtr (cnRed c i) + 6) / 7 - 7 * x)), ∑ e ∈ range (min 7 (cnPtr (cnRed c i + 1) - cnPtr (cnRed c i) - 49 * x - 7 * y)), cnCoef g t (cnPtr (cnRed c i) + (49 * x + 7 * y + e)) * cnInv g t c (i - 1 - (49 * x + 7 * y + e)) j) = if i = j then 1 else 0 -/ exact if_pos h
  rw [← sum_subset (range_subset_range.2 hi) fun k _ h => by
      --> k : ℕ;  x✝ : k ∈ range (cnDim c);  h : k ∉ range i.succ  ⊢ cnTri g t c i k * cnInv g t c k j = 0
      simp at h; /-> h : i < k -/ simp [cnTri_eq, cnTriC, cnOne, h.le, h.ne],
    sum_range_succ, cnInv, sum_congr rfl fun k h => by rw [cnTri_eq, cnTriC, if_neg (mem_range.1 h).not_ge]]
  simp only [cnTri_eq, cnTriC, le_rfl, if_true, sum_mul, sum_comm (s := range i), ite_mul, zero_mul, sum_ite_eq, cnOne, one_mul]
  obtain h | h := le_or_gt i j
  --> h : i ≤ j  ⊢ (long)
  · rw [if_pos h, add_eq_right]
    --> ⊢ (∑ x ∈ range ((cnPtr (cnRed c i + 1) - cnPtr (cnRed c i) + 48) / 49), ∑ x_1 ∈ range (min 7 ((cnPtr (cnRed c i + 1) - cnPtr (cnRed c i) + 6) / 7 - 7 * x)), ∑ x_2 ∈ range (min 7 (cnPtr (cnRed c i + 1) - cnPtr (cnRed c i) - 49 * x - 7 * x_1)), if i - 1 - (49 * x + 7 * x_1 + x_2) ∈ range i then cnCoef g t (cnPtr (cnRed c i) + (49 * x + 7 * x_1 + x_2)) * cnInv g t c (i - 1 - (49 * x + 7 * x_1 + x_2)) j else 0) = 0
    exact sum_eq_zero fun _ _ => sum_eq_zero fun _ _ => sum_eq_zero fun _ _ =>
      ite_eq_right_iff.2 fun _ => by rw [z (by grind), if_neg (by grind), mul_zero]
  --> h : j < i  ⊢ (long)
  · simp [h.not_ge, h.ne', show ∀ k, i - 1 - k < i by omega]

theorem vec_dual (H : Corner.Num.Facts) (hc : c < cnSize 2) (hg : g < 3) : (sq c (cnVec g 1 c))ᵀ * sq c (cnVec g 0 c) = 1 := by
  let D (d t) := diagonal fun i : Fin (cnDim c) => cnScale g d t c i
  have e (d) : sq c (cnVec g d c) = D d 0 * (if d = 0 then sq c (cnTri g 0 c) * (sq c (cnTri g 1 c))ᵀ
      else (sq c (cnInv g 0 c))ᵀ * sq c (cnInv g 1 c)) * D d 1 * sq c (zed g c) := by
    ext
    --> i✝ j✝ : Fin (cnDim c)  ⊢ sq c (cnVec g d c) i✝ j✝ = (… * sq c (zed g c)) i✝ j✝
    rw [mul_apply]
    --> ⊢ sq c (cnVec g d c) i✝ j✝ = ∑ j, (… * D d 1) i✝ j * sq c (zed g c) j j✝
    simp only [D, mul_diagonal, diagonal_mul, sq_transpose, sq_mul]
    --> ⊢ sq c (cnVec g d c) i✝ j✝ = ∑ x, cnScale g d 0 c ↑i✝ * (if d = 0 then sq c fun i j => ∑ k ∈ range (cnDim c), cnTri g 0 c i k * cnTri g 1 c j k else sq c fun i j => ∑ k ∈ range (cnDim c), cnInv g 0 c k i * cnInv g 1 c k j) i✝ x * cnScale g d 1 c ↑x * sq c (zed g c) x j✝
    split <;> simp [sq, cnVec_eq, cnVecC, cnPart_eq, cnProd_eq, cnProdC, sum_range, *]
  have z : sq c (zed g c) * (sq c (zed g c))ᵀ = diagonal fun i => (cnDot g 0 c i.1 i.1 : ℝ) := by
    ext i j
    --> i j : Fin (cnDim c)
    --> ⊢ (sq c (zed g c) * (sq c (zed g c))ᵀ) i j = diagonal (fun i => ↑(cnDot g 0 c ↑i ↑i)) i j
    obtain ⟨h1, -, h2⟩ := H.2.2.2.1 c hc g hg i i.2
    --> h1 : cnDot g 1 c ↑i ↑i = 0;  h2 : ∀ j < cnDim c, ↑i = j ∨ cnDot g 0 c (↑i) j = cnDot g 1 c (↑i) j
    refine .trans (b := (cnDot g 0 c i j - cnDot g 1 c i j : ℝ)) ?_ ?_
    --> ⊢ (sq c (zed g c) * (sq c (zed g c))ᵀ) i j = ↑(cnDot g 0 c ↑i ↑j) - ↑(cnDot g 1 c ↑i ↑j)
    · simp only [sq_transpose, sq_mul, cnDot, Nat.cast_sum, ← sum_sub_distrib]
      --> ⊢ sq c (fun i j => ∑ k ∈ range (cnDim c), zed g c i k * zed g c j k) i j = ∑ x ∈ range (cnDim c), (↑(cnZ g 0 (cnAt c + ↑i) x * cnZ g 0 (cnAt c + ↑j) x + cnZ g 1 (cnAt c + ↑i) x * cnZ g (1 - 0) (cnAt c + ↑j) x) - ↑(cnZ g 0 (cnAt c + ↑i) x * cnZ g 1 (cnAt c + ↑j) x + cnZ g 1 (cnAt c + ↑i) x * cnZ g (1 - 1) (cnAt c + ↑j) x))
      rw [sq, of_apply]
      --> ⊢ ∑ k ∈ range (cnDim c), zed g c (↑i) k * zed g c (↑j) k = …
      exact sum_congr rfl fun _ _ => by simp [zed]; /-> x✝ : x✝¹ ∈ range (cnDim c)  ⊢ (↑(cnZ g 0 (cnAt c + ↑i) x✝¹) - ↑(cnZ g 1 (cnAt c + ↑i) x✝¹)) * (↑(cnZ g 0 (cnAt c + ↑j) x✝¹) - ↑(cnZ g 1 (cnAt c + ↑j) x✝¹)) = ↑(cnZ g 0 (cnAt c + ↑i) x✝¹) * ↑(cnZ g 0 (cnAt c + ↑j) x✝¹) + ↑(cnZ g 1 (cnAt c + ↑i) x✝¹) * ↑(cnZ g 1 (cnAt c + ↑j) x✝¹) - (↑(cnZ g 0 (cnAt c + ↑i) x✝¹) * ↑(cnZ g 1 (cnAt c + ↑j) x✝¹) + ↑(cnZ g 1 (cnAt c + ↑i) x✝¹) * ↑(cnZ g 0 (cnAt c + ↑j) x✝¹)) -/ ring
    --> ⊢ ↑(cnDot g 0 c ↑i ↑j) - ↑(cnDot g 1 c ↑i ↑j) = diagonal (fun i => ↑(cnDot g 0 c ↑i ↑i)) i j
    · obtain rfl | e := eq_or_ne i j
      --> ⊢ ↑(cnDot g 0 c ↑i ↑i) - ↑(cnDot g 1 c ↑i ↑i) = diagonal (fun i => ↑(cnDot g 0 c ↑i ↑i)) i i
      · simp [h1]
      --> e : i ≠ j
      · simp [e, (h2 j j.2).resolve_left (by omega)]
  have a (x : ℝ) : Real.exp x * Real.exp (-x) = 1 := by simp [← Real.exp_add]
  have d0 : D 0 0 * (D 1 0)ᵀ = 1 := by norm_num [D, cnScale_eq, cnScaleC, a]
  have d1 : D 0 1 * (sq c (zed g c) * (sq c (zed g c))ᵀ) * (D 1 1)ᵀ = 1 := by
    norm_num [z, D, cnScale_eq, cnScaleC, mul_right_comm _ (Nat.cast _ : ℝ), div_mul_div_comm, a,
      fun i : Fin _ => (H.2.2.2.1 c hc g hg i i.2).2.1]
  have t1 := congrArg transpose (mul_eq_one_comm.1 (tri_inv g 1 c))
  --> t1 : (sq c (cnInv g 1 c) * sq c (cnTri g 1 c))ᵀ = 1ᵀ
  rw [transpose_mul, transpose_one] at t1
  --> t1 : (sq c (cnTri g 1 c))ᵀ * (sq c (cnInv g 1 c))ᵀ = 1
  have f {A B C : Matrix (Fin (cnDim c)) (Fin (cnDim c)) ℝ} (h : A * C = 1) (k : B = 1) : A * B * C = 1 := by simp [*]
  rw [mul_eq_one_comm]
  --> ⊢ sq c (cnVec g 0 c) * (sq c (cnVec g 1 c))ᵀ = 1
  simpa [e, mul_assoc] using f d0 (f (tri_inv g 0 c) (f t1 d1))

end

end SB.Cn

end

section -- Corner.Class


/-! The assertions about counts below `cnM + 2` hold for all counts. -/

namespace SB.Cn
open Finset Numerics

variable {d k l s t x y : ℕ}

/-- Counts that no class can tell from `k` and `l`, even after one more fermion. -/
noncomputable def rep (k l : ℕ) : ℕ := min (k - (min k l - cnK)) (cnM + 1)

theorem rep_lt (k l) : rep k l < cnM + 2 := Nat.lt_succ_of_le (min_le_right ..)

theorem rep_le (k l) : rep k l ≤ k := min_le_of_left_le (Nat.sub_le ..)

theorem cnM_gt : cnK + (cnA + 1) < cnM ∧ cnK + cnB < cnM := by unfold cnM; /-> ⊢ cnK + (cnA + 1) < cnK + max (max (cnA + 1) cnB) 3 + 2 ∧ cnK + cnB < cnK + max (max (cnA + 1) cnB) 3 + 2 -/ omega

theorem rep_keep (k l) : rep k l = k ∨ cnK ≤ rep k l ∧ cnK ≤ k := by
  have := cnM_gt.2
  --> this : cnK + cnB < cnM
  unfold rep
  --> ⊢ min (k - (min k l - cnK)) (cnM + 1) = k ∨ cnK ≤ min (k - (min k l - cnK)) (cnM + 1) ∧ cnK ≤ k
  omega

theorem rep_diff (k l) : k + rep l k = rep k l + l ∨ l + cnM < k + cnK ∧ cnM < k ∧ cnM < rep k l ∧ rep l k ≤ cnK ∨
    k + cnM < l + cnK ∧ cnM < l ∧ cnM < rep l k ∧ rep k l ≤ cnK := by
  have := cnM_gt.2
  --> this : cnK + cnB < cnM
  obtain h | h := le_total k l <;> simp only [rep, min_eq_left h, min_eq_right h] <;> lia

theorem le_sat : x ≤ cnSat k l ↔ x ≤ k ∧ x ≤ cnM ∧ (x ≤ cnK ∨ x + l ≤ cnK + k) := by unfold cnSat; /-> ⊢ x ≤ min (k - (min k l - cnK)) cnM ↔ x ≤ k ∧ x ≤ cnM ∧ (x ≤ cnK ∨ x + l ≤ cnK + k) -/ lia

theorem sat_rep (hs : s < 2) (ht : t < 2) : cnSat (rep k l + s) (rep l k + t) = cnSat (k + s) (l + t) := by
  refine eq_of_forall_le_iff fun x => ?_
  --> x : ℕ  ⊢ x ≤ cnSat (rep k l + s) (rep l k + t) ↔ x ≤ cnSat (k + s) (l + t)
  have := And.intro (And.intro cnM_gt.2 (rep_diff k l)) (And.intro (rep_keep k l) (rep_keep l k))
  --> this : (cnK + cnB < cnM ∧ (k + rep l k = rep k l + l ∨ l + cnM < k + cnK ∧ cnM < k ∧ cnM < rep k l ∧ rep l k ≤ cnK ∨ k + cnM < l + cnK ∧ cnM < l ∧ cnM < rep l k ∧ rep k l ≤ cnK)) ∧ (rep k l = k ∨ cnK ≤ rep k l ∧ cnK ≤ k) ∧ (rep l k = l ∨ cnK ≤ rep l k ∧ cnK ≤ l)
  simp only [le_sat]
  --> ⊢ x ≤ rep k l + s ∧ x ≤ cnM ∧ (x ≤ cnK ∨ x + (rep l k + t) ≤ cnK + (rep k l + s)) ↔ x ≤ k + s ∧ x ≤ cnM ∧ (x ≤ cnK ∨ x + (l + t) ≤ cnK + (k + s))
  grind only

theorem id_rep (k K l L) {S T} (hs : s < 2) (hS : S < 2) (ht : t < 2) (hT : T < 2) :
    cnId (rep k l + s) (rep K L + S) (rep l k + t) (rep L K + T) = cnId (k + s) (K + S) (l + t) (L + T) := by
  simp only [cnId, sat_rep, *]

theorem cls_rep (d k K l L) {S T} (hs : s < 2) (hS : S < 2) (ht : t < 2) (hT : T < 2) :
    cnCls d (rep k l + s) (rep K L + S) (rep l k + t) (rep L K + T) = cnCls d (k + s) (K + S) (l + t) (L + T) := by
  simp only [cnCls, id_rep, *]

theorem cnPop_le (n p) : cnPop n p ≤ n := by
  induction n generalizing p <;> rw [cnPop] <;> grind

theorem neutral_rep : cnNeutral (rep k l) (rep l k) x = cnNeutral k l x := by
  have := cnM_gt
  --> this : cnK + (cnA + 1) < cnM ∧ cnK + cnB < cnM
  have := cnPop_le (cnA + 1) x
  --> this : cnPop (cnA + 1) x ≤ cnA + 1
  have := cnPop_le cnB (x / cnP)
  --> this : cnPop cnB (x / cnP) ≤ cnB
  have := rep_diff k l
  --> this : k + rep l k = rep k l + l ∨ l + cnM < k + cnK ∧ cnM < k ∧ cnM < rep k l ∧ rep l k ≤ cnK ∨ k + cnM < l + cnK ∧ cnM < l ∧ cnM < rep l k ∧ rep k l ≤ cnK
  exact if_congr (by omega) rfl rfl

theorem at_rep {P : ℕ → ℕ → ℕ → ℕ → Prop} (h : ∀ k < cnM + 2, ∀ K < cnM + 2, ∀ l < cnM + 2, ∀ L < cnM + 2, P k K l L)
    (k K l L) : P (rep k l) (rep K L) (rep l k) (rep L K) := h _ (rep_lt ..) _ (rep_lt ..) _ (rep_lt ..) _ (rep_lt ..)

variable (H : Corner.Num.Facts) (k K l L : ℕ)
include H

theorem all_case : ∃ e < cnSize 3, cnCase e 4 = cnId k K l L ∧
    ∀ f < 2, cnCase e f = cnId k K (l + f) (L + (1 - f)) ∧ cnCase e (f + 2) = cnId (k + f) (K + (1 - f)) l L := by
  have ⟨a, b, c, _⟩ := at_rep H.1 k K l L
  --> a : cnPick (rep k l) (rep K L) (rep l k) (rep L K) < cnSize 3
  --> b : cnCase (cnPick (rep k l) (rep K L) (rep l k) (rep L K)) 4 = cnId (rep k l) (rep K L) (rep l k) (rep L K)
  --> c : ∀ f < 2, cnCase (cnPick (rep k l) (rep K L) (rep l k) (rep L K)) f = cnId (rep k l) (rep K L) (rep l k + f) (rep L K + (1 - f)) ∧ cnCase (cnPick (rep k l) (rep K L) (rep l k) (rep L K)) (f + 2) = cnId (rep k l + f) (rep K L + (1 - f)) (rep l k) (rep L K)
  --> right✝ : ∀ x < cnN, ∀ y < cnN, (∑ i ∈ range (cnDim (cnId (rep k l) (rep K L) (rep l k) (rep L K))), if cnNz 6 (cnEl (cnId (rep k l) (rep K L) (rep l k) (rep L K)) i 0) x = 0 then 0 else cnNz 6 (cnEl (cnId (rep k l) (rep K L) (rep l k) (rep L K)) i 1) y) = cnNeutral (rep k l) (rep l k) x * cnNeutral (rep K L) (rep L K) y
  have z := Nat.two_pos
  --> z : 0 < 2
  have e (s t) (hs : s < 2) (ht : t < 2) := And.intro (id_rep k K l L hs ht z z) (id_rep k K l L z z hs ht)
  --> e : ∀ (s t : ℕ), s < 2 → t < 2 → cnId (rep k l + s) (rep K L + t) (rep l k + 0) (rep L K + 0) = cnId (k + s) (K + t) (l + 0) (L + 0) ∧ cnId (rep k l + 0) (rep K L + 0) (rep l k + s) (rep L K + t) = cnId (k + 0) (K + 0) (l + s) (L + t)
  have e0 := id_rep k K l L z z z z
  --> e0 : cnId (rep k l + 0) (rep K L + 0) (rep l k + 0) (rep L K + 0) = cnId (k + 0) (K + 0) (l + 0) (L + 0)
  simp only [add_zero] at e e0
  --> e : ∀ (s t : ℕ), s < 2 → t < 2 → cnId (rep k l + s) (rep K L + t) (rep l k) (rep L K) = cnId (k + s) (K + t) l L ∧ cnId (rep k l) (rep K L) (rep l k + s) (rep L K + t) = cnId k K (l + s) (L + t)
  --> e0 : cnId (rep k l) (rep K L) (rep l k) (rep L K) = cnId k K l L
  exact ⟨_, a, b.trans e0, by simpa +contextual only [e, show ∀ f, 1 - f < 2 by omega] using c⟩

theorem all_el (hx : x < cnN) (hy : y < cnN) : let c := cnId k K l L
    ∑ i ∈ range (cnDim c), (if cnNz 6 (cnEl c i 0) x = 0 then 0 else cnNz 6 (cnEl c i 1) y) =
      cnNeutral k l x * cnNeutral K L y := by
  have e := id_rep k K l L two_pos two_pos two_pos two_pos
  --> e : cnId (rep k l + 0) (rep K L + 0) (rep l k + 0) (rep L K + 0) = cnId (k + 0) (K + 0) (l + 0) (L + 0)
  simp only [add_zero] at e
  --> e : cnId (rep k l) (rep K L) (rep l k) (rep L K) = cnId k K l L
  simpa only [e, neutral_rep] using (at_rep H.1 k K l L).2.2.2 x hx y hy

theorem all_cls (hd : d < 2) : let c := cnCls d k K l L
    c < cnSize 2 ∧ cnCnt d c = min (k + K) cnK ∧ dmLo d k K l L ≤ cnMarks d (rep k l) + cnMarks d (rep K L) ∧
      ∀ s < 2, ∀ t < 2, dmLo d k K (l + s) (L + t) ≤ dmLo d k K l L ∧
        (cnDim c = 0 ∨ cnNext d c (2 * s + t) = cnCls d (k + s) (K + t) l L) := by
  have z := Nat.two_pos
  --> z : 0 < 2
  have e (s t) (hs : s < 2) (ht : t < 2) := And.intro (cls_rep d k K l L hs ht z z) (cls_rep d k K l L z z hs ht)
  --> e : ∀ (s t : ℕ), s < 2 → t < 2 → cnCls d (rep k l + s) (rep K L + t) (rep l k + 0) (rep L K + 0) = cnCls d (k + s) (K + t) (l + 0) (L + 0) ∧ cnCls d (rep k l + 0) (rep K L + 0) (rep l k + s) (rep L K + t) = cnCls d (k + 0) (K + 0) (l + s) (L + t)
  have e0 := cls_rep d k K l L z z z z
  --> e0 : cnCls d (rep k l + 0) (rep K L + 0) (rep l k + 0) (rep L K + 0) = cnCls d (k + 0) (K + 0) (l + 0) (L + 0)
  simp only [add_zero] at e e0
  --> e : ∀ (s t : ℕ), s < 2 → t < 2 → cnCls d (rep k l + s) (rep K L + t) (rep l k) (rep L K) = cnCls d (k + s) (K + t) l L ∧ cnCls d (rep k l) (rep K L) (rep l k + s) (rep L K + t) = cnCls d k K (l + s) (L + t)
  --> e0 : cnCls d (rep k l) (rep K L) (rep l k) (rep L K) = cnCls d k K l L
  have h := at_rep H.2.1 k K l L d hd
  rw [show min (rep k l + rep K L) cnK = min (k + K) cnK by have := rep_keep k l; have := rep_keep K L; clear h; omega] at h
  simpa +contextual only [dmLo, e, e0] using h

theorem all_convex (hd : d < 2) (hs : s < 2) (ht : t < 2) : let c := cnCls d (k + s) (K + t) l L
    ∀ i < cnDim c, 0 ≤ cnGain d 1 * dmLo d k K l L + (lgPar d 1 0 - lgPar d 1 1 ^ 2 / cnLoss d 1) * ↑(s + t) + cnC 1 d c i := by
  have z := Nat.two_pos
  --> z : 0 < 2
  have e := And.intro (cls_rep d k K l L hs ht z z) (cls_rep d k K l L z z z z)
  --> e : cnCls d (rep k l + s) (rep K L + t) (rep l k + 0) (rep L K + 0) = cnCls d (k + s) (K + t) (l + 0) (L + 0) ∧ cnCls d (rep k l + 0) (rep K L + 0) (rep l k + 0) (rep L K + 0) = cnCls d (k + 0) (K + 0) (l + 0) (L + 0)
  simp only [add_zero] at e
  --> e : cnCls d (rep k l + s) (rep K L + t) (rep l k) (rep L K) = cnCls d (k + s) (K + t) l L ∧ cnCls d (rep k l) (rep K L) (rep l k) (rep L K) = cnCls d k K l L
  simpa only [dmLo, e] using at_rep H.2.2.2.2.2.2.1 k K l L d hd s hs t ht

end SB.Cn

end

section -- Corner.Valid



/-! The certificate as a `Data`, and all of `Corners` but the matrix inequalities. -/

namespace SB.Cn
open Matrix Finset Numerics Leg

noncomputable section
variable {c d g j : ℕ} {k l : Cnt} {s t : Side (cnA + 1) cnB} {v : ℕ → ℝ}

def unit (c j : ℕ) : W := single (el (cnEl c j 0)) (el (cnEl c j 1)) 1

def lift (c : ℕ) (v : ℕ → ℝ) : W := ∑ j ∈ range (cnDim c), v j • unit c j

@[simps] def frame (g d c : ℕ) : Frame (cnA + 1) cnB :=
  ⟨cnDim c, fun i => lift c (cnVec g d c i), fun i => lift c (cnVec g (1 - d) c i), cnC g d c, cnC g (1 - d) c⟩

def cls (d : ℕ) (k l : Cnt) : ℕ := cnCls d k.1 k.2 l.1 l.2

abbrev arm : ℕ → Arm (cnA + 1) cnB := Dom.arm lgPar dmConst dmG dmLo

/-- As the leg `d` sees it. -/
@[simps] def data (d : ℕ) : Data (cnA + 1) cnB :=
  ⟨fun k l => frame 0 d (cls d k l), fun k l => frame 1 d (cls d k l), fun k l => frame 2 d (cls d k l),
    arm d, arm (1 - d), cnReal 0, 1 / 3 - cnReal 0⟩

def corner (d v : ℕ) : ℝ × ℝ := if v = 0 then (1, 0) else (cnLo d (v - 1), 1)

theorem lev_corner (v x) : lev (corner d v) x = cnLev d v x := by
  unfold corner cnLev; /-> ⊢ lev (if v = 0 then (1, 0) else (cnLo d (v - 1), 1)) x = if v = 0 then 1 else cnLo d (v - 1) + x -/ split <;> simp [lev]

theorem cls_flip (hd : d < 2) : cls (1 - d) l k = cls d k l := by
  interval_cases d <;> simp [cls, cnCls]

theorem frame_flip (hd : d < 2) : (frame g d c).flip = frame g (1 - d) c := by
  simp only [frame, Frame.flip, show 1 - (1 - d) = d by omega]

theorem data_flip : (data 1).flip = data 0 := by
  simp only [data, Data.flip, frame_flip one_lt_two, ← cls_flip one_lt_two, Nat.reduceSub]

theorem arm_lo : (arm d).lo k l = cnLo d (cnLow d (cls d k l)) := by simp only [arm, Dom.arm, dmLo, cls]

theorem lift_apply : lift c v s t = ∑ j ∈ range (cnDim c) with el (cnEl c j 0) = s ∧ el (cnEl c j 1) = t, v j := by
  simp [lift, unit, Matrix.sum_apply, single_apply, sum_filter]

variable (H : Corner.Num.Facts)
include H

theorem cls_lt (hd : d < 2) (k l) : cls d k l < cnSize 2 := (all_cls H _ _ _ _ hd).1

theorem cnt_cls (hd : d < 2) : cnCnt d (cls d k l) = min (k.1 + k.2) cnK := (all_cls H _ _ _ _ hd).2.1

theorem cnt_eq_zero (hd : d < 2) : cnCnt d (cls d k l) = 0 ↔ k = 0 := by simp [cnt_cls H hd, cnK, Prod.ext_iff]

theorem const_cls (hd : d < 2) : dmConst g j (cnCnt d (cls d k l)) = dmConst g j (k.1 + k.2) := by
  simp [cnt_cls H hd, dmConst]

theorem isCorner (hd : d < 2) {n} (h : (arm d).IsCorner k l n) :
    ∃ z < cnCorners d (cls d k l), n = corner d (cnCorner d (cls d k l) z) := by
  obtain rfl | ⟨h, rfl⟩ := h
  --> ⊢ ∃ z < cnCorners d (cls d k l), ((arm d).lo k l, 1) = corner d (cnCorner d (cls d k l) z)
  · exact ⟨0, Nat.succ_pos _, by simp [corner, cnCorner, arm_lo]⟩
  --> h : k ≠ 0  ⊢ ∃ z < cnCorners d (cls d k l), (1, 0) = corner d (cnCorner d (cls d k l) z)
  · exact ⟨1, by have := mt (@cnt_eq_zero d k l H hd).1 h; unfold cnCorners; omega, by simp [corner, cnCorner]⟩

open Classical in
theorem card_el (k l s t) : let c := cls 1 k l;
    #{j ∈ range (cnDim c) | el (cnEl c j 0) = s ∧ el (cnEl c j 1) = t} = if Neutral k l s t then 1 else 0 := by
  obtain ⟨x, hx, rfl⟩ := exists_el s
  --> x : ℕ;  hx : x < cnN
  --> ⊢ let c := cls 1 k l; #({j ∈ range (cnDim c) | el (cnEl c j 0) = el x ∧ el (cnEl c j 1) = t}) = if Neutral k l (el x) t then 1 else 0
  obtain ⟨y, hy, rfl⟩ := exists_el t
  --> y : ℕ;  hy : y < cnN
  --> ⊢ let c := cls 1 k l; #({j ∈ range (cnDim c) | el (cnEl c j 0) = el x ∧ el (cnEl c j 1) = el y}) = if Neutral k l (el x) (el y) then 1 else 0
  have e (x y) : cnNz 6 x y = if el x = el y then 1 else 0 := by simp [cnNz, cnOp_eq, op, one_apply]
  simp only [card_filter, cls, cnCls, if_neg Nat.one_ne_zero]
  --> ⊢ (∑ i ∈ range (cnDim (cnId k.1 k.2 l.1 l.2)), if el (cnEl (cnId k.1 k.2 l.1 l.2) i 0) = el x ∧ el (cnEl (cnId k.1 k.2 l.1 l.2) i 1) = el y then 1 else 0) = …
  refine ((sum_congr rfl fun _ _ => ?_).trans (all_el H k.1 k.2 l.1 l.2 hx hy)).trans ?_
  --> x✝ : x✝¹ ∈ range (cnDim (cnId k.1 k.2 l.1 l.2))
  --> ⊢ (if el (cnEl (cnId k.1 k.2 l.1 l.2) x✝¹ 0) = el x ∧ el (cnEl (cnId k.1 k.2 l.1 l.2) x✝¹ 1) = el y then 1 else 0) = if cnNz 6 (cnEl (cnId k.1 k.2 l.1 l.2) x✝¹ 0) x = 0 then 0 else cnNz 6 (cnEl (cnId k.1 k.2 l.1 l.2) x✝¹ 1) y
  · simp [e, ite_and]
  --> ⊢ cnNeutral k.1 l.1 x * cnNeutral k.2 l.2 y = if Neutral k l (el x) (el y) then 1 else 0
  · simp only [cnNeutral, ite_zero_mul_ite_zero, cnPop_eq]
    --> ⊢ (if (Stab.bits (cnA + 1) x).pop + l.1 = (Stab.bits cnB (x / cnP)).pop + k.1 ∧ (Stab.bits (cnA + 1) y).pop + l.2 = (Stab.bits cnB (y / cnP)).pop + k.2 then 1 * 1 else 0) = …
    exact if_congr .rfl rfl rfl

theorem lift_zero (h : ¬Neutral k l s t) : lift (cls 1 k l) v s t = 0 := by
  rw [lift_apply, card_eq_zero.1 ((card_el H ..).trans (if_neg h)), sum_empty]

theorem exists_unique_el (h : Neutral k l s t) : let c := cls 1 k l
    ∃ i, ∀ j, j < cnDim c ∧ el (cnEl c j 0) = s ∧ el (cnEl c j 1) = t ↔ j = i := by
  simpa only [card_eq_one, Finset.ext_iff, mem_filter, mem_range, mem_singleton] using (card_el H ..).trans (if_pos h)

theorem neutral_el (e : cls 1 k l = c) (hj : j < cnDim c) : Neutral k l (el (cnEl c j 0)) (el (cnEl c j 1)) := by
  subst e
  --> hj : j < cnDim (cls 1 k l)  ⊢ Neutral k l (el (cnEl (cls 1 k l) j 0)) (el (cnEl (cls 1 k l) j 1))
  by_contra h
  --> h : ¬Neutral k l (el (cnEl (cls 1 k l) j 0)) (el (cnEl (cls 1 k l) j 1))  ⊢ False
  exact card_ne_zero.2 ⟨j, by simpa⟩ ((card_el H ..).trans (if_neg h))

theorem el_inj (e : cls 1 k l = c) (hj : j < cnDim c) (i) :
    i < cnDim c ∧ el (cnEl c i 0) = el (cnEl c j 0) ∧ el (cnEl c i 1) = el (cnEl c j 1) ↔ i = j := by
  obtain ⟨x, h⟩ := exists_unique_el H (neutral_el H e hj)
  --> x : ℕ
  --> h : ∀ (j_1 : ℕ), j_1 < cnDim (cls 1 k l) ∧ el (cnEl (cls 1 k l) j_1 0) = el (cnEl c j 0) ∧ el (cnEl (cls 1 k l) j_1 1) = el (cnEl c j 1) ↔ j_1 = x
  rw [e] at h
  --> h : ∀ (j_1 : ℕ), j_1 < cnDim c ∧ el (cnEl c j_1 0) = el (cnEl c j 0) ∧ el (cnEl c j_1 1) = el (cnEl c j 1) ↔ j_1 = x
  rw [h, (h j).1 ⟨hj, rfl, rfl⟩]

theorem lift_el (e : cls 1 k l = c) (hj : j < cnDim c) : lift c v (el (cnEl c j 0)) (el (cnEl c j 1)) = v j := by
  rw [lift_apply, ← sum_singleton v]
  --> ⊢ ∑ j ∈ range (cnDim c) with el (cnEl c j 0) = el (cnEl c j 0) ∧ el (cnEl c j 1) = el (cnEl c j 1), v j = ∑ x ∈ {j}, v x
  exact sum_congr (by ext; simpa using el_inj H e hj _) fun _ _ => rfl

theorem frame_valid (hg : g < 3) :
    (frame g 1 (cls 1 k l)).Valid k l (if g = 2 then 0 else (arm 1).lo k l) (if g = 2 then 0 else (arm 0).lo l k) := by
  have hc := cls_lt H one_lt_two k l
  --> hc : cls 1 k l < cnSize 2
  refine ⟨fun i hi => ?_, fun _ _ _ _ h => ⟨lift_zero H h, lift_zero H h⟩, fun s t s' t' h h' => ?_⟩
  --> i : ℕ;  hi : i < (frame g 1 (cls 1 k l)).dim
  --> ⊢ 0 < … + (frame g 1 (cls 1 k l)).c i ∧ 0 < … + (frame g 1 (cls 1 k l)).c' i
  · have p (d hd) := (H.2.2.2.2.1 _ hc d hd).2.2 g hg i hi
    --> p : ∀ d < 2, 0 < (if g = 2 then 0 else cnLo d (cnLow d (cls 1 k l))) + cnC g d (cls 1 k l) i
    rw [arm_lo, arm_lo, ← cls_flip two_pos]
    --> ⊢ 0 < (if g = 2 then 0 else cnLo 1 (cnLow 1 (cls 1 k l))) + (frame g 1 (cls 1 k l)).c i ∧ 0 < (if g = 2 then 0 else cnLo 0 (cnLow 0 (cls (1 - 0) k l))) + (frame g 1 (cls 1 k l)).c' i
    exact ⟨p 1 one_lt_two, p 0 two_pos⟩
  --> s t s' t' : Side (cnA + 1) cnB;  h : Neutral k l s t;  h' : Neutral k l s' t'
  --> ⊢ ∑ i ∈ range (frame g 1 (cls 1 k l)).dim, (frame g 1 (cls 1 k l)).vec i s t * (frame g 1 (cls 1 k l)).co i s' t' = if s = s' ∧ t = t' then 1 else 0
  obtain ⟨i, hi, rfl, rfl⟩ := (exists_unique_el H h).imp fun i h => (h i).2 rfl
  --> i : ℕ;  hi : i < cnDim (cls 1 k l)
  --> h : Neutral k l (el (cnEl (cls 1 k l) i 0)) (el (cnEl (cls 1 k l) i 1))
  --> ⊢ ∑ i_1 ∈ range (frame g 1 (cls 1 k l)).dim, (frame g 1 (cls 1 k l)).vec i_1 (el (cnEl (cls 1 k l) i 0)) (el (cnEl (cls 1 k l) i 1)) * (frame g 1 (cls 1 k l)).co i_1 s' t' = if el (cnEl (cls 1 k l) i 0) = s' ∧ el (cnEl (cls 1 k l) i 1) = t' then 1 else 0
  obtain ⟨j, hj, rfl, rfl⟩ := (exists_unique_el H h').imp fun i h => (h i).2 rfl
  --> j : ℕ;  hj : j < cnDim (cls 1 k l)
  --> h' : Neutral k l (el (cnEl (cls 1 k l) j 0)) (el (cnEl (cls 1 k l) j 1))
  --> ⊢ ∑ i_1 ∈ range (frame g 1 (cls 1 k l)).dim, … * (frame g 1 (cls 1 k l)).co i_1 (el (cnEl (cls 1 k l) j 0)) (el (cnEl (cls 1 k l) j 1)) = if el (cnEl (cls 1 k l) i 0) = el (cnEl (cls 1 k l) j 0) ∧ el (cnEl (cls 1 k l) i 1) = el (cnEl (cls 1 k l) j 1) then 1 else 0
  have e := vec_dual H hc hg
  --> e : (sq (cls 1 k l) (cnVec g 1 (cls 1 k l)))ᵀ * sq (cls 1 k l) (cnVec g 0 (cls 1 k l)) = 1
  rw [sq_transpose, sq_mul, sq_eq_one] at e
  --> e : ∀ i < cnDim (cls 1 k l), ∀ j < cnDim (cls 1 k l), ∑ k_1 ∈ range (cnDim (cls 1 k l)), cnVec g 1 (cls 1 k l) k_1 i * cnVec g 0 (cls 1 k l) k_1 j = if i = j then 1 else 0
  simp only [frame, lift_el H rfl hi, lift_el H rfl hj, e i hi j hj, ← el_inj H rfl hj i, hi, true_and]

theorem arm_valid (hd : d < 2) : (arm d).Valid (arm (1 - d)) := by
  have h := H.2.2.2.2.2.1.2.2 d hd
  --> h : 1 ≤ cnGain d 1 ∧ 0 ≤ lgPar d 2 0 ∧ 0 < cnLoss d 1 ∧ 0 ≤ lgPar d 1 3
  have p {d} (hd) (k l) := H.2.2.2.2.1 _ (cls_lt H hd k l) d hd
  --> p : ∀ {d : ℕ}, d < 2 → ∀ (k l : Cnt), 0 ≤ cnLo d (cnLow d (cls d k l)) ∧ (∀ e < 2, 0 < cnLo d (cnLow d (cls d k l)) + dmConst e d (cnCnt d (cls d k l))) ∧ ∀ g < 3, ∀ i < cnDim (cls d k l), 0 < (if g = 2 then 0 else cnLo d (cnLow d (cls d k l))) + cnC g d (cls d k l) i
  have q {e d} (he : e < 2) (hd : d < 2) (k l) : 0 < (arm d).lo k l + dmConst e d (k.1 + k.2) := by
    rw [arm_lo, ← const_cls H hd]
    --> ⊢ 0 < cnLo d (cnLow d (cls d k l)) + dmConst e d (cnCnt d (cls d k ?m.113))
    exact (p hd k l).2.1 e he
  refine ⟨h.1, h.2, fun k l => ⟨arm_lo ▸ (p hd k l).1, fun f => ?_⟩, fun k l => ⟨q hd hd k l, q hd (by omega) l k, nofun⟩,
    fun k l s t => ?_⟩
  --> k l : Cnt;  f : Bool  ⊢ (arm d).lo k (l + bit (f, !f)) ≤ (arm d).lo k l
  · exact ((all_cls H _ _ _ _ hd).2.2.2 _ f.toNat_lt _ (!f).toNat_lt).1
  --> k l : Cnt;  s t : Side (cnA + 1) cnB  ⊢ 0 ≤ (arm d).g k l s t
  · simp only [arm, Dom.arm, dmG, of_apply]
    --> ⊢ 0 ≤ if d = 0 then if Neutral l k s t then Real.exp (cnLogG 0 (Dom.code s.1 t.1) (Dom.code s.2 t.2) (min (min (k.1 + k.2) cnK) (min (l.1 + l.2) cnK))) else 0 else if Neutral k l s t then Real.exp (cnLogG 1 (Dom.code s.2 t.2) (Dom.code s.1 t.1) (min (min (k.1 + k.2) cnK) (min (l.1 + l.2) cnK))) else 0
    positivity

theorem convex (hd : d < 2) : (data d).Convex := fun k l t i hi => by
  --> ⊢ 0 ≤ (data d).H.gain (data d).H.A * (data d).H.lo k l + ((data d).H.A.tt - (data d).H.A.tu ^ 2 / (data d).H.loss (data d).H.A) * size t + ((data d).A (k + bit t) l).c i
  have := all_convex H k.1 k.2 l.1 l.2 hd t.1.toNat_lt t.2.toNat_lt i hi
  --> this : 0 ≤ cnGain d 1 * dmLo d k.1 k.2 l.1 l.2 + (lgPar d 1 0 - lgPar d 1 1 ^ 2 / cnLoss d 1) * ↑(t.1.toNat + t.2.toNat) + cnC 1 d (cnCls d (k.1 + t.1.toNat) (k.2 + t.2.toNat) l.1 l.2) i
  rwa [Nat.cast_add] at this

theorem corners_of {σP σH}
    (slope : ∀ d < 2, ∀ k l ξ, ∀ z < cnCorners (1 - d) (cls d k l), k ≠ 0 →
      let M d := if d = 0 then midP σP σH cnA cnB else midH cnA cnB
      (data d).slope (M d) (M (1 - d)) k l (corner (1 - d) (cnCorner (1 - d) (cls d k l) z)) ξ ≤ 0)
    (main : ∀ k l ξ υ υ', let c := cls 1 k l; ∀ y < cnCorners 1 c, ∀ z < cnCorners 0 c,
      let n := corner 1 (cnCorner 1 c y); let m := corner 0 (cnCorner 0 c z); let x := (frame 0 1 c).state m ξ
      (k = 0 → l = 0 → x 0 0 = 0) → 2 * gDot ((frame 0 0 c).state n ξ) (gFlow σP σH x) +
        (data 1).half (Stab.portH _ _) (midH _ _) (midP σP σH _ _) k l n m ξ υ +
        (data 0).half (Stab.portP _ _)ᵀ (midP σP σH _ _) (midH _ _) l k m n ξ υ' ≤ 0) :
    Corners σP σH (data 1) where
  share := have h := H.2.2.2.2.2.1; ⟨h.1, by rw [data_rB]; linarith only [h.2.1], by simp⟩
  arms := ⟨arm_valid H one_lt_two, arm_valid H two_pos⟩
  convex := ⟨convex H one_lt_two, data_flip ▸ convex H two_pos⟩
  frames _ _ := ⟨frame_valid H (by omega), frame_valid H (by omega), frame_valid H (by omega)⟩
  slopeH k l m ξ h hm := by
    --> ⊢ (data 1).slope (midH cnA cnB) (midP σP σH cnA cnB) k l m ξ ≤ 0
    obtain ⟨z, hz, rfl⟩ := cls_flip one_lt_two ▸ isCorner H (d := 1 - 1) two_pos hm
    --> z : ℕ;  hz : z < cnCorners (1 - 1) (cls 1 k l)
    --> hm : (data 1).P.IsCorner l k (corner (1 - 1) (cnCorner (1 - 1) (cls 1 k l) z))
    --> ⊢ (data 1).slope (midH cnA cnB) (midP σP σH cnA cnB) k l (corner (1 - 1) (cnCorner (1 - 1) (cls 1 k l) z)) ξ ≤ 0
    exact slope 1 one_lt_two k l ξ z hz h
  slopeP k l m ξ h hm := by
    --> ⊢ (data 1).flip.slope (midP σP σH cnA cnB) (midH cnA cnB) k l m ξ ≤ 0
    obtain ⟨z, hz, rfl⟩ := cls_flip two_pos ▸ isCorner H (d := 1 - 0) one_lt_two hm
    --> z : ℕ;  hz : z < cnCorners (1 - 0) (cls 0 k l)
    --> hm : (data 1).H.IsCorner l k (corner (1 - 0) (cnCorner (1 - 0) (cls 0 k l) z))
    --> ⊢ (data 1).flip.slope (midP σP σH cnA cnB) (midH cnA cnB) k l (corner (1 - 0) (cnCorner (1 - 0) (cls 0 k l) z)) ξ ≤ 0
    rw [data_flip]
    --> ⊢ (data 0).slope (midP σP σH cnA cnB) (midH cnA cnB) k l (corner (1 - 0) (cnCorner (1 - 0) (cls 0 k l) z)) ξ ≤ 0
    exact slope 0 two_pos k l ξ z hz h
  main k l n m ξ υ υ' hn hm := by
    --> ⊢ (k = 0 → l = 0 → ((data 1).X k l).state m ξ 0 0 = 0) → 2 * gDot (((data 1).X k l).flip.state n ξ) (gFlow σP σH (((data 1).X k l).state m ξ)) + (data 1).half (Stab.portH (cnA + 1) cnB) (midH cnA cnB) (midP σP σH cnA cnB) k l n m ξ υ + (data 1).flip.half (Stab.portP (cnA + 1) cnB)ᵀ (midP σP σH cnA cnB) (midH cnA cnB) l k m n ξ υ' ≤ 0
    obtain ⟨y, hy, rfl⟩ := isCorner H one_lt_two hn
    --> y : ℕ;  hy : y < cnCorners 1 (cls 1 k l)
    --> hn : (data 1).H.IsCorner k l (corner 1 (cnCorner 1 (cls 1 k l) y))
    --> ⊢ … → 2 * gDot (((data 1).X k l).flip.state (corner 1 (cnCorner 1 (cls 1 k l) y)) ξ) … + (data 1).half (Stab.portH (cnA + 1) cnB) (midH cnA cnB) (midP σP σH cnA cnB) k l (corner 1 (cnCorner 1 (cls 1 k l) y)) m ξ υ + (data 1).flip.half (Stab.portP (cnA + 1) cnB)ᵀ (midP σP σH cnA cnB) (midH cnA cnB) l k m (corner 1 (cnCorner 1 (cls 1 k l) y)) ξ υ' ≤ 0
    obtain ⟨z, hz, rfl⟩ := cls_flip one_lt_two ▸ isCorner H (d := 1 - 1) two_pos hm
    --> z : ℕ;  hz : z < cnCorners (1 - 1) (cls 1 k l)
    --> hm : (data 1).P.IsCorner l k (corner (1 - 1) (cnCorner (1 - 1) (cls 1 k l) z))  ⊢ (long)
    rw [data_flip]
    exact main k l ξ υ υ' y hy z hz

end

end SB.Cn

end

section -- Corner.Forms


/-! The matrices of the numerics are those of the forms in the corner inequalities. -/

namespace SB.Cn
open Matrix Finset Numerics Leg
open Gen (both)

noncomputable section
set_option maxHeartbeats 400000
attribute [local irreducible] cnVec cnH cnMid cnWt cnGram cnHalf cnSand cnDiag cnCov cnLin
variable {c d e g i m n o O s t u v : ℕ} {k k' l : Cnt} {x y f h : ℕ → ℝ} {r α β : ℝ}

def lin (n : ℕ) (x f : ℕ → ℝ) : ℝ := ∑ i ∈ range n, x i * f i

abbrev bil (c m : ℕ) (x y : ℕ → ℝ) (T : ℕ → ℕ → ℝ) : ℝ := lin (cnDim c) x fun i => lin (cnDim m) y fun j => T i j

def sc (d v c : ℕ) (x : ℕ → ℝ) (i : ℕ) : ℝ := x i * cnH d v c i

def crd (d c : ℕ) (x : ℕ → ℝ) (s : ℕ) : ℝ := lin (cnDim c) x (cnVec 0 d c · s)

@[simp] theorem zero_lin : lin 0 x f = 0 := rfl
@[simp] theorem lin_zero : lin n x (fun _ => 0) = 0 := by simp [lin]
@[simp] theorem lin_add : lin n x (fun i => f i + h i) = lin n x f + lin n x h := by simp [lin, mul_add, sum_add_distrib]
@[simp] theorem lin_sub : lin n x (fun i => f i - h i) = lin n x f - lin n x h := by simp [lin, mul_sub]
@[simp] theorem mul_lin : lin n x (r * f ·) = r * lin n x f := by simp [lin, mul_sum, mul_left_comm]
@[simp] theorem lin_mul : lin n x (f · * r) = lin n x f * r := by simp [mul_comm _ r]
@[simp] theorem lin_sc : lin n x (fun i => cnH d v c i * f i) = lin n (sc d v c x) f := by simp [lin, sc, mul_assoc]

@[simp] theorem lin_sum (T : ℕ → ℕ → ℝ) : lin n x (∑ j ∈ range m, T · j) = ∑ j ∈ range m, lin n x (T · j) := by
  simpa only [lin, mul_sum] using sum_comm

@[simp] theorem lin_ite (p) [Decidable p] : lin n x (fun i => if p then f i else h i) = if p then lin n x f else lin n x h := by
  split <;> rfl

@[simp] theorem lin_diag : lin n x (fun i => lin n y fun j => if i = j then f i else 0) = ∑ i ∈ range n, f i * (x i * y i) :=
  sum_congr rfl fun i h => by simp [lin, mem_range.1 h]; /-> ⊢ x i * (y i * f i) = f i * (x i * y i) -/ ring

theorem psd_neg {T : ℕ → ℕ → ℝ} (h : psd n (-T · ·)) (x) : lin n x (fun i => lin n x fun j => T i j) ≤ 0 := by
  simpa [lin, mul_sum, mul_comm, mul_left_comm] using h x

theorem state_eq (h : 1 - d = e) : (frame 0 d c).state (corner e v) x = lift c (crd d c (sc e v c x)) := by
  simp only [Frame.state, frame, lift, crd, lin, sc, cnH_eq, cnHC, lev_corner, h, smul_sum, sum_smul, smul_smul, mul_comm (x _)]
  --> ⊢ ∑ x_1 ∈ range (cnDim c), ∑ x_2 ∈ range (cnDim c), (cnLev e v (cnC 0 e c x_1) * x x_1 * cnVec 0 d c x_1 x_2) • unit c x_2 = ∑ x_1 ∈ range (cnDim c), ∑ i ∈ range (cnDim c), (cnLev e v (cnC 0 e c i) * x i * cnVec 0 d c i x_1) • unit c x_1
  exact sum_comm

theorem dot_lift (Y) : gDot (lift c x) Y = lin (cnDim c) x fun s => Y (el (cnEl c s 0)) (el (cnEl c s 1)) := by
  simp [Gen.gDot_eq, lift, unit, lin, transpose_sum, sum_mul, trace_single_mul]

theorem dot_both : gDot (lift m x) (both (op o) (op O) (lift c y)) = ∑ s ∈ range (cnDim c), y s *
    ∑ q ∈ range (cnDim m), x q * (cnOp o (cnEl m q 0) (cnEl c s 0) * cnOp O (cnEl m q 1) (cnEl c s 1)) := by
  rw [dot_lift]
  --> ⊢ (lin (cnDim m) x fun s => (both (op o) (op O)) (lift c y) (el (cnEl m s 0)) (el (cnEl m s 1))) = …
  simp only [lift, map_sum, map_smul, Matrix.sum_apply, Matrix.smul_apply, smul_eq_mul, lin_sum, mul_lin]
  --> ⊢ (∑ x_1 ∈ range (cnDim c), y x_1 * lin (cnDim m) x fun x => (both (op o) (op O)) (unit c x_1) (el (cnEl m x 0)) (el (cnEl m x 1))) = …
  simp [unit, single_eq_single_vecMulVec_single, Gen.both_vec, vecMulVec_apply, lin, cnOp_eq]

theorem lift_empty (h : cnDim c = 0) : lift c x = 0 := by simp [lift, h]

theorem lin_eq (hm : cnDim c = 0 ∨ cnNext d c t = m) : bil c m x y (cnLin g d t c) =
    let P (o O) := gDot (lift c (crd (1 - d) c x)) (both (op o) (op O) (lift m (crd d m y)))
    if g = 0 then ∑ s ∈ range (cnDim m), crd d m y s * (crd d c x s * cnDiag d c s)
    else if g = 1 then P 7 6 + P 6 7 - 3⁻¹ * P 2 2 else if t = 2 then P (4 + d) 6 else P 6 (4 + d) := by
  obtain h | h := hm
  --> h : cnDim c = 0
  · simp [bil, h, lift_empty, gDot, crd]
  --> h : cnNext d c t = m
  · simp [bil, cnLin_eq, cnLinC, cnCov_eq, cnCovC, cnPull_eq, h, dot_both, crd, mul_add, mul_sub, sum_add_distrib,
      mul_left_comm _ (3⁻¹ : ℝ), ← mul_sum]

def mid (g d t c : ℕ) (x : ℕ → ℝ) (j : ℕ) : ℝ := lin (cnSub d c) (x <| cnOff d c + ·) (cnMid g d t c · j)

def term (g d t v c s m : ℕ) (x y : ℕ → ℝ) : ℝ :=
  ∑ i ∈ range (cnDim (cnNext d c t)), cnWt g d t v (cnNext d c t) i * (mid (g % 2 + 1) d t c x i * mid (g % 2 + 1) d s m y i)

theorem sand_eq (hm : cnDim c = 0 ∨ cnNext d c t = m) : bil c m x y (cnSand g d t v c) =
    let F (c x) := crd d c (sc (1 - d) (if g % 2 = 0 then v else g / 2) c x)
    ∑ s ∈ range (if t = 0 then 4 else 2), term g d (s * (t % 2 + 1) + t) v c (s * (t % 2 + 1)) m (F c x) (F m y) := by
  obtain h | h := hm
  --> h : cnDim c = 0
  · simp [bil, term, mid, crd, h, lin]
  --> h : cnNext d c t = m
  have e (c x) (f : ℕ → ℝ) : ∑ s ∈ range (cnSub d c), lin (cnDim c) x (cnVec 0 d c · (cnOff d c + s)) * f s =
    lin (cnSub d c) (crd d c x <| cnOff d c + ·) f := rfl
  simp only [bil, cnSand_eq, cnSandC, cnHalf_eq, cnHalfC, h, mul_lin, lin_mul, lin_sc, lin_sum, e]
  --> ⊢ (lin (cnSub d c) (fun x_1 => crd d c … (cnOff d c + x_1)) fun s => lin (cnSub d m) (fun x => crd d m (sc (1 - d) (if g % 2 = 0 then v else g / 2) m y) (cnOff d m + x)) (cnGram g d t v c s)) = ∑ x_1 ∈ range (if t = 0 then 4 else 2), term g d (x_1 * (t % 2 + 1) + t) v c (x_1 * (t % 2 + 1)) m (crd d c (sc (1 - d) (if g % 2 = 0 then v else g / 2) c x)) (crd d m (sc (1 - d) (if g % 2 = 0 then v else g / 2) m y))
  simp [fun i => funext (@cnGram_eq c d g i · t v), cnGramC.eq_unfold, cnTerm, term, mid, h]

def ix (t : Bits) : ℕ := 2 * t.1.toNat + t.2.toNat

def kicks (d : ℕ) : Bool → W := if d = 0 then midP (sites 0) (sites 1) cnA cnB else midH cnA cnB

theorem size_ix (t) : ((ix t / 2 + ix t % 2 : ℕ) : ℝ) = size t := by rcases t with ⟨_ | _, _ | _⟩ <;> norm_num [ix, size]

theorem sum_block (F : ℕ → ℕ → ℝ) (h : n ≤ 5) : ∑ i ∈ range (cnEnd e n), F (cnBlock e i) (i - cnEnd e (cnBlock e i)) =
    ∑ b ∈ range n, ∑ i ∈ range (cnDim (cnCase e b)), F b i := by
  induction n with
  --> h : 0 ≤ 5  ⊢ ∑ i ∈ range (cnEnd e 0), … = ∑ b ∈ range 0, …
  | zero => rfl
  | succ n ih =>
    --> ih : n ≤ 5 → ∑ i ∈ range (cnEnd e n), F (cnBlock e i) (i - cnEnd e (cnBlock e i)) = ∑ b ∈ range n, ∑ i ∈ range (cnDim (cnCase e b)), F b i
    --> h : n + 1 ≤ 5  ⊢ ∑ i ∈ range (cnEnd e (n + 1)), … = ∑ b ∈ range (n + 1), …
    have s : cnEnd e (n + 1) = cnEnd e n + cnDim (cnCase e n) := sum_range_succ ..
    rw [s, sum_range_add, sum_range_succ, ih (by omega)]
    --> ⊢ ∑ b ∈ range n, … + ∑ x ∈ range (cnDim (cnCase e n)), F (cnBlock e (cnEnd e n + x)) (cnEnd e n + x - cnEnd e (cnBlock e (cnEnd e n + x))) = ∑ x ∈ range n, ∑ i ∈ range (cnDim (cnCase e x)), F x i + ∑ i ∈ range (cnDim (cnCase e n)), F n i
    refine congrArg _ (sum_congr rfl fun i hi => ?_)
    --> i : ℕ;  hi : i ∈ range (cnDim (cnCase e n))
    --> ⊢ F (cnBlock e (cnEnd e n + i)) (cnEnd e n + i - cnEnd e (cnBlock e (cnEnd e n + i))) = F n i
    rw [mem_range] at hi
    --> hi : i < cnDim (cnCase e n)
    have m (a b) (h : a ≤ b) : cnEnd e a ≤ cnEnd e b := sum_le_sum_of_subset (range_subset_range.2 h)
    have k (b) : cnEnd e n + i < cnEnd e (b + 1) ↔ n ≤ b := by have := m (b + 1) n; have := m (n + 1) (b + 1); /-> this✝ : b + 1 ≤ n → cnEnd e (b + 1) ≤ cnEnd e n;  this : n + 1 ≤ b + 1 → cnEnd e (n + 1) ≤ cnEnd e (b + 1) -/ omega
    have : cnBlock e (cnEnd e n + i) = n := by simp only [cnBlock, k]; replace h : n < 5 := h; /-> ⊢ (∑ x ∈ range 4, if n ≤ x then 0 else 1) = n -/ interval_cases n <;> rfl
    simp [this]

theorem full_eq (X : ℕ → ℕ → ℝ) (h : psd (cnEnd e 5) (-cnFull e u v · ·)) : ∑ p ∈ range 5, ∑ q ∈ range 5,
    bil (cnCase e p) (cnCase e q) (X p) (X q) (cnEntry e u v p · q) ≤ 0 := by
  refine le_of_eq_of_le ?_ (psd_neg h fun i => X (cnBlock e i) (i - cnEnd e (cnBlock e i)))
  --> ⊢ … = lin (cnEnd e 5) (fun i => X (cnBlock e i) (i - cnEnd e (cnBlock e i))) fun i => lin (cnEnd e 5) (fun i => X (cnBlock e i) (i - cnEnd e (cnBlock e i))) fun j => cnFull e u v i j
  simp only [bil, ← lin_sum]
  --> ⊢ (∑ x ∈ range 5, lin (cnDim (cnCase e x)) (X x) fun x_1 => ∑ j ∈ range 5, lin (cnDim (cnCase e j)) (X j) fun j_1 => cnEntry e u v x x_1 j j_1) = …
  simp only [lin, ← sum_block _ le_rfl, cnFull]

variable (H : Corner.Num.Facts) (hd : d < 2)
include H hd

theorem next_cls (k l t) : cnDim (cls d k l) = 0 ∨ cnNext d (cls d k l) (ix t) = cls d (k + bit t) l :=
  ((all_cls H _ _ _ _ hd).2.2.2 _ t.1.toNat_lt _ t.2.toNat_lt).2

theorem next_zero (k l) : cnDim (cls d k l) = 0 ∨ cnNext d (cls d k l) 0 = cls d k l := by
  simpa [ix, bit, Prod.mk_zero_zero] using next_cls H hd k l (false, false)

theorem mid_eq (t) : mid g d (ix t) (cls d k l) x i =
    gDot ((frame g d (cls d (k + bit t) l)).co i) (twice (kicks d) t (lift (cls d k l) x)) := by
  obtain ⟨a, b⟩ := H.2.2.1 _ (cls_lt H hd k l) d hd
  --> a : cnOff d (cls d k l) + cnSub d (cls d k l) ≤ cnDim (cls d k l)
  --> b : ∀ s < cnDim (cls d k l), cnOff d (cls d k l) ≤ s ∧ s < cnOff d (cls d k l) + cnSub d (cls d k l) ∨ ∀ t < 4, ∀ q < cnDim (cnNext d (cls d k l) t), cnMask (2 * d + t / 2) (2 * d + t % 2) (cnNext d (cls d k l) t) q (cls d k l) s = 0
  have h := next_cls H hd k l t
  --> h : cnDim (cls d k l) = 0 ∨ cnNext d (cls d k l) (ix t) = cls d (k + bit t) l
  generalize cls d k l = c, cls d (k + bit t) l = m at *
  --> c m : ℕ;  a : cnOff d c + cnSub d c ≤ cnDim c
  --> b : ∀ s < cnDim c, cnOff d c ≤ s ∧ s < cnOff d c + cnSub d c ∨ ∀ t < 4, ∀ q < cnDim (cnNext d c t), cnMask (2 * d + t / 2) (2 * d + t % 2) (cnNext d c t) q c s = 0
  --> h : cnDim c = 0 ∨ cnNext d c (ix t) = m
  --> ⊢ mid g d (ix t) c x i = gDot ((frame g d m).co i) ((twice (kicks d) t) (lift c x))
  obtain h | rfl := h
  --> h : cnDim c = 0
  · simp [mid, show cnSub d c = 0 by omega, lift_empty h, gDot]
  --> ⊢ mid g d (ix t) c x i = gDot ((frame g d (cnNext d c (ix t))).co i) ((twice (kicks d) t) (lift c x))
  have e : ix t < 4 ∧ kicks d t.1 = op (2 * d + ix t / 2) ∧ kicks d t.2 = op (2 * d + ix t % 2) := by
    interval_cases d <;> rcases t with ⟨_ | _, _ | _⟩ <;> exact ⟨by decide, rfl, rfl⟩
  simp only [twice, e, frame, dot_both, mid, lin, cnMid_eq, cnMidC, ← cnPull_eq]
  --> ⊢ ∑ x_1 ∈ range (cnSub d c), x (cnOff d c + x_1) * cnPull g (1 - d) (2 * d + ix t / 2) (2 * d + ix t % 2) (cnNext d c (ix t)) i c (cnOff d c + x_1) (cnDim (cnNext d c (ix t))) = ∑ x_1 ∈ range (cnDim c), x x_1 * cnPull g (1 - d) (2 * d + ix t / 2) (2 * d + ix t % 2) (cnNext d c (ix t)) i c x_1 (cnDim (cnNext d c (ix t)))
  refine sum_of_injOn (cnOff d c + ·) (add_right_injective _).injOn (by grind [Set.MapsTo]) (fun s hs h => ?_) fun _ _ => rfl
  --> s : ℕ;  hs : s ∈ range (cnDim c);  h : s ∉ (fun x => cnOff d c + x) '' ↑(range (cnSub d c))
  --> ⊢ x s * cnPull g (1 - d) (2 * d + ix t / 2) (2 * d + ix t % 2) (cnNext d c (ix t)) i c s (cnDim (cnNext d c (ix t))) = 0
  rw [cnPull_eq, sum_eq_zero fun q hq => ?_, mul_zero]
  --> q : ℕ;  hq : q ∈ range (cnDim (cnNext d c (ix t)))
  --> ⊢ cnVec g (1 - d) (cnNext d c (ix t)) i q * (cnOp (2 * d + ix t / 2) (cnEl (cnNext d c (ix t)) q 0) (cnEl c s 0) * cnOp (2 * d + ix t % 2) (cnEl (cnNext d c (ix t)) q 1) (cnEl c s 1)) = 0
  have := (b s (mem_range.1 hs)).resolve_left (fun _ => h ⟨s - cnOff d c, by simp; omega⟩) _ e.1 q (mem_range.1 hq)
  --> this : cnMask (2 * d + ix t / 2) (2 * d + ix t % 2) (cnNext d c (ix t)) q c s = 0
  exact mul_eq_zero_of_right _ (by simpa [cnMask, cnNz, or_iff_not_imp_left] using this)

theorem term_eq {t s} (e : k' + bit s = k + bit t) : term g d (ix t) v (cls d k l) (ix s) (cls d k' l) x y =
    let n := cls d (k + bit t) l
    let F (t k x i) := gDot ((frame (g % 2 + 1) d n).co i) (twice (kicks d) t (lift (cls d k l) x))
    ∑ i ∈ range (cnDim n), cnWt g d (ix t) v n i * (F t k x i * F s k' y i) := by
  simp only [term, mid_eq H hd, e]
  obtain h | h := next_cls H hd k l t
  --> h : cnDim (cls d k l) = 0  ⊢ (long)
  · simp [lift_empty h, gDot]
  --> h : cnNext d (cls d k l) (ix t) = cls d (k + bit t) l  ⊢ (long)
  · rw [h]

theorem sand_zero : bil (cls d k l) (cls d k l) x x (cnSand g d 0 v (cls d k l)) =
    let y := crd d (cls d k l) (sc (1 - d) (if g % 2 = 0 then v else g / 2) (cls d k l) x)
    ∑ t, term g d (ix t) v (cls d k l) (ix t) (cls d k l) y y := by
  simp [sand_eq (next_zero H hd k l), sum_range_succ, Fintype.sum_prod_type, ix]
  ring

theorem TA_eq (α β) : let c := cls d k l; (data d).TA (kicks d) k l (corner (1 - d) v) x (α + β * ·) =
    α * bil c c x x (cnSand 0 d 0 v c) + β * bil c c x x (cnSand 2 d 0 v c) := by
  simp only [sand_zero H hd, term_eq H hd rfl, mul_sum, ← sum_add_distrib, Data.TA, Data.formA, Frame.form, data,
    state_eq rfl, cnWt_eq, cnWtC, size_ix, lev_corner]
  refine sum_congr rfl fun _ _ => sum_congr rfl fun _ _ => ?_
  --> x✝³ : Bits;  x✝² : x✝³ ∈ univ;  x✝ : x✝¹ ∈ range (cnDim (cls d (k + bit x✝³) l))  ⊢ (long)
  simp [Dom.arm]
  ring

theorem TB_eq (α) : let c := cls d k l; let T := (data d).TB (kicks (1 - d)) k l (corner (1 - d) v) x
    T (1, 0) (fun _ => α) = α * bil c c x x (cnSand 1 (1 - d) 0 v c) ∧ T (0, 1) (α / ·) = α * bil c c x x (cnSand 3 (1 - d) 0 v c) := by
  have he : 1 - d < 2 := by omega
  have e : 1 - (1 - d) = d := by omega
  simp only [← cls_flip (k := k) hd, sand_zero H he, term_eq H he rfl, mul_sum, Data.TB, Frame.form, data, frame_flip hd,
    show (1, 0) = corner d 0 from rfl, show (0, 1) = corner d 1 from rfl, state_eq e, cnWt_eq, cnWtC, size_ix, lev_corner]
  constructor <;> refine sum_congr rfl fun _ _ => sum_congr rfl fun _ _ => ?_ <;> simp [Dom.arm, e] <;> ring

theorem TA_const (α) : let c := cls d k l
    (data d).TA (kicks d) k l (corner (1 - d) v) x (fun _ => α) = α * bil c c x x (cnSand 0 d 0 v c) := by
  simpa using TA_eq H hd α 0

theorem slope_eq : (data d).slope (kicks d) (kicks (1 - d)) k l (corner (1 - d) v) x =
    bil (cls d k l) (cls d k l) x x (cnSlope d v (cls d k l)) := by
  simp [Data.slope, TA_const H hd, TB_eq H hd, bil, cnSlope, cnMix, Frame.diag, cnH_eq, cnHC, lev_corner, Dom.arm]

theorem port_eq : (data d).port (kicks d) (kicks (1 - d)) k l (corner d u) (corner (1 - d) v) x =
    bil (cls d k l) (cls d k l) x x (cnPort d u v (cls d k l)) := by
  simp [Data.port, TA_const H hd, TB_eq H hd, bil, cnPort, cnMix, Frame.diag, cnH_eq, cnHC, lev_corner, Dom.arm]
  by_cases u = 0 <;> simp [corner, Arm.loss, cnLoss, *]

theorem cross_eq (f : Bool) : (data d).cross (op (4 + d)) (kicks d) k l (corner d u) (corner (1 - d) v) x f y =
    let m := cls d (k + bit (f, !f)) l; bil (cls d k l) m x y (cnCross d (ix (f, !f)) u v (cls d k l) · m) := by
  have h := next_cls H hd k l (f, !f)
  --> h : cnDim (cls d k l) = 0 ∨ cnNext d (cls d k l) (ix (f, !f)) = cls d (k + bit (f, !f)) l
  have T (t : Bool) (x y) := @term_eq d 0 v k (k + bit (f, !f)) l x y H hd (bif f then (true, t) else (t, true))
    (bif f then (false, t) else (t, false)) (by cases f <;> simp [add_assoc, bit])
  simp only [bil, cnCross, lin_add, mul_lin, lin_sc, lin_ite, lin_zero, lin_eq h, sand_eq h, Data.cross, Data.formA, Frame.form, data,
    frame_flip hd, state_eq rfl, state_eq (show 1 - (1 - d) = d by omega), lev_corner]
  congr 1
  · cases f <;> simp [ix, side, op.eq_7]
  · cases f <;> simp [ix] at T <;> by_cases u = 0 <;> simp [ix, sum_range_succ, corner, *, cnWt_eq, cnWtC, Dom.arm]
    --> h : cnDim (cls d k l) = 0 ∨ cnNext d (cls d k l) (ix (false, !false)) = cls d (k + bit (false, !false)) l
    --> h✝ : ¬u = 0  ⊢ (long)
    all_goals rw [add_comm, mul_add, mul_sum, mul_sum]; congr! 2 <;> ring

theorem norm_eq (h0 : d = 1 → k = 0 → l = 0 → lift (cls d k l) x 0 0 = 0) :
    ∑ s, ∑ t, lift (cls d k l) x s t ^ 2 / (arm d).g k l s t = ∑ s ∈ range (cnDim (cls d k l)), x s * (x s * cnDiag d (cls d k l) s) := by
  simp only [pow_two, mul_div_assoc]
  --> ⊢ ∑ x_1, ∑ x_2, lift (cls d k l) x x_1 x_2 * (lift (cls d k l) x x_1 x_2 / (arm d).g k l x_1 x_2) = …
  refine (dot_lift _).trans (sum_congr rfl fun j hj => ?_)
  --> j : ℕ;  hj : j ∈ range (cnDim (cls d k l))
  --> ⊢ x j * (fun s => lift (cls d k l) x (el (cnEl (cls d k l) s 0)) (el (cnEl (cls d k l) s 1)) / (arm d).g k l (el (cnEl (cls d k l) s 0)) (el (cnEl (cls d k l) s 1))) j = x j * (x j * cnDiag d (cls d k l) j)
  rw [mem_range] at hj
  --> hj : j < cnDim (cls d k l)
  have a := @cnt_cls d k l H hd
  --> a : cnCnt d (cls d k l) = min (k.1 + k.2) cnK
  have b := cls_flip hd ▸ @cnt_cls (1 - d) l k H (by omega)
  --> b : cnCnt (1 - d) (cls d k l) = min (l.1 + l.2) cnK
  simp only [cnDiag_eq, cnDiagC, a, b, cnOcc, cnCode_eq]
  interval_cases d
  --> hd : 0 < 2;  h0 : 0 = 1 → k = 0 → l = 0 → lift (cls 0 k l) x 0 0 = 0;  hj : j < cnDim (cls 0 k l)
  --> a : cnCnt 0 (cls 0 k l) = min (k.1 + k.2) cnK;  b : cnCnt (1 - 0) (cls 0 k l) = min (l.1 + l.2) cnK
  --> ⊢ (long)
  · have e : cls 1 l k = cls 0 k l := cls_flip hd
    simp [lift_el H e hj, Dom.arm, neutral_el H e hj]
    simp [dmG, el, div_eq_mul_inv]
  --> hd : 1 < 2;  h0 : 1 = 1 → k = 0 → l = 0 → lift (cls 1 k l) x 0 0 = 0;  hj : j < cnDim (cls 1 k l)
  --> a : cnCnt 1 (cls 1 k l) = min (k.1 + k.2) cnK;  b : cnCnt (1 - 1) (cls 1 k l) = min (l.1 + l.2) cnK
  --> ⊢ (long)
  · have e := lift_el (v := x) H rfl hj
    --> e : lift (cls 1 k l) x (el (cnEl (cls 1 k l) j 0)) (el (cnEl (cls 1 k l) j 1)) = x j  ⊢ (long)
    simp [e, Dom.arm, neutral_el H rfl hj, mul_sub]
    rw [ite_eq_right_iff.2 fun h => ?_]
    · simp [dmG, el, div_eq_mul_inv]
    --> h : (k.1 = 0 ∧ k.2 = 0 ∨ cnK = 0) ∧ (l.1 = 0 ∧ l.2 = 0 ∨ cnK = 0) ∧ cnEl (cls 1 k l) j 0 = 0 ∧ cnEl (cls 1 k l) j 1 = 0
    --> ⊢ x j * (x j * cnReal 1) = 0
    · simp [cnK] at h
      --> h : (k.1 = 0 ∧ k.2 = 0) ∧ (l.1 = 0 ∧ l.2 = 0) ∧ cnEl (cls 1 k l) j 0 = 0 ∧ cnEl (cls 1 k l) j 1 = 0
      simp [← e, h, el_zero, h0, Prod.ext_iff]

theorem body_eq (h0 : d = 1 → k = 0 → l = 0 → (frame 0 d (cls d k l)).state (corner (1 - d) v) x 0 0 = 0) :
    (data d).body (kicks d) (kicks (1 - d)) k l (corner d u) (corner (1 - d) v) x =
      bil (cls d k l) (cls d k l) x x (cnBody d u v (cls d k l)) := by
  rw [state_eq rfl] at h0
  --> h0 : d = 1 → k = 0 → l = 0 → lift (cls d k l) (crd d (cls d k l) (sc (1 - d) v (cls d k l) x)) 0 0 = 0
  have b := cls_flip hd ▸ @const_cls (1 - d) d (1 - d) l k H (by omega)
  --> b : dmConst d (1 - d) (cnCnt (1 - d) (cls d k l)) = dmConst d (1 - d) (l.1 + l.2)
  simp only [Data.body, TA_eq H hd, TB_eq H hd, bil, cnBody, cnMix, lin_add, lin_sub, mul_lin, lin_sc, lin_ite, lin_zero, lin_diag,
    lin_eq (next_zero H hd k l), Arm.res, data_X, data_H, state_eq rfl, norm_eq H hd h0, const_cls H hd, b, lev_corner]
  simp [Frame.diag, Frame.form, cnH_eq, cnHC, Dom.arm, Arm.gain, cnGain, mul_assoc, ← mul_sum]
  by_cases u = 0 <;> simp [corner, cnLev.eq_1 d, *]
  --> h✝ : ¬u = 0  ⊢ (long)
  ring

omit hd

theorem corners : Corners (sites 0) (sites 1) (data 1) := by
  refine corners_of H (fun d hd k l ξ z hz h => (slope_eq H hd).trans_le <| psd_neg
    ((H.2.2.2.2.2.2.2.1 _ (cls_lt H hd k l) d hd z hz).resolve_left (mt (cnt_eq_zero H hd).1 h)) ξ) fun k l ξ υ υ' => ?_
  --> k l : Cnt;  ξ : ℕ → ℝ;  υ υ' : Bool → ℕ → ℝ  ⊢ (long)
  dsimp only
  intro y hy z hz h0
  --> y : ℕ;  hy : y < cnCorners 1 (cls 1 k l);  z : ℕ;  hz : z < cnCorners 0 (cls 1 k l)
  --> h0 : k = 0 → l = 0 → (frame 0 1 (cls 1 k l)).state (corner 0 (cnCorner 0 (cls 1 k l) z)) ξ 0 0 = 0
  --> ⊢ (long)
  obtain ⟨e, he, h4, h⟩ := all_case H k.1 k.2 l.1 l.2
  --> e : ℕ;  he : e < cnSize 3;  h4 : cnCase e 4 = cnId k.1 k.2 l.1 l.2
  --> h : ∀ f < 2, cnCase e f = cnId k.1 k.2 (l.1 + f) (l.2 + (1 - f)) ∧ cnCase e (f + 2) = cnId (k.1 + f) (k.2 + (1 - f)) l.1 l.2
  --> ⊢ (long)
  replace h4 : cnCase e 4 = cls 1 k l := by simp [h4, cls, cnCls]
  replace h (f : Bool) : cls 0 (l + bit (f, !f)) k = cnCase e f.toNat ∧ cls 1 (k + bit (f, !f)) l = cnCase e (f.toNat + 2) := by
    simp only [h _ f.toNat_lt]
    --> ⊢ cls 0 (l + bit (f, !f)) k = cnId k.1 k.2 (l.1 + f.toNat) (l.2 + (1 - f.toNat)) ∧ cls 1 (k + bit (f, !f)) l = cnId (k.1 + f.toNat) (k.2 + (1 - f.toNat)) l.1 l.2
    cases f <;> simp [cls, cnCls, bit]
  have P := H.2.2.2.2.2.2.2.2.1 e he
  --> P : ∀ y < cnCorners 1 (cnCase e 4), ∀ z < cnCorners 0 (cnCase e 4), psd (cnEnd e 5) fun i j => -cnFull e (cnCorner 1 (cnCase e 4) y) (cnCorner 0 (cnCase e 4) z) i j
  --> ⊢ (long)
  rw [h4] at P
  --> P : ∀ y < cnCorners 1 (cls 1 k l), ∀ z < cnCorners 0 (cls 1 k l), psd (cnEnd e 5) fun i j => -cnFull e (cnCorner 1 (cls 1 k l) y) (cnCorner 0 (cls 1 k l) z) i j
  --> ⊢ (long)
  refine le_of_eq_of_le ?_ (full_eq ([υ' false, υ' true, υ false, υ true].getD · ξ) (P y hy z hz))
  clear P
  generalize cnCorner 1 _ y = u, cnCorner 0 _ z = v at h0 ⊢
  --> u v : ℕ;  h0 : k = 0 → l = 0 → (frame 0 1 (cls 1 k l)).state (corner 0 v) ξ 0 0 = 0  ⊢ (long)
  have half (d hd k l u v υ h0) : (data d).half (op (4 + d)) (kicks d) (kicks (1 - d)) k l (corner d u) (corner (1 - d) v) ξ υ = _ :=
    congrArg₂ (· + ·) (body_eq H hd h0) (sum_congr rfl fun f _ => congrArg₂ (2 * · + ·) (cross_eq H hd f) (port_eq H hd))
  refine (congrArg₂ (_ + · + ·) (half 1 one_lt_two k l u v υ fun _ => h0) (half 0 two_pos l k v u υ' nofun)).trans ?_
  simp only [h, show cls 0 l k = cls 1 k l from cls_flip one_lt_two, Gen.gFlow_eq, ← dot_apply, map_add, map_sub, map_smul]
  simp [sum_range_succ, bil, cnEntry, h4, ix, lin_eq (next_zero H one_lt_two k l), state_eq, dot_apply, op, midH, slot,
    ← Gen.out_out, sideOut]
  ring

end

end SB.Cn

end

section -- Final.Main






/-! Stability and the engine's bound give the bounds on `value`. handin.py adds `main`. -/

namespace SB.Dom
open Numerics

theorem isLow (h : Facts) : IsLow dmLo := fun d hd k K l L =>
  have e (k l) : cnMarks d (Cn.rep k l) ≤ ∑ j ∈ .range k, lgMark d (lgWin d + j) :=
    Finset.sum_le_sum_of_subset_of_nonneg (Finset.range_subset_range.2 (Cn.rep_le k l))
      fun _ _ _ => zero_le_one.trans (one_le_mark (Final.LegNum.facts h) hd _)
  (Cn.all_cls (Corner.Num.facts h) k K l L hd).2.2.1.trans (add_le_add (e ..) (e ..))

theorem final (h : Facts) {b : ℝ} : (fnSide = 1 ∧ fnBound = b → Lower b) ∧ (fnSide = -1 ∧ fnBound = b → Upper b) := by
  have H : Hyp := ⟨Final.DomNum.facts h, Final.LegNum.facts h⟩
  obtain ⟨_, _, s, n⟩ := stable H.far (isLow h) (fun _ _ _ _ _ => Real.exp_pos _) (Cn.corners (Corner.Num.facts h))
  --> w✝¹ w✝ : BoxNorm;  s : GStable (sites 0) (sites 1) w✝¹ w✝
  --> n : ∀ (a b : ℕ), dmWin 0 ≤ a → dmWin 1 ≤ b → ∀ (R : Two a b), w✝¹ R ≤ normP R ∧ 0 ≤ w✝ R ∧ ∀ (E : Two a b), IsDiff E → gDot R E ^ 2 ≤ normD R * w✝ E
  obtain ⟨_, r, e⟩ := En.bounded (En.Num.facts h)
  --> s : GStable (sites 0) (sites 1) w✝² w✝¹
  --> n : ∀ (a b : ℕ), dmWin 0 ≤ a → dmWin 1 ≤ b → ∀ (R : Two a b), w✝² R ≤ normP R ∧ 0 ≤ w✝¹ R ∧ ∀ (E : Two a b), IsDiff E → gDot R E ^ 2 ≤ normD R * w✝¹ E
  --> r : w✝ < 0;  e : En.auto.Bounded auW w✝
  obtain ⟨side, pos, le⟩ := (Final.Side.facts h).1
  --> side : nmS = fnSide;  pos : 0 ≤ fnBound;  le : fnSide * (3 * fnBound * nmTau - 1) ≤ 0
  have := bounds H s n (Mp.certified (H5.Num.facts h) (H.legs two_pos) (H.legs one_lt_two) e r) pos
  --> this : (nmS = 1 → 3 * fnBound * nmTau ≤ 1 → Lower fnBound) ∧ (nmS = -1 → 1 ≤ 3 * fnBound * nmTau → Upper fnBound)
  constructor <;> rintro ⟨e, rfl⟩ <;> rw [e] at side le
  --> side : nmS = 1;  le : 1 * (3 * fnBound * nmTau - 1) ≤ 0;  e : fnSide = 1  ⊢ Lower fnBound
  exacts [this.1 side (by linarith), this.2 side (by linarith)]

end SB.Dom

end

theorem main : Facts → Lower (0.20284918466961360557894165) :=
  fun h => (SB.Dom.final h).1 (by norm_num [Numerics.fnSide, Numerics.fnBound])
```

## Numerical facts for the upper bound

The proof assumes some finite numerical facts, as the proposition `Facts`, with their definitions in the namespace `Numerics`. They were checked in ball arithmetic by a generated program, which isn't shown.

## Proof for the upper bound

What is the same as in the lower bound's proof, or nearly so, is left out.

```lean
-- Left out here: 1269 repetitive declarations (Facts, facts, Facts, …, final).

theorem main : Facts → Upper (0.20284918466961360571374472) :=
  fun h => (SB.Dom.final h).2 (by norm_num [Numerics.fnSide, Numerics.fnBound])
```
